# Mean lifetime of a random walk among random traps: bounds proved in Lean

## Problem

Each site of the square lattice, the origin included, is independently a trap with probability 1/4. A simple random walk starts at the origin. The number is the expected number of steps that it takes before it first stands on a trap, which is 0 if the origin is a trap. It equals the sum over n ≥ 0 of E[(3/4)^R(n)], where R(n) is the number of distinct sites that the walk visits at times 0 to n.

## Result

The exact value is between 4.292525691562241 and 4.292525691595078. The gap is 7.6e-12 of its size.

## The claim in Lean 4

```lean
import Mathlib

namespace Problem

noncomputable section

abbrev Site := ℤ × ℤ

def step : Fin 4 → Site := ![(1, 0), (-1, 0), (0, 1), (0, -1)]

/-- The sites visited by the walk with steps `w`, the origin included. -/
def visited {n : ℕ} (w : Fin n → Fin 4) : Finset Site :=
  (Finset.range (n + 1)).image fun t => ∑ k : Fin n with k.val < t, step (w k)

/-- The probability of meeting no trap at times `0` to `n`. -/
def survival (n : ℕ) : ℝ := (∑ w : Fin n → Fin 4, (3 / 4 : ℝ) ^ (visited w).card) / 4 ^ n

end

end Problem

noncomputable def value : ℝ :=
  ∑' n : ℕ, Problem.survival n

def Lower (b : ℝ) : Prop := b ≤ value

def Upper (b : ℝ) : Prop := value ≤ b
```

## Numerical facts for the lower bound

The proof assumes some finite numerical facts, as the proposition `Facts`, with their definitions in the namespace `Numerics`. They were checked in ball arithmetic by a generated program, which isn't shown.

## Proof for the lower bound

Comments that start with `-->` or `/->` are Lean's own output: what is new in the first goal and its hypotheses before the next tactic, apart from very long entries. In them, … is a subterm that hasn't changed since that goal or hypothesis was last shown.

```lean
section -- L.Body

/-! The table `T` of the program, without the dead code that steers the compiler. -/
open Finset Numerics
noncomputable section
namespace Tr

notation "cS" => 262144
notation "cM" => 18446744073709551615
notation "cB" => 9223372039002259456
notation "cW" => 4294967296
notation "cQ" => 402685952
notation "cL" => 393216
notation "cC" => 16777216
notation "eP" => 151003008
notation "eK" => 151003072
notation "eT" => 184557536
notation "c63" => 9223372036854775808

set_option allowUnsafeReducibility true in
attribute [irreducible] Numerics.E FC qq ix jx CB QS CL SP CP TP TG LO HI NZ Dn En EH RE NX NB NS NF NT find oo OP base

def sb (x k : ℕ) : ℕ := if k ≤ x then x - k else cM + 1
def nx (j u x : ℕ) : ℕ := sb x (E (j - u) / 281474976710656)

def seven (t : ℕ → ℕ) (mul : ℕ → ℕ → ℕ) (M K f j n xs x0 x1 x2 x3 x4 x5 x6 : ℕ) : ℕ :=
  let a (u x) := mul (E (j - 9 - u)) (t x)
  let ys := E (j - f) + mul (E (j - 9)) (t x0) + (a 1 x1 + a 2 x2) + (a 3 x3 + a 4 x4) + (a 5 x5 + a 6 x6)
  let ts := ((((((t x0 + t x1) % M + t x2) % M + t x3) % M + t x4) % M + t x5) % M + t x6) % M * K
  if xs ≤ n ∧ ts ≤ ys then ys - ts else cM + 1

def kn (t : ℕ → ℕ) (mul : ℕ → ℕ → ℕ) (M K f n b s : ℕ) : ℕ :=
  let j := s * 9 % 1099511627776 + 15
  let xs := (b % cW + cL % cW) % 17179869184 + E j / cW
  let x0 := if xs ≤ n then xs else cM + 1
  let x2 := nx j 2 (nx j 1 x0)
  let x4 := nx j 4 (nx j 3 x2)
  seven t mul M K f j n xs x0 (nx j 1 x0) x2 (nx j 3 x2) x4 (nx j 5 x4) (nx j 6 (nx j 5 x4))

variable {A : Type} [AddCommMonoid A] (tab : ℕ → ℕ) (i : ℕ)

def leaf (g : ℕ → ℕ → A) (c k : ℕ) : A := ∑ p ∈ range (min k 7 % 8), g c p
def nest (a b : ℕ) (g : ℕ → ℕ → A) (c k : ℕ) : A := ∑ p ∈ range (min ((k % cW * a + 255) / 256) 7 % 8), g (c % 17179869184 + b * (p % 8)) (k - b * (p % 8))
def loop (g : ℕ → ℕ → A) := nest 1 343 (nest 6 49 (nest 37 7 (leaf g)))

def knF := kn (tab · / cS) (fun e t => e % 65536 * t % 4611686018427387904) 562949953421312 32768 8 (i - 1)
def knW (l : ℕ → ℕ) := kn (fun x => l (tab x)) (fun e t => e % cW * t) 34359738368 cQ 7 (i - 1)
def md (g : ℕ → ℕ) (c p : ℕ) := g (c % cC + p % 8)
def far (g : ℕ → ℕ → ℕ) (f w b : ℕ) : ℕ := if tab (i - 1) ≤ cM then loop (md (g b)) (f % cC) (w % 4096) else cM + 1

def fin (j cw dt x : ℕ) (one two : (ℕ → ℕ → ℕ) → ℕ) : ℕ :=
  let sa := two (knF tab i) + E (j + eK) + x
  let s := dt / cW % cS * 70368744177664
  if cw < c63 ∧ dt < E (j + eT) then if tab (i - 1) ≤ cM ∧ sa ≤ cM ∧ s ≤ sa then (sa - s) * (E (j + eT) % cW) else cM + 1
  else wide (one (knW tab i (· / cW))) (two (knW tab i (· / cW))) (one (knW tab i (· % cW))) (two (knW tab i (· % cW))) (dt / cW) (j + eP + 32)

def core (cw pv p0 p1 gap b : ℕ) : ℕ :=
  let p2 := pv % 33554432 + eP
  let f := E (p2 - p0)
  let df := E (p2 - p0 - p1) - f
  let f2 := if gap = 0 then 0 else E p2
  let dg := if gap = 0 then 0 else E (p2 - 32) - f2
  fin tab i (pv % 33554432) cw (if gap = 0 then df else df + dg) (if 7 < df % cW then far tab i (knF tab i) f df b else leaf (md (knF tab i b)) f (df % cW))
    (far tab i · f df b) fun g => if gap = 0 then 0 else far tab i g f2 dg (b % cW + gap % cW)

def body (CA : ℕ → ℕ) (d : ℕ) : ℕ :=
  let s (x y) := if d % 2 = 0 then x else y
  core tab i (s (CA (d % cW / 2 + i % 32)) d) (s (d / cW) (d % 65536 / 2 * 1440 + i % 32))
    (s (s (CA (d % cW / 2 + i % 32)) d / cW % 2048) (d / 65536 % 64 * 32)) (s 32 (d / 4194304 % 64 * 32)) (s 0 (d / 268435456 % 1024 * 32))
    (s (s (CA (d % cW / 2 + i % 32)) d % cW) (d / 274877906944 % 33554432 * 32))

variable {tab i}

theorem guard {p} {_ : Decidable p} {a} (h : (if p then a else cM + 1) ≤ cM) : p := by split at h <;> trivial

theorem fin_le {j cw dt x f w b two} (h : fin tab i j cw dt x (far tab i · f w b) two ≤ cM) : tab (i - 1) ≤ cM := by
  by_cases c : cw < c63 ∧ dt < E (j + eT)
  --> c : cw < 9223372036854775808 ∧ dt < E (j + 184557536)
  · rw [fin, if_pos c] at h; /-> h : (if tab (i - 1) ≤ 18446744073709551615 ∧ two (knF tab i) + E (j + 151003072) + x ≤ 18446744073709551615 ∧ dt / 4294967296 % 262144 * 70368744177664 ≤ two (knF tab i) + E (j + 151003072) + x then (two (knF tab i) + E (j + 151003072) + x - dt / 4294967296 % 262144 * 70368744177664) * (E (j + 184557536) % 4294967296) else 18446744073709551615 + 1) ≤ 18446744073709551615 -/ exact (guard h).1
  --> c : ¬(cw < 9223372036854775808 ∧ dt < E (j + 184557536))
  · rw [fin, if_neg c, wide] at h; exact guard (le_of_add_le_left (guard h).1)

theorem low_eq : cL - (min (min NT NF) NS - min (min NS NF) NT) = cL := by omega

theorem T_eq {a y Z DD CA IL inj} {T : ℕ → ℕ} (hT : job.T a y Z DD CA IL inj cL = T) (hZ : ∀ x, Z x x = 0) (hi : ¬i < cL) :
    ∃ tab, (∀ x ≤ i - 1, tab x = T x) ∧ ∃ x, x = body tab i CA (DD (i / 32)) ∧ T i = if i < IL then inj x (DD (i / 32) % 65536) i else x := by
  have h1 (x) : x < i ↔ x ≤ i - 1 := by omega
  obtain ⟨tab, ht⟩ : ∃ tab : ℕ → ℕ, ∀ x, (if x < i ∨ x / 2 < i / 2 ∨ x / 3 < i / 3 ∨ x / 4 < i / 4 ∨ x / 5 < i / 5 ∨ x / 6 < i / 6 ∨ x / 7 < i / 7 ∨ x / 8 < i / 8 then job.T a y Z DD CA IL inj cL x
    else B x x x x x x x x x x x x x x x x x x x x x x x x x x x x x x x x x x x x x x x x x x x 0) = tab x := ⟨_, fun _ => rfl⟩
  refine ⟨tab, fun x h => by rw [← ht, if_pos (.inl ((h1 x).2 h)), hT], _, rfl, ?_⟩
  --> ⊢ T i = if i < IL then inj (body tab i CA (DD (i / 32))) (DD (i / 32) % 65536) i else body tab i CA (DD (i / 32))
  refine (congrFun hT i).symm.trans ((job.T.eq_def ..).trans ?_)
  have h2 (x : ℕ) (p : Prop) {_ : Decidable (x < x ∧ p)} (a b : ℕ) : (if x < x ∧ p then a else b) = b := by simp
  have h3 (p : Prop) {_ : Decidable (1 = 0 ∧ p)} (a b : ℕ) : (if 1 = 0 ∧ p then a else b) = b := by simp
  have h4 (p : Prop) {_ : Decidable (2 = 0 ∧ p)} (a b : ℕ) : (if 2 = 0 ∧ p then a else b) = b := by simp
  have h5 (x a b : ℕ) : (if 0 < Z x x then a else b) = b := by simp [hZ]
  have h6 (x k : ℕ) : (if k ≤ x then x - k else 0) = x - k := by split <;> omega
  simp (maxSteps := 1000000) only [↓h2, ↓h3, ↓h4, ↓h5, ↓h6, ↓ht, ↓reduceIte, hi, show 0 < i by omega, show i - 1 < i by omega, true_and,
    low_eq, Nat.reduceEqDiff, ne_eq, not_true_eq_false, not_false_eq_true]
  delta body core fin far md loop nest leaf knF knW kn seven nx sb
  with_reducible_and_instances rfl

end Tr
end
end

section -- L.Range

/-! The fixed-point sum over a range of chunks of edges. -/
open Finset Numerics
noncomputable section
namespace Tr
variable {A : Type} [AddCommMonoid A] {tab X : ℕ → ℕ} {i t s b g r : ℕ}

theorem ite_one {p : Prop} {_ : Decidable p} (h : (if p then 1 else 0) = 1) : p := by simpa using h

def Sums (g : ℕ → ℕ → A) (K : ℕ → A) (N B : ℕ) : Prop := ∀ c k, k ≤ N - c → g c k = ∑ p ∈ range (min k B), K (c + p)

theorem Sums.nest {g : ℕ → ℕ → A} {K N B} (h : Sums g K N B) (a C) (ha : 256 ≤ B * a ∧ C = B * 7 ∧ N ≤ cC) : Sums (nest a B g) K N C := by
  intro c k hk
  --> c k : ℕ;  hk : k ≤ N - c  ⊢ Tr.nest a B g c k = ∑ p ∈ range (min k C), K (c + p)
  obtain rfl | k0 := k.eq_zero_or_pos
  --> hk : 0 ≤ N - c  ⊢ Tr.nest a B g c 0 = ∑ p ∈ range (min 0 C), K (c + p)
  · simp [Tr.nest]
  --> k0 : k > 0
  have e (q) (hq : q ≤ 7) : ∑ p ∈ range q, g (c + B * (p % 8)) (k - B * (p % 8)) = ∑ p ∈ range (min k (B * q)), K (c + p) := by
    induction q with
    --> hq : 0 ≤ 7
    --> ⊢ ∑ p ∈ range 0, g (c + B * (p % 8)) (k - B * (p % 8)) = ∑ p ∈ range (min k (B * 0)), K (c + p)
    | zero => simp
    | succ q ih =>
      --> ih : q ≤ 7 → ∑ p ∈ range q, g (c + B * (p % 8)) (k - B * (p % 8)) = ∑ p ∈ range (min k (B * q)), K (c + p)
      --> hq : q + 1 ≤ 7
      --> ⊢ ∑ p ∈ range (q + 1), g (c + B * (p % 8)) (k - B * (p % 8)) = ∑ p ∈ range (min k (B * (q + 1))), K (c + p)
      rw [sum_range_succ, ih (by omega), Nat.mod_eq_of_lt (by omega), h _ _ (by omega), B.mul_succ,
        show min k (B * q + B) = min k (B * q) + min (k - B * q) B by omega, sum_range_add]
      --> ⊢ ∑ p ∈ range (min k (B * q)), K (c + p) + ∑ p ∈ range (min (k - B * q) B), K (c + B * q + p) = ∑ x ∈ range (min k (B * q)), K (c + x) + ∑ x ∈ range (min (k - B * q) B), K (c + (min k (B * q) + x))
      congr! 3 with p hp; /-> p : ℕ;  hp : p ∈ range (min (k - B * q) B)  ⊢ c + B * q + p = c + (min k (B * q) + p) -/ grind
  rw [Tr.nest, Nat.mod_eq_of_lt (a := c) (by omega), Nat.mod_eq_of_lt (a := k) (by omega), Nat.mod_eq_of_lt (by omega), e _ (by omega), ← Nat.mul_min_mul_left]
  --> ⊢ ∑ p ∈ range (min k (min (B * ((k * a + 255) / 256)) (B * 7))), K (c + p) = ∑ p ∈ range (min k C), K (c + p)
  have : k ≤ B * ((k * a + 255) / 256) := by
    nlinarith only [ha.1, Nat.mul_le_mul_left B (show k * a ≤ 256 * ((k * a + 255) / 256) by omega), k.zero_le]
  congr 2; /-> ⊢ min k (min (B * ((k * a + 255) / 256)) (B * 7)) = min k C -/ omega

theorem loop_eq {g : ℕ → ℕ → A} (K : ℕ → A) {c k} (hk : k ≤ 2401 ∧ c + k ≤ cC) (h : ∀ d p, p < 7 ∧ d + p < c + k → g d p = K (d + p)) :
    loop g c k = ∑ p ∈ range k, K (c + p) := by
  have : Sums (leaf g) K (c + k) 7 := fun d l _ => sum_congr (by congr 1; omega) fun p _ => h _ _ (by grind)
  rw [loop, ((this.nest 37 49 (by omega)).nest 6 343 (by omega)).nest 1 2401 (by omega) c k (by omega), min_eq_left hk.1]

theorem seven_eq {τ x : ℕ → ℕ} {mul M K f j n xs v} (e : seven τ mul M K f j n xs (x 0) (x 1) (x 2) (x 3) (x 4) (x 5) (x 6) = v) (hv : v ≤ cM)
    (h : ∑ u ∈ range 7, τ (x u) < M) : v + (∑ u ∈ range 7, τ (x u)) * K = ∑ u ∈ range 7, mul (E (j - 9 - u)) (τ (x u)) + E (j - f) := by
  simp only [sum_range_succ, sum_range_zero, zero_add, tsub_zero] at h ⊢
  --> h : τ (x 0) + τ (x 1) + τ (x 2) + τ (x 3) + τ (x 4) + τ (x 5) + τ (x 6) < M
  --> ⊢ v + (τ (x 0) + τ (x 1) + τ (x 2) + τ (x 3) + τ (x 4) + τ (x 5) + τ (x 6)) * K = mul (E (j - 9)) (τ (x 0)) + mul (E (j - 9 - 1)) (τ (x 1)) + mul (E (j - 9 - 2)) (τ (x 2)) + mul (E (j - 9 - 3)) (τ (x 3)) + mul (E (j - 9 - 4)) (τ (x 4)) + mul (E (j - 9 - 5)) (τ (x 5)) + mul (E (j - 9 - 6)) (τ (x 6)) + E (j - f)
  simp only [seven, Nat.mod_add_mod, Nat.mod_eq_of_lt h] at e
  split at e <;> omega

def wq (s u : ℕ) : ℝ := qq s u - cQ
def CS (f : ℕ → ℕ → ℝ) (s : ℕ) : ℝ := ∑ u ∈ range 7, wq s u * f s u

theorem abs_wq (s u) : (Numerics.dist (qq s u) cQ : ℝ) = |wq s u| := by
  have (x y : ℕ) : (Numerics.dist x y : ℤ) = |(x - y : ℤ)| := by unfold Numerics.dist; /-> ⊢ ↑(x - y + (y - x)) = |↑x - ↑y| -/ grind
  replace := this (qq s u) cQ
  --> this : ↑(Numerics.dist (qq s u) 402685952) = |↑(qq s u) - ↑402685952|
  rify at this; /-> this : ↑(Numerics.dist (qq s u) 402685952) = |↑(qq s u) - 402685952| -/ exact this

theorem kn_eq {τ : ℕ → ℕ} {mul M K f n v} (e : kn τ mul M K f n b (base t + s) = v) (hv : v ≤ cM) (hc : chunk t s = 1)
    (hs : base t + s < cC ∧ b < cW) (hτ : ∀ x ≤ n, 8 * τ x < M)
    (hm : ∀ u < 7, ∀ e x, e % cW = qq s u → 8 * x < M → ∃ q, q + cQ = qq s u + K ∧ mul e x = q * x) :
    (∀ u < 7, b + cL + ox t s u ≤ n) ∧ v = CS (fun s u => τ (b + cL + ox t s u)) s + E ((base t + s) * 9 + 15 - f) := by
  obtain ⟨c0, c1, c2, -⟩ := ite_one hc
  --> c0 : E ((base t + s) * 9 + 15) / 4294967296 = ox t s 0
  --> c1 : ∀ u < 6, E ((base t + s) * 9 + 15 - (u + 1)) / 281474976710656 + ox t s (u + 1) = ox t s u
  --> c2 : ∀ u < 7, E ((base t + s) * 9 + 15 - (9 + u)) % 4294967296 = qq s u
  simp only [kn, show (base t + s) * 9 % 1099511627776 = (base t + s) * 9 by simp (disch := omega) only [Nat.mod_eq_of_lt], c0,
    show (b % cW + cL % cW) % 17179869184 = b + cL by omega] at e
  generalize (base t + s) * 9 + 15 = j, b + cL = b at *
  --> hs : base t + s < 16777216 ∧ b✝ < 4294967296;  j : ℕ;  c0 : E j / 4294967296 = ox t s 0
  --> c1 : ∀ u < 6, E (j - (u + 1)) / 281474976710656 + ox t s (u + 1) = ox t s u
  --> c2 : ∀ u < 7, E (j - (9 + u)) % 4294967296 = qq s u
  --> ⊢ (∀ u < 7, b + ox t s u ≤ n) ∧ ↑v = CS (fun s u => ↑(τ (b + ox t s u))) s + ↑(E (j - f))
  have h0 := (guard (e.trans_le hv)).1
  --> h0 : b + ox t s 0 ≤ n
  have l (u) (hu : u < 7) : b + ox t s u ≤ n := by
    induction u with
    --> hu : 0 < 7  ⊢ b + ox t s 0 ≤ n
    | zero => exact h0
    --> ih : u < 7 → b + ox t s u ≤ n;  hu : u + 1 < 7  ⊢ b + ox t s (u + 1) ≤ n
    | succ u ih => have := c1 u; /-> this : u < 6 → E (j - (u + 1)) / 281474976710656 + ox t s (u + 1) = ox t s u -/ omega
  have x (u v) (h : u < 6 ∧ u + 1 = v := by decide) : nx j v (b + ox t s u) = b + ox t s v := by
    have := c1 u; rw [← h.2, nx, sb, if_pos] <;> omega
  rw [if_pos h0, x 0 1, x 1 2, x 2 3, x 3 4, x 4 5, x 5 6] at e
  --> e : seven τ mul M K f j n (b + ox t s 0) (b + ox t s 0) (b + ox t s 1) (b + ox t s 2) (b + ox t s 3) (b + ox t s 4) (b + ox t s 5) (b + ox t s 6) = v
  have m := sum_lt_sum_of_nonempty (s := range 7) (by simp) fun u hu => hτ _ (l u (mem_range.1 hu))
  --> m : ∑ i ∈ range 7, 8 * τ (b + ox t s i) < ∑ i ∈ range 7, M
  rw [← mul_sum, sum_const, card_range, smul_eq_mul] at m
  --> m : 8 * ∑ i ∈ range 7, τ (b + ox t s i) < 7 * M
  replace e := seven_eq (x := (b + ox t s ·)) e hv (by omega)
  --> e : v + (∑ u ∈ range 7, τ (b + ox t s u)) * K = ∑ u ∈ range 7, mul (E (j - 9 - u)) (τ (b + ox t s u)) + E (j - f)
  rify at e
  --> e : ↑v + (∑ x ∈ range 7, ↑(τ (b + ox t s x))) * ↑K = ∑ x ∈ range 7, ↑(mul (E (j - 9 - x)) (τ (b + ox t s x))) + ↑(E (j - f))
  refine ⟨l, ?_⟩
  --> ⊢ ↑v = CS (fun s u => ↑(τ (b + ox t s u))) s + ↑(E (j - f))
  rw [eq_sub_of_add_eq e, add_sub_right_comm, sum_mul, ← sum_sub_distrib, CS, add_left_inj]
  --> ⊢ ∑ x ∈ range 7, (↑(mul (E (j - 9 - x)) (τ (b + ox t s x))) - ↑(τ (b + ox t s x)) * ↑K) = ∑ u ∈ range 7, wq s u * ↑(τ (b + ox t s u))
  refine sum_congr rfl fun u hu => ?_
  --> u : ℕ;  hu : u ∈ range 7
  --> ⊢ ↑(mul (E (j - 9 - u)) (τ (b + ox t s u))) - ↑(τ (b + ox t s u)) * ↑K = wq s u * ↑(τ (b + ox t s u))
  rw [mem_range] at hu
  --> hu : u < 7
  obtain ⟨q, a, e⟩ := hm u hu _ _ (c2 u hu) (hτ _ (l u hu))
  --> q : ℕ;  a : q + 402685952 = qq s u + K
  --> e : mul (E (j - (9 + u))) (τ (b + ox t s u)) = q * τ (b + ox t s u)
  rw [Nat.sub_sub, e, wq]; rify at a; rw [Nat.cast_mul, eq_sub_of_add_eq a]; /-> a : ↑q + 402685952 = ↑(qq s u) + ↑K  ⊢ (↑(qq s u) + ↑K - 402685952) * ↑(τ (b + ox t s u)) - ↑(τ (b + ox t s u)) * ↑K = (↑(qq s u) - 402685952) * ↑(τ (b + ox t s u)) -/ ring

/-- `x` is the sum of the top bits, and `h`, `l` those of the halves, for the exact sum `L` with bias `β`. -/
def Tri (x h l β : ℕ) (L : ℝ) : Prop := (β < 253952 → x ≤ cM → |(x - β * 2 ^ 46 - L / cS : ℝ)| ≤ β) ∧
  (h ≤ cM → l ≤ cM → cW * h + l = β * (cW * (cW + 1)) + L)

theorem Tri.add {x h l β L x' h' l' β' L'} (a : Tri x h l β L) (b : Tri x' h' l' β' L') : Tri (x + x') (h + h') (l + l') (β + β') (L + L') := by
  constructor <;> intro _ _ <;> push_cast
  --> a✝¹ : β + β' < 253952;  a✝ : x + x' ≤ 18446744073709551615
  --> ⊢ |↑x + ↑x' - (↑β + ↑β') * 2 ^ 46 - (L + L') / 262144| ≤ ↑β + ↑β'
  · exact le_trans (by congr! 1; ring) ((abs_add_le ..).trans (add_le_add (a.1 (by omega) (by omega)) (b.1 (by omega) (by omega))))
  --> a✝¹ : h + h' ≤ 18446744073709551615;  a✝ : l + l' ≤ 18446744073709551615
  --> ⊢ 4294967296 * (↑h + ↑h') + (↑l + ↑l') = (↑β + ↑β') * (4294967296 * (4294967296 + 1)) + (L + L')
  · linarith only [a.2 (by omega) (by omega), b.2 (by omega) (by omega)]

theorem Tri.zero : Tri 0 0 0 0 0 := by simp [Tri]

def Ok (tab X : ℕ → ℕ) (i : ℕ) : Prop := ∀ x ≤ i - 1, tab x = X x ∧ tab x ≤ cM
def Tr3 (tab : ℕ → ℕ) (i : ℕ) (S : (ℕ → ℕ → ℕ) → ℕ) := Tri (S (knF tab i)) (S (knW tab i (· / cW))) (S (knW tab i (· % cW)))
def rd (X : ℕ → ℕ) (t b s u : ℕ) : ℝ := X (b + cL + ox t s u) - cB

theorem Ok.chunk (ok : Ok tab X i) (hc : chunk t s = 1) (hs : base t + s < cC ∧ b < cW) :
    Tr3 tab i (· b (base t + s)) (CB s) (CS (rd X t b) s) := by
  obtain ⟨-, -, -, c1, c2, c3⟩ := ite_one hc
  --> c1 : ∑ u ∈ range 7, Numerics.dist (qq s u) 402685952 < 2 * CB s
  --> c2 : E ((base t + s) * 9 + 15 - 7) + QS s * 2147483648 = (2 * CB s + 2818801664) * 2147483648
  --> c3 : 253952 ≤ CB s ∨ (∀ u < 7, Numerics.dist (qq s u) 402685952 < 32768) ∧ E ((base t + s) * 9 + 15 - 8) + CB s * 16384 + 1409400832 = E ((base t + s) * 9 + 15 - 7) / 2147483648 * 35184372097024 + QS s / 2
  have q : ∑ u ∈ range 7, wq s u = QS s - 7 * cQ := by simp [wq, QS]
  have sp (S) (l : ∀ u < 7, b + cL + ox t s u ≤ i - 1) : CS (rd X t b) s = S * CS (fun s u => (tab (b + cL + ox t s u) / S : ℕ)) s
      + CS (fun s u => (tab (b + cL + ox t s u) % S : ℕ)) s - cB * (QS s - 7 * cQ) := by
    simp only [← q, CS, mul_sum, ← sum_add_distrib, ← sum_sub_distrib]
    --> ⊢ ∑ u ∈ range 7, wq s u * rd X t b s u = ∑ x ∈ range 7, (↑S * (wq s x * ↑(tab (b + 393216 + ox t s x) / S)) + wq s x * ↑(tab (b + 393216 + ox t s x) % S) - 9223372039002259456 * wq s x)
    refine sum_congr rfl fun u hu => ?_
    --> u : ℕ;  hu : u ∈ range 7
    --> ⊢ wq s u * rd X t b s u = ↑S * (wq s u * ↑(tab (b + 393216 + ox t s u) / S)) + wq s u * ↑(tab (b + 393216 + ox t s u) % S) - 9223372039002259456 * wq s u
    rw [rd, ← (Nat.div_add_mod _ S).trans (ok _ (l u (mem_range.1 hu))).1]; push_cast; /-> ⊢ wq s u * (↑S * ↑(tab (b + 393216 + ox t s u) / S) + ↑(tab (b + 393216 + ox t s u) % S) - 9223372039002259456) = … -/ ring
  constructor <;> intro h1 h2
  --> h1 : CB s < 253952;  h2 : (fun x => x b (base t + s)) (knF tab i) ≤ 18446744073709551615
  --> ⊢ |↑((fun x => x b (base t + s)) (knF tab i)) - ↑(CB s) * 2 ^ 46 - CS (rd X t b) s / 262144| ≤ ↑(CB s)
  · obtain ⟨c3, c4⟩ := c3.resolve_left h1.not_ge
    --> c3 : ∀ u < 7, Numerics.dist (qq s u) 402685952 < 32768
    --> c4 : E ((base t + s) * 9 + 15 - 8) + CB s * 16384 + 1409400832 = E ((base t + s) * 9 + 15 - 7) / 2147483648 * 35184372097024 + QS s / 2
    obtain ⟨l, e⟩ := kn_eq rfl h2 hc hs (fun x h => by have := ok x h; omega) fun u hu e x _ _ =>
      ⟨e % 65536, by have := c3 u hu; unfold Numerics.dist at this; /-> u : ℕ;  hu : u < 7;  e x : ℕ;  x✝¹ : e % 4294967296 = qq s u;  x✝ : 8 * x < 562949953421312;  this : qq s u - 402685952 + (402685952 - qq s u) < 32768  ⊢ e % 65536 + 402685952 = qq s u + 32768 -/ omega,
        Nat.mod_eq_of_lt ((Nat.mul_le_mul_right x (show e % 65536 ≤ 65536 by omega)).trans_lt (by omega))⟩
    --> l : ∀ u < 7, b + 393216 + ox t s u ≤ i - 1
    --> e : ↑(kn (fun x => tab x / 262144) (fun e t => e % 65536 * t % 4611686018427387904) 562949953421312 32768 8 (i - 1) b (base t + s)) = CS (fun s u => ↑(tab (b + 393216 + ox t s u) / 262144)) s + ↑(E ((base t + s) * 9 + 15 - 8))
    have : |CS (fun s u => (tab (b + cL + ox t s u) % cS : ℕ)) s - (QS s - 7 * cQ) * 131072| ≤ (2 * CB s - 1) * 131072 := by
      rw [← Nat.add_one_le_iff] at c1; rify [abs_wq] at c1
      --> c1 : ∑ x ∈ range 7, |wq s x| + 1 ≤ 2 * ↑(CB s)
      grw [← le_sub_iff_add_le.2 c1, ← q, CS, sum_mul, sum_mul, ← sum_sub_distrib, abs_sum_le_sum_abs]
      --> ⊢ ∑ i ∈ range 7, |wq s i * ↑(tab (b + 393216 + ox t s i) % 262144) - wq s i * 131072| ≤ ∑ i ∈ range 7, |wq s i| * 131072
      refine sum_le_sum fun u _ => ?_
      --> u : ℕ;  x✝ : u ∈ range 7
      --> ⊢ |wq s u * ↑(tab (b + 393216 + ox t s u) % 262144) - wq s u * 131072| ≤ |wq s u| * 131072
      rw [← mul_sub, abs_mul]; gcongr
      --> ⊢ |↑(tab (b + 393216 + ox t s u) % 262144) - 131072| ≤ 131072
      exact abs_sub_le_iff.2 ⟨sub_le_iff_le_add.2 (by norm_cast; omega), sub_le_self _ (Nat.cast_nonneg _)⟩
    rw [knF, e, sp cS l]; clear e sp
    --> ⊢ |CS (fun s u => ↑(tab (b + 393216 + ox t s u) / 262144)) s + ↑(E ((base t + s) * 9 + 15 - 8)) - ↑(CB s) * 2 ^ 46 - (↑262144 * CS (fun s u => ↑(tab (b + 393216 + ox t s u) / 262144)) s + CS (fun s u => ↑(tab (b + 393216 + ox t s u) % 262144)) s - 9223372039002259456 * (↑(QS s) - 7 * 402685952)) / 262144| ≤ ↑(CB s)
    generalize E (_ - 7) = e7 at c2 c4
    --> e7 : ℕ;  c2 : e7 + QS s * 2147483648 = (2 * CB s + 2818801664) * 2147483648
    --> c4 : E ((base t + s) * 9 + 15 - 8) + CB s * 16384 + 1409400832 = e7 / 2147483648 * 35184372097024 + QS s / 2
    generalize E (_ - 8) = e8 at c4
    --> e8 : ℕ;  c4 : e8 + CB s * 16384 + 1409400832 = e7 / 2147483648 * 35184372097024 + QS s / 2
    --> ⊢ |… + ↑e8 - ↑(CB s) * 2 ^ 46 - …| ≤ ↑(CB s)
    obtain ⟨k, k1, k2⟩ : ∃ k ≤ 1, 2 * e8 + QS s * 70368744194047 + k = CB s * 2 ^ 47 + 7 * cQ * 70368744194047 :=
      ⟨QS s % 2, by have : e7 / 2147483648 + QS s = 2 * CB s + 7 * cQ := (by clear c4; omega); clear c2; generalize e7 / _ = x at *; /-> x : ℕ;  c4 : e8 + CB s * 16384 + 1409400832 = x * 35184372097024 + QS s / 2;  this : x + QS s = 2 * CB s + 7 * 402685952  ⊢ QS s % 2 ≤ 1 ∧ 2 * e8 + QS s * 70368744194047 + QS s % 2 = CB s * 2 ^ 47 + 7 * 402685952 * 70368744194047 -/ omega⟩
    rify at k1 k2; rw [abs_le] at this ⊢; push_cast
    --> this : -((2 * ↑(CB s) - 1) * 131072) ≤ … ∧ CS (fun s u => ↑(tab (b + 393216 + ox t s u) % 262144)) s - (↑(QS s) - 7 * 402685952) * 131072 ≤ (2 * ↑(CB s) - 1) * 131072
    --> k1 : ↑k ≤ 1
    --> k2 : 2 * ↑e8 + ↑(QS s) * 70368744194047 + ↑k = ↑(CB s) * 2 ^ 47 + 7 * 402685952 * 70368744194047
    --> ⊢ -↑(CB s) ≤ … - (262144 * … + … - …) / 262144 ∧ CS (fun s u => ↑(tab (b + 393216 + ox t s u) / 262144)) s + ↑e8 - ↑(CB s) * 2 ^ 46 - (262144 * CS (fun s u => ↑(tab (b + 393216 + ox t s u) / 262144)) s + CS (fun s u => ↑(tab (b + 393216 + ox t s u) % 262144)) s - 9223372039002259456 * (↑(QS s) - 7 * 402685952)) / 262144 ≤ ↑(CB s)
    constructor <;> linarith only [this.1, this.2, k1, k2, k.cast_nonneg (α := ℝ)]
  --> h1 : (fun x => x b (base t + s)) (knW tab i fun x => x / 4294967296) ≤ 18446744073709551615
  --> h2 : (fun x => x b (base t + s)) (knW tab i fun x => x % 4294967296) ≤ 18446744073709551615
  --> ⊢ 4294967296 * ↑((fun x => x b (base t + s)) (knW tab i fun x => x / 4294967296)) + ↑((fun x => x b (base t + s)) (knW tab i fun x => x % 4294967296)) = ↑(CB s) * (4294967296 * (4294967296 + 1)) + CS (rd X t b) s
  · obtain ⟨l, e⟩ := kn_eq rfl h1 hc hs (fun x h => by have := ok x h; beta_reduce; omega) fun u _ e x h _ => ⟨_, by rw [h], rfl⟩
    --> l : ∀ u < 7, b + 393216 + ox t s u ≤ i - 1
    --> e : ↑(kn (fun x => (fun x => x / 4294967296) (tab x)) (fun e t => e % 4294967296 * t) 34359738368 402685952 7 (i - 1) b (base t + s)) = CS (fun s u => ↑((fun x => x / 4294967296) (tab (b + 393216 + ox t s u)))) s + ↑(E ((base t + s) * 9 + 15 - 7))
    obtain ⟨-, f⟩ := kn_eq rfl h2 hc hs (fun x h => by beta_reduce; omega) fun u _ e x h _ => ⟨_, by rw [h], rfl⟩
    --> f : ↑(kn (fun x => (fun x => x % 4294967296) (tab x)) (fun e t => e % 4294967296 * t) 34359738368 402685952 7 (i - 1) b (base t + s)) = CS (fun s u => ↑((fun x => x % 4294967296) (tab (b + 393216 + ox t s u)))) s + ↑(E ((base t + s) * 9 + 15 - 7))
    rw [knW, knW, e, f, sp cW l]; generalize E _ = x at c2 ⊢; rify at c2; push_cast; linarith only [c2]

theorem mult_pos (t g) : 0 < mult t g := by unfold mult; /-> ⊢ 0 < if t = 0 ∨ g % 40 = 0 then 1 else if t = 2 ∨ g = 2420 then PIN else 3 -/ split_ifs <;> decide

theorem hw_eq {p} (s) (h : 0 < s ∧ p = hp t g r + eP + 96 - 32 * s := by omega) : E p = hw t g r s := by
  rw [hw, if_neg h.1.ne']; /-> ⊢ E p = E (hp t g r + 151003104 - 32 * s) -/ exact congrArg E (by omega)

theorem fin_spec {cw dt x one two L e v} (hv : fin tab i (hp t g r) cw dt x one two = v) (hM : v ≤ cM) (hh : header t g r = 1)
    (h : Tr3 tab i (fun k => one k + two k) (dt / cW) L) (hx : x = one (knF tab i)) (he : 0 < e ∧ (cw < c63 → e = dK + 1)) :
    |v - cB - mult t g * (L / Dn g r)| ≤ mult t g * (RE (min t 1) g r * e / 2) := by
  obtain ⟨-, -, m1, m2, f⟩ := ite_one hh
  --> m1 : hw t g r 2 * Dn g r = mult t g * 4294967296
  --> m2 : 2 * ((9223372039002259456 % hw t g r 2 * 4294967296 + 2147483648) % hw t g r 2) + 4294967296 ≤ mult t g * 4294967296
  --> f : hw t g r 0 = 0 ∨ hw t g r 0 / 4294967296 < 253952 ∧ hw t g r 0 % 4294967296 * Dn g r = mult t g * 262144 ∧ hw t g r 1 = 9223372039002259456 / (hw t g r 0 % 4294967296) ∧ 2 * (hw t g r 0 % 4294967296) * (hw t g r 0 / 4294967296 + 1) ≤ mult t g * RE (min t 1) g r * (dK + 1)
  have re : 1 ≤ RE (min t 1) g r * e := Nat.mul_pos (by rw [RE]; exact Nat.succ_pos _) he.1
  have mp := mult_pos t g
  --> mp : 0 < mult t g
  obtain ⟨m0, hD⟩ := CanonicallyOrderedAdd.mul_pos.1 (m1 ▸ Nat.mul_pos mp (by omega) : 0 < _ * Dn g r)
  --> m0 : 0 < hw t g r 2;  hD : 0 < Dn g r
  have md {m S : ℕ} (h : m * Dn g r = mult t g * S) (hS : 0 < S) : mult t g * (L / Dn g r) = L / S * m := by
    rify at h; field_simp; /-> h : ↑m * ↑(Dn g r) = ↑(mult t g) * ↑S  ⊢ ↑(mult t g) * L * ↑S = L * ↑(Dn g r) * ↑m -/ linear_combination -L * h
  simp only [fin, hx, (hw_eq 1 : E (hp t g r + eK) = hw t g r 1), show E (hp t g r + eT) = hw t g r 0 by simp [hw]] at hv
  generalize hw t g r 0 = w at *
  --> w : ℕ
  --> f : w = 0 ∨ w / 4294967296 < 253952 ∧ w % 4294967296 * Dn g r = mult t g * 262144 ∧ hw t g r 1 = 9223372039002259456 / (w % 4294967296) ∧ 2 * (w % 4294967296) * (w / 4294967296 + 1) ≤ …
  obtain ⟨⟨c1, c2⟩, rfl⟩ | ⟨-, rfl⟩ := ite_eq_iff.1 hv <;> have G := guard hM <;> clear hv hM
  --> c1 : cw < 9223372036854775808;  c2 : dt < w
  --> G : tab (i - 1) ≤ 18446744073709551615 ∧ two (knF tab i) + hw t g r 1 + one (knF tab i) ≤ 18446744073709551615 ∧ dt / 4294967296 % 262144 * 70368744177664 ≤ two (knF tab i) + hw t g r 1 + one (knF tab i)
  --> ⊢ |↑(if tab (i - 1) ≤ 18446744073709551615 ∧ two (knF tab i) + hw t g r 1 + one (knF tab i) ≤ 18446744073709551615 ∧ dt / 4294967296 % 262144 * 70368744177664 ≤ two (knF tab i) + hw t g r 1 + one (knF tab i) then (two (knF tab i) + hw t g r 1 + one (knF tab i) - dt / 4294967296 % 262144 * 70368744177664) * (w % 4294967296) else 18446744073709551615 + 1) - 9223372039002259456 - ↑(mult t g) * (L / ↑(Dn g r))| ≤ …
  · obtain ⟨f1, f2, f3, f4⟩ := f.resolve_left (by omega)
    --> f1 : w / 4294967296 < 253952;  f2 : w % 4294967296 * Dn g r = mult t g * 262144
    --> f3 : hw t g r 1 = 9223372039002259456 / (w % 4294967296)
    --> f4 : 2 * (w % 4294967296) * (w / 4294967296 + 1) ≤ mult t g * RE (min t 1) g r * (dK + 1)
    have c : dt / cW ≤ w / cW := Nat.div_le_div_right c2.le
    have h := h.1 (c.trans_lt f1) (by beta_reduce; clear * - G; /-> ⊢ one (knF tab i) + two (knF tab i) ≤ 18446744073709551615 -/ omega)
    --> h : |↑((fun k => one k + two k) (knF tab i)) - ↑(dt / 4294967296) * 2 ^ 46 - L / 262144| ≤ ↑(dt / 4294967296)
    have d := Nat.div_add_mod cB (w % cW)
    --> d : w % 4294967296 * (9223372039002259456 / (w % 4294967296)) + 9223372039002259456 % (w % 4294967296) = 9223372039002259456
    have l := (Nat.mod_lt cB (Nat.pos_of_mul_pos_right (f2 ▸ Nat.mul_pos mp (by omega) : 0 < _ * Dn g r))).le
    --> l : 9223372039002259456 % (w % 4294967296) ≤ w % 4294967296
    rw [if_pos G, Nat.cast_mul, Nat.cast_sub G.2.2, md f2 (by omega), Nat.mod_eq_of_lt (show dt / cW < cS by omega), he.2 c1]
    --> ⊢ |(↑(two (knF tab i) + hw t g r 1 + one (knF tab i)) - ↑(dt / 4294967296 * 70368744177664)) * ↑(w % 4294967296) - 9223372039002259456 - L / ↑262144 * ↑(w % 4294967296)| ≤ ↑(mult t g) * (↑(RE (min t 1) g r) * ↑(dK + 1) / 2)
    grw [← c] at f4
    --> f4 : 2 * (w % 4294967296) * (dt / 4294967296 + 1) ≤ mult t g * RE (min t 1) g r * (dK + 1)
    rw [← f3] at d
    --> d : w % 4294967296 * hw t g r 1 + 9223372039002259456 % (w % 4294967296) = 9223372039002259456
    clear * - h d l f4
    generalize w % cW = μ, dt / cW = β at *
    --> μ β : ℕ;  f4 : 2 * μ * (β + 1) ≤ mult t g * RE (min t 1) g r * (dK + 1)
    --> h : |↑((fun k => one k + two k) (knF tab i)) - ↑β * 2 ^ 46 - L / 262144| ≤ ↑β
    --> d : μ * hw t g r 1 + 9223372039002259456 % μ = 9223372039002259456;  l : 9223372039002259456 % μ ≤ μ
    --> ⊢ |(… - ↑(β * 70368744177664)) * ↑μ - 9223372039002259456 - L / ↑262144 * ↑μ| ≤ …
    generalize cB % μ = k at *
    --> k : ℕ;  d : μ * hw t g r 1 + k = 9223372039002259456;  l : k ≤ μ
    rify at h d l f4 ⊢; rw [abs_le] at h ⊢
    --> h : -↑β ≤ ↑(one (knF tab i)) + ↑(two (knF tab i)) - ↑β * 2 ^ 46 - L / 262144 ∧ ↑(one (knF tab i)) + ↑(two (knF tab i)) - ↑β * 2 ^ 46 - L / 262144 ≤ ↑β
    --> d : ↑μ * ↑(hw t g r 1) + ↑k = 9223372039002259456;  l : ↑k ≤ ↑μ
    --> f4 : 2 * ↑μ * (↑β + 1) ≤ ↑(mult t g) * ↑(RE (min t 1) g r) * (↑dK + 1)
    --> ⊢ -(↑(mult t g) * (↑(RE (min t 1) g r) * (↑dK + 1) / 2)) ≤ (↑(two (knF tab i)) + ↑(hw t g r 1) + ↑(one (knF tab i)) - ↑β * 70368744177664) * ↑μ - 9223372039002259456 - L / 262144 * ↑μ ∧ (↑(two (knF tab i)) + ↑(hw t g r 1) + ↑(one (knF tab i)) - ↑β * 70368744177664) * ↑μ - 9223372039002259456 - L / 262144 * ↑μ ≤ ↑(mult t g) * (↑(RE (min t 1) g r) * (↑dK + 1) / 2)
    constructor <;> linarith only [mul_le_mul_of_nonneg_left h.1 μ.cast_nonneg, mul_le_mul_of_nonneg_left h.2 μ.cast_nonneg, d, l, f4, k.cast_nonneg (α := ℝ)]
  --> ⊢ |↑(wide (one (knW tab i fun x => x / 4294967296)) (two (knW tab i fun x => x / 4294967296)) (one (knW tab i fun x => x % 4294967296)) (two (knW tab i fun x => x % 4294967296)) (dt / 4294967296) (hp t g r + 151003008 + 32)) - 9223372039002259456 - ↑(mult t g) * (L / ↑(Dn g r))| ≤ …
  · rw [wide, if_pos G, Nat.cast_add, Nat.cast_mul, Nat.cast_sub G.2.2, md m1 (by omega), eq_sub_of_add_eq' (h.2 G.1 G.2.1).symm,
      (hw_eq 2 (by clear * -; omega) : E (hp t g r + eP + 32) = hw t g r 2)]
    replace re := Nat.mul_le_mul_left (mult t g) re
    --> re : mult t g * 1 ≤ mult t g * (RE (min t 1) g r * e)  ⊢ (long)
    beta_reduce; clear * - m2 re
    generalize hw t g r 2 = m, one (knW tab i (· / cW)) + _ = h, one (knW tab i (· % cW)) + _ = l at *
    --> m h l : ℕ
    --> m2 : 2 * ((9223372039002259456 % m * 4294967296 + 2147483648) % m) + 4294967296 ≤ mult t g * 4294967296
    --> ⊢ |(↑(h + 9223372039002259456 / m + (l + (9223372039002259456 % m * 4294967296 + 2147483648) / m) / 4294967296) - ↑(dt / 4294967296 * 4294967297)) * ↑m + ↑((l + (9223372039002259456 % m * 4294967296 + 2147483648) / m) % 4294967296 * m / 4294967296) - 9223372039002259456 - (4294967296 * ↑h + ↑l - ↑(dt / 4294967296) * (4294967296 * (4294967296 + 1))) / ↑4294967296 * ↑m| ≤ …
    have a := Nat.div_add_mod cB m
    --> a : m * (9223372039002259456 / m) + 9223372039002259456 % m = 9223372039002259456
    generalize cB / m = a1, cB % m = a2 at *
    --> a1 a2 : ℕ;  m2 : 2 * ((a2 * 4294967296 + 2147483648) % m) + 4294967296 ≤ mult t g * 4294967296
    --> a : m * a1 + a2 = 9223372039002259456
    --> ⊢ |(↑(h + a1 + (l + (a2 * 4294967296 + 2147483648) / m) / 4294967296) - ↑(dt / 4294967296 * 4294967297)) * ↑m + ↑((l + (a2 * 4294967296 + 2147483648) / m) % 4294967296 * m / 4294967296) - 9223372039002259456 - …| ≤ …
    have b := Nat.div_add_mod (a2 * cW + 2147483648) m
    --> b : m * ((a2 * 4294967296 + 2147483648) / m) + (a2 * 4294967296 + 2147483648) % m = a2 * 4294967296 + 2147483648
    generalize (a2 * cW + 2147483648) / m = b1, (a2 * cW + 2147483648) % m = b2 at *
    --> b1 b2 : ℕ;  m2 : 2 * b2 + 4294967296 ≤ mult t g * 4294967296
    --> b : m * b1 + b2 = a2 * 4294967296 + 2147483648
    --> ⊢ |(↑(h + a1 + (l + b1) / 4294967296) - ↑(dt / 4294967296 * 4294967297)) * ↑m + ↑((l + b1) % 4294967296 * m / 4294967296) - 9223372039002259456 - …| ≤ …
    have c := congrArg (· * m) (Nat.div_add_mod (l + b1) cW)
    --> c : (4294967296 * ((l + b1) / 4294967296) + (l + b1) % 4294967296) * m = (l + b1) * m
    generalize (l + b1) / cW = c1, (l + b1) % cW = c2 at *
    --> c1 c2 : ℕ;  c : (4294967296 * c1 + c2) * m = (l + b1) * m
    --> ⊢ |(↑(h + a1 + c1) - ↑(dt / 4294967296 * 4294967297)) * ↑m + ↑(c2 * m / 4294967296) - 9223372039002259456 - …| ≤ …
    have d : cW * (c2 * m / cW) ≤ c2 * m ∧ c2 * m ≤ cW * (c2 * m / cW + 1) := by omega
    generalize c2 * m / cW = d1 at *
    --> d1 : ℕ;  d : 4294967296 * d1 ≤ c2 * m ∧ c2 * m ≤ 4294967296 * (d1 + 1)
    --> ⊢ |… + ↑d1 - 9223372039002259456 - …| ≤ …
    rify at a b c d m2 re ⊢; rw [abs_le]
    --> a : ↑m * ↑a1 + ↑a2 = 9223372039002259456;  b : ↑m * ↑b1 + ↑b2 = ↑a2 * 4294967296 + 2147483648
    --> c : (4294967296 * ↑c1 + ↑c2) * ↑m = (↑l + ↑b1) * ↑m
    --> d : 4294967296 * ↑d1 ≤ ↑c2 * ↑m ∧ ↑c2 * ↑m ≤ 4294967296 * (↑d1 + 1)
    --> m2 : 2 * ↑b2 + 4294967296 ≤ ↑(mult t g) * 4294967296
    --> re : ↑(mult t g) * 1 ≤ ↑(mult t g) * (↑(RE (min t 1) g r) * ↑e)
    --> ⊢ -(↑(mult t g) * (↑(RE (min t 1) g r) * ↑e / 2)) ≤ (↑h + ↑a1 + ↑c1 - ↑(dt / 4294967296) * 4294967297) * ↑m + ↑d1 - 9223372039002259456 - … / 4294967296 * ↑m ∧ (↑h + ↑a1 + ↑c1 - ↑(dt / 4294967296) * 4294967297) * ↑m + ↑d1 - 9223372039002259456 - (4294967296 * ↑h + ↑l - ↑(dt / 4294967296) * (4294967296 * (4294967296 + 1))) / 4294967296 * ↑m ≤ …
    constructor <;> linarith only [a, b, c, d.1, d.2, m2, re, b2.cast_nonneg (α := ℝ)]

def SL (k : ℕ) (f : ℕ → ℕ → ℝ) : ℝ := ∑ p ∈ range (fs k), CS f (FC k + p)

structure Nd (g r : ℕ) : Prop where
  hg : g < 4841
  hr : r < NZ g

variable [H : Fact Facts]

theorem Nd.node (n : Nd g r) : node g r = 1 := H.out.2.1.1 g n.1 r n.2

theorem Nd.pieces (n : Nd g r) (ht : t < 3) {lo hi} (h : lo ≤ hi) (h' : hi ≤ 41) : ∃ l, FC (key g r + hi) = FC (key g r + lo) + l ∧
    hw t g r (3 + hi) = hw t g r (3 + lo) + l + (∑ p ∈ range l, CB (FC (key g r + lo) + p)) * cW ∧
    ∀ f, ∑ s ∈ Ico lo hi, SL (key g r + s) f = ∑ p ∈ range l, CS f (FC (key g r + lo) + p) := by
  obtain ⟨-, n1, n2, -⟩ := ite_one n.node
  --> n1 : ∀ t < 3, header t g r = 1;  n2 : ∀ s < 41, FC (key g r + s) ≤ FC (key g r + s + 1)
  induction hi, h using Nat.le_induction with
  --> h' : lo ≤ 41
  --> ⊢ ∃ l, FC (key g r + lo) = FC (key g r + lo) + l ∧ hw t g r (3 + lo) = … ∧ ∀ (f : ℕ → ℕ → ℝ), ∑ s ∈ Ico lo lo, SL (key g r + s) f = …
  | base => exact ⟨0, by simp⟩
  | succ s h ih =>
    --> s : ℕ;  h : lo ≤ s
    --> ih : s ≤ 41 → ∃ l, FC (key g r + s) = FC (key g r + lo) + l ∧ hw t g r (3 + s) = hw t g r (3 + lo) + l + (∑ p ∈ range l, CB (FC (key g r + lo) + p)) * 4294967296 ∧ ∀ (f : ℕ → ℕ → ℝ), ∑ s ∈ Ico lo s, SL (key g r + s) f = ∑ p ∈ range l, CS f (FC (key g r + lo) + p)
    --> h' : s + 1 ≤ 41
    --> ⊢ ∃ l, FC (key g r + (s + 1)) = FC (key g r + lo) + l ∧ hw t g r (3 + (s + 1)) = … ∧ ∀ (f : ℕ → ℕ → ℝ), ∑ s ∈ Ico lo (s + 1), SL (key g r + s) f = …
    obtain ⟨l, a, b, c⟩ := ih (by omega)
    --> l : ℕ;  a : FC (key g r + s) = FC (key g r + lo) + l
    --> b : hw t g r (3 + s) = hw t g r (3 + lo) + l + (∑ p ∈ range l, CB (FC (key g r + lo) + p)) * 4294967296
    --> c : ∀ (f : ℕ → ℕ → ℝ), ∑ s ∈ Ico lo s, SL (key g r + s) f = ∑ p ∈ range l, CS f (FC (key g r + lo) + p)
    refine ⟨l + fs (key g r + s), by have := n2 s; rw [fs, ← add_assoc]; omega, ?_, fun f => ?_⟩
    --> ⊢ hw t g r (3 + (s + 1)) = hw t g r (3 + lo) + (l + fs (key g r + s)) + (∑ p ∈ range (l + fs (key g r + s)), CB (FC (key g r + lo) + p)) * 4294967296
    · simp only [(ite_one (n1 t ht)).2.1 s h', sum_range_add, b, a, add_assoc]; /-> ⊢ hw t g r (3 + lo) + (l + ((∑ p ∈ range l, CB (FC (key g r + lo) + p)) * 4294967296 + (fs (key g r + s) + (∑ x ∈ range (fs (key g r + s)), CB (FC (key g r + lo) + (l + x))) * 4294967296))) = hw t g r (3 + lo) + (l + (fs (key g r + s) + (∑ p ∈ range l, CB (FC (key g r + lo) + p) + ∑ x ∈ range (fs (key g r + s)), CB (FC (key g r + lo) + (l + x))) * 4294967296)) -/ omega
    --> f : ℕ → ℕ → ℝ
    --> ⊢ ∑ s ∈ Ico lo (s + 1), SL (key g r + s) f = ∑ p ∈ range (l + fs (key g r + s)), CS f (FC (key g r + lo) + p)
    · rw [sum_Ico_succ_top h, c]; /-> ⊢ ∑ p ∈ range l, CS f (FC (key g r + lo) + p) + SL (key g r + s) f = … -/ simp only [SL, sum_range_add, a, add_assoc]

theorem Nd.slots (n : Nd g r) (ok : Ok tab X i) (ht : t < 3) (hb : b < cW) {lo hi f w} (h : lo ≤ hi) (h' : hi ≤ 41)
    (hf : f = hw t g r (3 + lo)) (e : w = hw t g r (3 + hi) - f) : w % cW ≤ 2401 ∧
    (∀ k, ¬7 < w % cW → leaf (md (k b)) f (w % cW) = far tab i k f w b) ∧
    Tr3 tab i (far tab i · f w b) (w / cW) (∑ s ∈ Ico lo hi, SL (key g r + s) (rd X t b)) := by
  obtain ⟨l0, a0, b0, -⟩ := n.pieces ht lo.zero_le (by omega)
  --> l0 : ℕ;  a0 : FC (key g r + lo) = FC (key g r + 0) + l0
  --> b0 : hw t g r (3 + lo) = hw t g r (3 + 0) + l0 + (∑ p ∈ range l0, CB (FC (key g r + 0) + p)) * 4294967296
  obtain ⟨l, a1, b1, c⟩ := n.pieces ht h h'
  --> l : ℕ;  a1 : FC (key g r + hi) = FC (key g r + lo) + l
  --> b1 : hw t g r (3 + hi) = hw t g r (3 + lo) + l + (∑ p ∈ range l, CB (FC (key g r + lo) + p)) * 4294967296
  --> c : ∀ (f : ℕ → ℕ → ℝ), ∑ s ∈ Ico lo hi, SL (key g r + s) f = ∑ p ∈ range l, CS f (FC (key g r + lo) + p)
  obtain ⟨l2, a2, -⟩ := n.pieces ht h' le_rfl
  --> l2 : ℕ;  a2 : FC (key g r + 41) = FC (key g r + hi) + l2
  have n1 := (ite_one n.node).2.2.2.1
  --> n1 : FC (key g r + 41) < NS ∧ FC (key g r + 41) ≤ FC (key g r) + 2401
  have n2 := (ite_one ((ite_one n.node).2.1 t ht)).1
  --> n2 : hw t g r 3 = base t + FC (key g r)
  have n3 : base t + NS < cC := lt_of_le_of_lt (by rw [base, base]; gcongr ?_ * _ + _; omega) H.out.1.1
  rw [add_zero] at a0 b0
  --> a0 : FC (key g r + lo) = FC (key g r) + l0
  --> b0 : hw t g r (3 + lo) = hw t g r 3 + l0 + (∑ p ∈ range l0, CB (FC (key g r + 0) + p)) * 4294967296
  generalize FC (key g r + lo) = s at *
  --> s : ℕ;  a0 : s = FC (key g r) + l0;  a1 : FC (key g r + hi) = s + l
  --> b1 : hw t g r (3 + hi) = hw t g r (3 + lo) + l + (∑ p ∈ range l, CB (s + p)) * 4294967296
  --> c : ∀ (f : ℕ → ℕ → ℝ), ∑ s ∈ Ico lo hi, SL (key g r + s) f = ∑ p ∈ range l, CS f (s + p)
  have e1 : w % cW = l ∧ w / cW = ∑ p ∈ range l, CB (s + p) := by omega
  have e2 : f % cC = base t + s ∧ l ≤ 2401 ∧ s + l < NS := by omega
  clear a0 b0 a1 b1 a2 n1 n2 hf e
  have e (k) : far tab i k f w b = ∑ p ∈ range l, k b (base t + s + p) := by
    rw [far, if_pos (ok _ le_rfl).2, show w % 4096 = l by omega, e2.1]
    --> ⊢ loop (md (k b)) (base t + s) l = ∑ p ∈ range l, k b (base t + s + p)
    exact loop_eq _ (by omega) fun _ _ _ => by simp (disch := omega) only [md, Nat.mod_eq_of_lt]
  simp only [e, e1, c, add_assoc]; clear e e1 c
  --> ⊢ l ≤ 2401 ∧ (∀ (k : ℕ → ℕ → ℕ), ¬7 < l → leaf (md (k b)) f l = ∑ x ∈ range l, k b (base t + (s + x))) ∧ Tr3 tab i (fun x => ∑ x_1 ∈ range l, x b (base t + (s + x_1))) (∑ p ∈ range l, CB (s + p)) (∑ p ∈ range l, CS (rd X t b) (s + p))
  refine ⟨e2.2.1, fun k _ => sum_congr (congrArg _ (by omega)) fun p hp => congrArg (k b) (by rw [mem_range] at hp; rw [e2.1, Nat.mod_eq_of_lt (by omega), add_assoc]), ?_⟩
  --> ⊢ Tr3 tab i (fun x => ∑ x_1 ∈ range l, x b (base t + (s + x_1))) (∑ p ∈ range l, CB (s + p)) (∑ p ∈ range l, CS (rd X t b) (s + p))
  have c (s) : chunk t s = chunk (min t 1) s := by interval_cases t; rfl; rfl; /-> ht : 2 < 3;  n3 : base 2 + NS < 16777216;  e2 : f % 16777216 = base 2 + s✝ ∧ l ≤ 2401 ∧ s✝ + l < NS  ⊢ chunk 2 s = chunk (min 2 1) s -/ simp [chunk, base, ox]
  induction l with
  --> e2 : f % 16777216 = base t + s ∧ 0 ≤ 2401 ∧ s + 0 < NS
  --> ⊢ Tr3 tab i (fun x => ∑ x_1 ∈ range 0, x b (base t + (s + x_1))) (∑ p ∈ range 0, CB (s + p)) (∑ p ∈ range 0, CS (rd X t b) (s + p))
  | zero => exact Tri.zero
  --> ih : f % 16777216 = base t + s ∧ l ≤ 2401 ∧ s + l < NS → Tr3 tab i (fun x => ∑ x_1 ∈ range l, x b (base t + (s + x_1))) (∑ p ∈ range l, CB (s + p)) (∑ p ∈ range l, CS (rd X t b) (s + p))
  --> e2 : f % 16777216 = base t + s ∧ l + 1 ≤ 2401 ∧ s + (l + 1) < NS
  --> ⊢ Tr3 tab i (fun x => ∑ x_1 ∈ range (l + 1), x b (base t + (s + x_1))) (∑ p ∈ range (l + 1), CB (s + p)) (∑ p ∈ range (l + 1), CS (rd X t b) (s + p))
  | succ l ih => simp only [sum_range_succ]; /-> ⊢ Tr3 tab i (fun x => ∑ x_1 ∈ range l, x b (base t + (s + x_1)) + x b (base t + (s + l))) (∑ p ∈ range l, CB (s + p) + CB (s + l)) (∑ p ∈ range l, CS (rd X t b) (s + p) + CS (rd X t b) (s + l)) -/ exact (ih (by omega)).add (ok.chunk ((c _).trans (H.out.1.2 _ (by omega) _ (by omega))) (by omega))

theorem Nd.core (n : Nd g r) (ok : Ok tab X i) (ht : t < 3) {cw lo len gap e v} (hv : core tab i cw (hp t g r) (lo * 32) (len * 32) gap b = v)
    (hM : v ≤ cM) (h : lo + len ≤ 41 ∧ b + gap < cW) (he : 0 < e ∧ (cw < c63 → e = dK + 1)) :
    |v - cB - mult t g * ((∑ s ∈ Ico lo (lo + len), SL (key g r + s) (rd X t b) + if gap = 0 then 0 else SL (key g r) (rd X t (b + gap))) / Dn g r)|
      ≤ mult t g * (RE (min t 1) g r * e / 2) := by
  obtain ⟨-, hh, -, -, -, ⟨p, -⟩, -⟩ := ite_one n.node
  --> hh : ∀ t < 3, header t g r = 1;  p : TP g + r / 32 < 7767
  simp only [Tr.core, Nat.mod_eq_of_lt (show hp t g r < 33554432 by unfold hp; omega), (hw_eq 3 : E (hp t g r + eP) = hw t g r 3),
    (hw_eq 4 : E (hp t g r + eP - 32) = hw t g r 4), (hw_eq (3 + lo) : E (hp t g r + eP - lo * 32) = hw t g r _),
    (hw_eq (3 + lo + len) : E (hp t g r + eP - lo * 32 - len * 32) = hw t g r _), show b % cW + gap % cW = b + gap by omega] at hv
  obtain ⟨a1, a2, a3⟩ := n.slots ok ht (b := b) (by omega) (lo.le_add_right len) h.1 rfl rfl
  --> a1 : (hw t g r (3 + (lo + len)) - hw t g r (3 + lo)) % 4294967296 ≤ 2401
  --> a2 : ∀ (k : ℕ → ℕ → ℕ), ¬7 < (hw t g r (3 + (lo + len)) - hw t g r (3 + lo)) % 4294967296 → leaf (md (k b)) (hw t g r (3 + lo)) ((hw t g r (3 + (lo + len)) - hw t g r (3 + lo)) % 4294967296) = far tab i k (hw t g r (3 + lo)) (hw t g r (3 + (lo + len)) - hw t g r (3 + lo)) b
  --> a3 : Tr3 tab i (fun x => far tab i x (hw t g r (3 + lo)) (hw t g r (3 + (lo + len)) - hw t g r (3 + lo)) b) ((hw t g r (3 + (lo + len)) - hw t g r (3 + lo)) / 4294967296) (∑ s ∈ Ico lo (lo + len), SL (key g r + s) (rd X t b))
  obtain ⟨b1, -, b3⟩ := n.slots ok ht h.2 zero_le_one (by omega) (f := hw t g r 3) (w := hw t g r 4 - hw t g r 3) rfl rfl
  --> b1 : (hw t g r 4 - hw t g r 3) % 4294967296 ≤ 2401
  --> b3 : Tr3 tab i (fun x => far tab i x (hw t g r 3) (hw t g r 4 - hw t g r 3) (b + gap)) ((hw t g r 4 - hw t g r 3) / 4294967296) (∑ s ∈ Ico 0 1, SL (key g r + s) (rd X t (b + gap)))
  rw [← add_assoc] at a1 a2 a3
  --> a1 : (hw t g r (3 + lo + len) - hw t g r (3 + lo)) % 4294967296 ≤ 2401
  --> a2 : ∀ (k : ℕ → ℕ → ℕ), ¬7 < (hw t g r (3 + lo + len) - hw t g r (3 + lo)) % 4294967296 → leaf (md (k b)) (hw t g r (3 + lo)) ((hw t g r (3 + lo + len) - hw t g r (3 + lo)) % 4294967296) = far tab i k (hw t g r (3 + lo)) (hw t g r (3 + lo + len) - hw t g r (3 + lo)) b
  --> a3 : Tr3 tab i (fun x => far tab i x (hw t g r (3 + lo)) (hw t g r (3 + lo + len) - hw t g r (3 + lo)) b) ((hw t g r (3 + lo + len) - hw t g r (3 + lo)) / 4294967296) …
  refine fin_spec hv hM (hh t ht) ?_ (ite_eq_left_iff.2 (a2 _)) he
  clear hv
  split_ifs
  --> h✝ : gap = 0
  --> ⊢ Tr3 tab i (fun k => far tab i k (hw t g r (3 + lo)) (hw t g r (3 + lo + len) - hw t g r (3 + lo)) b + 0) ((hw t g r (3 + lo + len) - hw t g r (3 + lo)) / 4294967296) (… + 0)
  · simpa only [add_zero] using a3
  --> h✝ : ¬gap = 0
  --> ⊢ Tr3 tab i (fun k => far tab i k (hw t g r (3 + lo)) (hw t g r (3 + lo + len) - hw t g r (3 + lo)) b + far tab i k (hw t g r 3) (hw t g r 4 - hw t g r 3) (b + gap)) ((hw t g r (3 + lo + len) - hw t g r (3 + lo) + (hw t g r 4 - hw t g r 3)) / 4294967296) (… + SL (key g r) (rd X t (b + gap)))
  · rw [Nat.add_div_eq_of_add_mod_lt (by omega)]
    --> ⊢ Tr3 tab i … ((hw t g r (3 + lo + len) - hw t g r (3 + lo)) / 4294967296 + (hw t g r 4 - hw t g r 3) / 4294967296) …
    rw [← range_eq_Ico, sum_range_one, add_zero] at b3
    --> b3 : Tr3 tab i … … (SL (key g r) (rd X t (b + gap)))
    exact a3.add b3

end Tr
end
end

section -- L.Step

/-! The checked layout makes the table satisfy the recursion for overlaps, up to rounding. -/
open Finset Numerics
noncomputable section
namespace Tr
variable {a y g h r c d k p : ℕ}

theorem SL_congr {f f' : ℕ → ℕ → ℝ} (h : ∀ p < fs k, ∀ u < 7, f (FC k + p) u = f' (FC k + p) u) : SL k f = SL k f' :=
  sum_congr rfl fun p hp => sum_congr rfl fun u hu => by rw [h p (mem_range.1 hp) u (mem_range.1 hu)]

theorem SL_zero {f : ℕ → ℕ → ℝ} (h : ∀ p < fs k, ∀ u < 7, f (FC k + p) u = 0) : SL k f = 0 := (SL_congr (f' := 0) h).trans (by simp [SL, CS])

def SX (g r d : ℕ) (f : ℕ → ℝ) : ℝ := SL (key g r + rev d) fun s u => f (ix s u)
def AV (g r : ℕ) (f : ℕ → ℕ → ℝ) : ℝ := (∑ d ∈ range 40, SX g r d (f (src g d))) / Dn g r

/-- Group `g` lies on group `h` of the shifted copy. -/
def Mt (a y g h : ℕ) : Prop := g / 40 = h / 40 + y ∧
  (h % 40 = 0 ∧ g % 40 = 0 ∨ 0 < h % 40 ∧ 0 < g % 40 ∧ g % 40 + 38 = h % 40 + a ∧ (h ≠ 2420 ∨ a ≠ 38)) deriving Decidable

theorem Mt_iff : Mt a y g h ↔ «on» a h ≠ 0 ∧ mate a y h = g := by unfold Mt «on» mate; /-> ⊢ g / 40 = h / 40 + y ∧ (h % 40 = 0 ∧ g % 40 = 0 ∨ 0 < h % 40 ∧ 0 < g % 40 ∧ g % 40 + 38 = h % 40 + a ∧ (h ≠ 2420 ∨ a ≠ 38)) ↔ (if h % 40 = 0 ∨ 38 < h % 40 + a ∧ h % 40 + a < 78 ∧ (h ≠ 2420 ∨ a ≠ 38) then 1 else 0) ≠ 0 ∧ (h + 40 * y + if h % 40 = 0 then 38 else a) - 38 = g -/ split_ifs <;> omega

theorem body_even {tab i CA x j} (h : j < 1073741824 ∧ i % 32 = j % 32 ∧ d = x * cW + 64 * (j / 32)) :
    body tab i CA d = core tab i (CA j) x (CA j / cW % 2048) (1 * 32) 0 (CA j % cW) := by
  have : d / cW = x := by omega
  simp only [body, if_pos (show d % 2 = 0 by omega), this, show d % cW / 2 + i % 32 = j by omega, one_mul]

theorem body_odd {tab i CA x w} (h : w % 65536 = 0 ∧ x < 32768 ∧ d = w + (x * 2 + 1)) : body tab i CA d =
    core tab i d (x * 1440 + i % 32) (w / 65536 % 64 * 32) (w / 4194304 % 64 * 32) (w / 268435456 % 1024 * 32) (w / 274877906944 % 33554432 * 32) := by
  have e : d / 65536 = w / 65536 := by omega
  have f (k) (h : 65536 ∣ k := by decide) : d / k = w / k := by obtain ⟨k, rfl⟩ := h; /-> h : w % 65536 = 0 ∧ x < 32768 ∧ d = w + (x * 2 + 1)  ⊢ d / (65536 * k) = w / (65536 * k) -/ simp only [← Nat.div_div_eq_div_mul, e]
  simp only [body, if_neg (show ¬d % 2 = 0 by omega), e, f 4194304, f 268435456, f 274877906944, show d % 65536 / 2 = x by omega]

structure Mem where
  (a y z NG NC : ℕ)
  (DD GA X : ℕ → ℕ)
  W : ℕ → ℕ → ℕ

namespace Mem
variable (m : Mem)

def CA (j : ℕ) : ℕ :=
  let e := CL j / cS
  (if CL j = 0 ∨ «on» m.a e = 0 then 5497558138880
    else spot (m.GA e - 12288) (nr m.a m.y e) 0 (CL j / 4 % 65536) + rev (mate m.a m.y e % 40) * 137438953472) + CL j / 2 % 2 * c63

def ad (t i : ℕ) : ℕ :=
  let h := TG (t / 6)
  let c := 32 * (t / 6 - TP h) + i % 32
  if i < 32 * (if m.z = 0 then m.GA 0 + 1 else m.NC) ∧ ¬t % 2 = 0 ∧ c < NZ h ∧ i = spot (m.GA h) (nr m.a m.y h) c c then NU m.z h c else 0

def Placed (g h r w lo len gap b : ℕ) : Prop :=
  let l := min 40 (max 1 (LO (32 * TP g + r) + m.a - 38))
  let u := min 40 (HI (32 * TP g + r) + m.a - 38)
  w % 65536 = 0 ∧ (c63 ≤ w ∨ En g r ≠ 1) ∧ lo + len ≤ 40 ∧ (gap = 0 ∨ 0 < lo) ∧ (gap ≠ 0 ∨ lo = 0 ∧ 0 < lo + len ∨ fs (key g r) = 0) ∧
  (lo ≤ l ∧ u ≤ lo + len ∨ SP h u ≤ SP h l) ∧ (∀ t < (NZ h + 31) / 32, m.DD (m.GA h + t * NZ g + r) = w + gcol g h t) ∧
  (∀ t < (SP h (lo + len) + 31) / 32 - SP h lo / 32, m.DD (b + 12288 + (SP h lo / 32 + t)) = hrow g h r + 64 * (SP h lo / 32 + t)) ∧
  (gap = 0 ∨ ∀ t < (SP h 1 + 31) / 32, m.DD (b + 12288 + gap + t) = hrow g h r + 64 * t)

structure Run : Prop where
  eq i {d} : m.DD (i / 32) = d → d ≠ 2 ∧ cL ≤ i → i < 32 * m.NC ∧ m.X i ≤ cM ∧ ∃ tab, Ok tab m.X i ∧ m.X i = body tab i m.CA d + m.ad (d % 65536) i
  ok : ∀ h < m.NG, «on» m.a h = 0 ∨ NZ h = 0 ∨ 12288 ≤ m.GA h ∧ m.GA h + NZ h / 32 * nr m.a m.y h < 67108864 ∧ 32 * CP h + SP h 40 < 1073741824 ∧
    ∀ r < nr m.a m.y h, m.Placed (mate m.a m.y h) h r (m.W h r) (m.W h r / 65536 % 64) (m.W h r / 4194304 % 64) (m.W h r / 268435456 % 1024)
      (m.W h r / 274877906944 % 33554432)

def GG (g r h c : ℕ) : ℝ := if Mt m.a m.y g h then m.X (spot (m.GA h) (NZ g) r c) - cB else 0

end Mem
variable [H : Fact Facts] {m : Mem}

theorem Nd.slot (n : Nd g r) (hd : d < 40) (hp : p < fs (key g r + rev d)) :
    src g d < g ∧ (d = 0 ∨ LO (32 * TP g + r) ≤ rev d ∧ rev d < HI (32 * TP g + r)) ∧ ∀ u < 7,
    letI s := FC (key g r + rev d) + p; edge g r d (7 * p + u) (ix s u) (jx s u) (qq s u) = 1 :=
  have h := (ite_one ((ite_one n.node).1 d hd)).resolve_left (Nat.ne_zero_of_lt hp)
  ⟨h.1, h.2.1, h.2.2 p hp⟩

theorem Nd.pos (n : Nd g r) : (0 : ℝ) < Dn g r := by
  have := (ite_one ((ite_one n.node).2.1 0 (by omega))).2.2.1
  --> this : hw 0 g r 2 * Dn g r = mult 0 g * 4294967296
  exact Nat.cast_pos.2 (Nat.pos_of_ne_zero fun e => by simp [e, mult] at this)

theorem Mem.Run.half (hm : m.Run) (mt : Mt m.a m.y g h) (hh : h < m.NG) (n : Nd g r) {e i j x} (he : e / 40 = (h - 1) / 40 ∧ e < h)
    (hi : i < NZ e ∧ i < 65536) (hc : CL j = (e * 65536 + i) * 4 + if En e i = 1 then 3 else 1) (hD : m.DD (x / 32) = d) (hx : cL ≤ x)
    (hj : j < 1073741824 ∧ x % 32 = j % 32 ∧ d = hp 0 g r * cW + 64 * (j / 32)) :
    |m.X x - cB - AV g r (m.GG · · e i)| ≤ RE 0 g r * En e i / 2 := by
  obtain ⟨-, hM, tab, ok, E⟩ := hm.eq x hD (by clear * - hj hx; /-> ⊢ d ≠ 2 ∧ 393216 ≤ x -/ omega)
  --> hM : m.X x ≤ 18446744073709551615;  tab : ℕ → ℕ;  ok : Ok tab m.X x
  --> E : m.X x = body tab x m.CA d + m.ad (d % 65536) x
  rw [ad, if_neg fun h => h.2.1 (by clear * - hj; omega), add_zero, body_even hj] at E
  --> E : m.X x = core tab x (m.CA j) (hp 0 g r) (m.CA j / 4294967296 % 2048) (1 * 32) 0 (m.CA j % 4294967296)
  obtain ⟨f, f1, f2, f3, f4⟩ : ∃ f, CL j = (e * 65536 + i) * 4 + 2 * f + 1 ∧ f < 2 ∧ 0 < En e i ∧ (f = 0 → En e i = dK + 1) := by
    have : En e i = dK + 1 ∨ En e i = 1 := by rw [En]; /-> ⊢ (if dV 0 (OF e + i) < 64 then dK + 1 else 1) = dK + 1 ∨ (if dV 0 (OF e + i) < 64 then dK + 1 else 1) = 1 -/ exact ite_eq_or_eq ..
    clear * - this hc; split at hc; /-> h✝ : En e i = 1;  hc : CL j = (e * 65536 + i) * 4 + 3 -/ exacts [⟨1, by omega⟩, ⟨0, by omega⟩]
  clear hc hD hx hj
  suffices ∃ b < cW, ∃ s ≤ 40, m.CA j = b + s * 137438953472 + f * c63 ∧
      SL (key g r + s) (rd m.X 0 b) = ∑ d ∈ range 40, SX g r d (m.GG (src g d) · e i) by
    --> this : ∃ b < 4294967296, ∃ s ≤ 40, m.CA j = b + s * 137438953472 + f * 9223372036854775808 ∧ SL (key g r + s) (rd m.X 0 b) = ∑ d ∈ range 40, SX g r d fun x => m.GG (src g d) x e i
    obtain ⟨b, hb, s, hs, c, e⟩ := this
    --> he : e✝ / 40 = (h - 1) / 40 ∧ e✝ < h;  hi : i < NZ e✝ ∧ i < 65536
    --> f1 : CL j = (e✝ * 65536 + i) * 4 + 2 * f + 1;  f3 : 0 < En e✝ i;  f4 : f = 0 → En e✝ i = dK + 1
    --> b : ℕ;  hb : b < 4294967296;  s : ℕ;  hs : s ≤ 40
    --> c : m.CA j = b + s * 137438953472 + f * 9223372036854775808
    --> e : SL (key g r + s) (rd m.X 0 b) = ∑ d ∈ range 40, SX g r d fun x => m.GG (src g d) x e✝ i
    --> ⊢ |↑(m.X x) - 9223372039002259456 - AV g r fun x1 x2 => m.GG x1 x2 e✝ i| ≤ ↑(RE 0 g r) * ↑(En e✝ i) / 2
    clear f1 hi he
    rw [show m.CA j % cW = b by omega, show m.CA j / cW = s * 32 + f * 2147483648 by omega, show (s * 32 + f * 2147483648) % 2048 = s * 32 by omega] at E
    --> E : m.X x = core tab x (m.CA j) (hp 0 g r) (s * 32) (1 * 32) 0 b
    simpa [mult, e, AV] using n.core ok (t := 0) (by omega) E.symm hM (by omega) ⟨f3, fun _ => f4 (by omega)⟩
  clear E hM f3 f4
  simp only [CA, show CL j / cS = e by omega, show CL j / 4 = e * 65536 + i by omega, Nat.mul_add_mod_of_lt hi.2, show CL j / 2 % 2 = f by omega,
    show CL j ≠ 0 by omega, false_or]
  --> ⊢ ∃ b < 4294967296, ∃ s ≤ 40, (if on m.a e = 0 then 5497558138880 else spot (m.GA e - 12288) (nr m.a m.y e) 0 i + rev (mate m.a m.y e % 40) * 137438953472) + f * 9223372036854775808 = … ∧ …
  clear f1
  split_ifs with o
  --> o : on m.a e = 0  ⊢ ∃ b < 4294967296, ∃ s ≤ 40, 5497558138880 + f * 9223372036854775808 = … ∧ …
  · refine ⟨0, by omega, 40, le_rfl, by omega, ?_⟩
    --> ⊢ SL (key g r + 40) (rd m.X 0 0) = ∑ d ∈ range 40, SX g r d fun x => m.GG (src g d) x e i
    rw [SL, (ite_one n.node).2.2.2.2.1]; /-> ⊢ ∑ p ∈ range 0, CS (rd m.X 0 0) (FC (key g r + 40) + p) = … -/ simp [SX, SL, CS, GG, Mt_iff, o]
  --> o : ¬on m.a e = 0  ⊢ ∃ b < 4294967296, ∃ s ≤ 40, … + f * 9223372036854775808 = … ∧ …
  obtain ⟨g1, g2, -⟩ := ((hm.ok e (by omega)).resolve_left o).resolve_left (by omega)
  --> g1 : 12288 ≤ m.GA e;  g2 : m.GA e + NZ e / 32 * nr m.a m.y e < 67108864
  have me := (Mt_iff (y := m.y)).2 ⟨o, rfl⟩
  --> me : Mt m.a m.y (mate m.a m.y e) e
  grw [← hi.1] at g2
  --> g2 : m.GA e + i / 32 * nr m.a m.y e < 67108864
  unfold nr at *
  --> g2 : m.GA e + i / 32 * NZ (mate m.a m.y e) < 67108864
  --> ⊢ ∃ b < 4294967296, ∃ s ≤ 40, spot (m.GA e - 12288) (NZ (mate m.a m.y e)) 0 i + … + f * 9223372036854775808 = … ∧ …
  generalize mate m.a m.y e = g' at *
  --> g' : ℕ;  g2 : m.GA e + i / 32 * NZ g' < 67108864;  me : Mt m.a m.y g' e
  --> ⊢ ∃ b < 4294967296, ∃ s ≤ 40, spot (m.GA e - 12288) (NZ g') 0 i + rev (g' % 40) * 137438953472 + f * 9223372036854775808 = … ∧ …
  refine ⟨_, by unfold spot; omega, rev (g' % 40), (Nat.mod_lt _ (by decide)).le, rfl, ?_⟩
  --> ⊢ SL (key g r + rev (g' % 40)) (rd m.X 0 (spot (m.GA e - 12288) (NZ g') 0 i)) = …
  rw [sum_eq_single_of_mem (g' % 40) (mem_range.2 (by omega)), show src g (g' % 40) = g' by unfold src Mt at *; /-> mt : g / 40 = h / 40 + m.y ∧ (h % 40 = 0 ∧ g % 40 = 0 ∨ 0 < h % 40 ∧ 0 < g % 40 ∧ g % 40 + 38 = h % 40 + m.a ∧ (h ≠ 2420 ∨ m.a ≠ 38));  me : g' / 40 = e / 40 + m.y ∧ (e % 40 = 0 ∧ g' % 40 = 0 ∨ 0 < e % 40 ∧ 0 < g' % 40 ∧ g' % 40 + 38 = e % 40 + m.a ∧ (e ≠ 2420 ∨ m.a ≠ 38))  ⊢ (g - 1) / 40 * 40 + g' % 40 = g' -/ omega]
  --> ⊢ … = SX g r (g' % 40) fun x => m.GG g' x e i
  · refine SL_congr fun p _ u _ => ?_
    --> p : ℕ;  x✝¹ : p < fs (key g r + rev (g' % 40));  u : ℕ;  x✝ : u < 7
    --> ⊢ rd m.X 0 (spot (m.GA e - 12288) (NZ g') 0 i) (FC (key g r + rev (g' % 40)) + p) u = (fun x => m.GG g' x e i) (ix (FC (key g r + rev (g' % 40)) + p) u)
    simp only [rd, GG, me, if_true, ox, spot]; /-> ⊢ ↑(m.X ((m.GA e - 12288 + i / 32 * NZ g' + 0) * 32 + i % 32 + 393216 + 32 * ix (FC (key g r + rev (g' % 40)) + p) u)) - 9223372039002259456 = ↑(m.X ((m.GA e + i / 32 * NZ g' + ix (FC (key g r + rev (g' % 40)) + p) u) * 32 + i % 32)) - 9223372039002259456 -/ exact congrArg (fun x => (m.X x - cB : ℝ)) (by omega)
  --> ⊢ ∀ b ∈ range 40, b ≠ g' % 40 → (SX g r b fun x => m.GG (src g b) x e i) = 0
  · exact fun d hd _ => SL_zero fun _ _ _ _ => if_neg (by rw [mem_range] at hd; clear mt; unfold src Mt at *; omega)

theorem Mem.Run.col (hm : m.Run) (mt : Mt m.a m.y g h) (hh : h < m.NG) (n : Nd g r) (n' : Nd h c) {w lo len gap b t} (ht : t ≠ 0)
    (hp : m.Placed g h r w lo len gap b) (hs : 32 * CP h + SP h 40 < 1073741824) :
    |∑ s ∈ Ico lo (lo + len), SL (key h c + s) (rd m.X t (b * 32)) + (if gap * 32 = 0 then 0 else SL (key h c) (rd m.X t (b * 32 + gap * 32)))
      - ∑ d ∈ range 40, SX h c d fun i => AV g r (m.GG · · (src h d) i)| ≤ (∑ d ∈ range 40, load (key h c + rev d) (src h d) : ℕ) * (RE 0 g r / 2) := by
  obtain ⟨-, -, p1, p2, p3, p4, -, p5, p6⟩ := hp
  --> p1 : lo + len ≤ 40;  p2 : gap = 0 ∨ 0 < lo;  p3 : gap ≠ 0 ∨ lo = 0 ∧ 0 < lo + len ∨ fs (key g r) = 0
  --> p4 : lo ≤ min 40 (max 1 (LO (32 * TP g + r) + m.a - 38)) ∧ min 40 (HI (32 * TP g + r) + m.a - 38) ≤ lo + len ∨ SP h (min 40 (HI (32 * TP g + r) + m.a - 38)) ≤ SP h (min 40 (max 1 (LO (32 * TP g + r) + m.a - 38)))
  --> p5 : ∀ t < (SP h (lo + len) + 31) / 32 - SP h lo / 32, m.DD (b + 12288 + (SP h lo / 32 + t)) = hrow g h r + 64 * (SP h lo / 32 + t)
  --> p6 : gap = 0 ∨ ∀ t < (SP h 1 + 31) / 32, m.DD (b + 12288 + gap + t) = hrow g h r + 64 * t
  let F (s) := if lo ≤ s ∧ s < lo + len then rd m.X t (b * 32) else if s = 0 ∧ gap ≠ 0 then rd m.X t (b * 32 + gap * 32) else 0
  generalize hL : (_ + _ : ℝ) = L
  --> L : ℝ
  --> hL : (∑ s ∈ Ico lo (lo + len), SL (key h c + s) (rd m.X t (b * 32)) + if gap * 32 = 0 then 0 else SL (key h c) (rd m.X t (b * 32 + gap * 32))) = L
  --> ⊢ |L - ∑ d ∈ range 40, SX h c d fun i => AV g r fun x1 x2 => m.GG x1 x2 (src h d) i| ≤ ↑(∑ d ∈ range 40, load (key h c + rev d) (src h d)) * (↑(RE 0 g r) / 2)
  have : L = ∑ d ∈ range 40, SL (key h c + rev d) (F (rev d)) := by
    rw [← hL, ← inter_eq_right.2 (show Ico lo (lo + len) ⊆ range 40 by clear * - p1; grind), ← sum_ite_mem,
      ← sum_ite_eq_of_mem' (range 40) 0 (fun _ => ite (gap * 32 = 0) _ _) (by simp), ← sum_add_distrib]
    --> ⊢ ∑ x ∈ range 40, ((if x ∈ Ico lo (lo + len) then SL (key h c + x) (rd m.X t (b * 32)) else 0) + if x = 0 then if gap * 32 = 0 then 0 else SL (key h c) (rd m.X t (b * 32 + gap * 32)) else 0) = …
    clear * - p2
    have z (k) : SL k 0 = 0 := SL_zero (by simp)
    symm; refine sum_nbij' rev rev ?_ ?_ ?_ ?_ fun d _ => by simp only [F, mem_Ico]; /-> d : ℕ;  x✝ : d ∈ range 40  ⊢ SL (key h c + rev d) (if lo ≤ rev d ∧ rev d < lo + len then rd m.X t (b * 32) else if rev d = 0 ∧ gap ≠ 0 then rd m.X t (b * 32 + gap * 32) else 0) = (if lo ≤ rev d ∧ rev d < lo + len then SL (key h c + rev d) (rd m.X t (b * 32)) else 0) + if rev d = 0 then … else 0 -/ split_ifs <;> first | omega | simp [*]
    --> ⊢ ∀ a ∈ range 40, rev a ∈ range 40
    all_goals simp only [mem_range, rev]; omega
  clear hL
  grw [this, ← sum_sub_distrib, abs_sum_le_sum_abs, Nat.cast_sum, sum_mul]
  --> ⊢ ∑ i ∈ range 40, |SL (key h c + rev i) (F (rev i)) - SX h c i fun i_1 => AV g r fun x1 x2 => m.GG x1 x2 (src h i) i_1| ≤ ∑ i ∈ range 40, ↑(load (key h c + rev i) (src h i)) * (↑(RE 0 g r) / 2)
  refine sum_le_sum fun d hd => ?_
  --> d : ℕ;  hd : d ∈ range 40
  --> ⊢ |SL (key h c + rev d) (F (rev d)) - SX h c d fun i => AV g r fun x1 x2 => m.GG x1 x2 (src h d) i| ≤ ↑(load (key h c + rev d) (src h d)) * (↑(RE 0 g r) / 2)
  simp only [SX, SL, CS, load, ← sum_product']
  grw [← sum_sub_distrib, abs_sum_le_sum_abs, Nat.cast_sum, sum_mul]
  refine sum_le_sum fun ⟨p, u⟩ hp => ?_
  --> x✝ : ℕ × ℕ;  p u : ℕ;  hp : (p, u) ∈ range (fs (key h c + rev d)) ×ˢ range 7
  --> ⊢ |wq (FC (key h c + rev d) + (p, u).1) (p, u).2 * F (rev d) (FC (key h c + rev d) + (p, u).1) (p, u).2 - wq (FC (key h c + rev d) + (p, u).1) (p, u).2 * AV g r fun x1 x2 => m.GG x1 x2 (src h d) (ix (FC (key h c + rev d) + (p, u).1) (p, u).2)| ≤ ↑(Numerics.dist (qq (FC (key h c + rev d) + (p, u).1) (p, u).2) 402685952 * En (src h d) (ix (FC (key h c + rev d) + (p, u).1) (p, u).2)) * (↑(RE 0 g r) / 2)
  simp only [mem_product, mem_range] at hd hp
  --> hd : d < 40;  hp : p < fs (key h c + rev d) ∧ u < 7
  rw [← mul_sub, abs_mul, Nat.cast_mul, abs_wq, mul_assoc, ← mul_div_assoc, mul_comm (En .. : ℝ)]
  --> ⊢ |…| * |… - …| ≤ |wq (FC (key h c + rev d) + (p, u).1) (p, u).2| * (↑(RE 0 g r) * ↑(En (src h d) …) / 2)
  refine mul_le_mul_of_nonneg_left ?_ (abs_nonneg _)
  --> ⊢ |F (rev d) (FC (key h c + rev d) + (p, u).1) (p, u).2 - AV g r fun x1 x2 => m.GG x1 x2 (src h d) (ix (FC (key h c + rev d) + (p, u).1) (p, u).2)| ≤ ↑(RE 0 g r) * ↑(En (src h d) (ix (FC (key h c + rev d) + (p, u).1) (p, u).2)) / 2
  obtain ⟨s1, -, s2⟩ := n'.slot hd hp.1
  --> s1 : src h d < h
  --> s2 : ∀ u < 7, edge h c d (7 * p + u) (ix (FC (key h c + rev d) + p) u) (jx (FC (key h c + rev d) + p) u) (qq (FC (key h c + rev d) + p) u) = 1
  obtain ⟨e1, e2, e3, e4, -⟩ := ite_one (s2 u hp.2)
  --> e1 : ix (FC (key h c + rev d) + p) u < NZ (src h d);  e2 : ix (FC (key h c + rev d) + p) u < 65536
  --> e3 : SP h (rev d) ≤ jx (FC (key h c + rev d) + p) u ∧ jx (FC (key h c + rev d) + p) u < SP h (rev d + 1)
  --> e4 : CL (32 * CP h + jx (FC (key h c + rev d) + p) u) = (src h d * 65536 + ix (FC (key h c + rev d) + p) u) * 4 + if En (src h d) (ix (FC (key h c + rev d) + p) u) = 1 then 3 else 1
  dsimp only [F]
  --> ⊢ |(if lo ≤ rev d ∧ rev d < lo + len then rd m.X t (b * 32) else if rev d = 0 ∧ gap ≠ 0 then rd m.X t (b * 32 + gap * 32) else 0) (FC (key h c + rev d) + p) u - AV g r fun x1 x2 => m.GG x1 x2 (src h d) (ix (FC (key h c + rev d) + p) u)| ≤ ↑(RE 0 g r) * ↑(En (src h d) (ix (FC (key h c + rev d) + p) u)) / 2
  generalize FC _ + p = s at e1 e2 e3 e4 ⊢
  --> s : ℕ;  e1 : ix s u < NZ (src h d);  e2 : ix s u < 65536
  --> e3 : SP h (rev d) ≤ jx s u ∧ jx s u < SP h (rev d + 1)
  --> e4 : CL (32 * CP h + jx s u) = (src h d * 65536 + ix s u) * 4 + if En (src h d) (ix s u) = 1 then 3 else 1
  --> ⊢ |… s u - AV g r fun x1 x2 => m.GG x1 x2 (src h d) (ix s u)| ≤ ↑(RE 0 g r) * ↑(En (src h d) (ix s u)) / 2
  clear this s2 hp F p2
  have mono (s u) (h : s ≤ u ∧ u ≤ 40) := H.out.2.1.2 _ n'.1 u (Nat.lt_succ_of_le h.2) s (Nat.lt_succ_of_le h.1)
  --> mono : ∀ (s u : ℕ), s ≤ u ∧ u ≤ 40 → SP h s ≤ SP h u
  have hr : rev d = (40 - d) % 40 := rfl
  have := mono (rev d + 1) 40 (by omega)
  --> this : SP h (rev d + 1) ≤ SP h 40
  have half {x d'} := hm.half mt hh n (x := x) (d := d') ⟨by unfold src; omega, s1⟩ ⟨e1, e2⟩ e4
  --> half : ∀ {x d' : ℕ}, m.DD (x / 32) = d' → 393216 ≤ x → 32 * CP h + jx s u < 1073741824 ∧ x % 32 = (32 * CP h + jx s u) % 32 ∧ d' = hp 0 g r * 4294967296 + 64 * ((32 * CP h + jx s u) / 32) → |↑(m.X x) - 9223372039002259456 - AV g r fun x1 x2 => m.GG x1 x2 (src h d) (ix s u)| ≤ ↑(RE 0 g r) * ↑(En (src h d) (ix s u)) / 2
  clear e1 e2 e4 s1
  unfold hrow at p5 p6
  --> p5 : ∀ t < …, … = hp 0 g r * 4294967296 + 64 * CP h + 64 * (SP h lo / 32 + t)
  --> p6 : gap = 0 ∨ ∀ t < (SP h 1 + 31) / 32, m.DD (b + 12288 + gap + t) = hp 0 g r * 4294967296 + 64 * CP h + 64 * t
  split_ifs with c1 c2
  --> c1 : lo ≤ rev d ∧ rev d < lo + len  ⊢ |rd m.X t (b * 32) s u - …| ≤ …
  · clear p3 p4 p6
    have := mono lo (rev d) (by omega); have := mono (rev d + 1) (lo + len) (by omega)
    --> this✝ : SP h lo ≤ SP h (rev d);  this : SP h (rev d + 1) ≤ SP h (lo + len)
    rw [rd, ox, if_neg ht]
    --> ⊢ |↑(m.X (b * 32 + 393216 + jx s u)) - 9223372039002259456 - …| ≤ …
    exact half ((congrArg _ (by omega)).trans (p5 (jx s u / 32 - SP h lo / 32) (by omega))) (by omega) (by omega)
  --> c1 : ¬(lo ≤ rev d ∧ rev d < lo + len);  c2 : rev d = 0 ∧ gap ≠ 0
  --> ⊢ |rd m.X t (b * 32 + gap * 32) s u - …| ≤ …
  · clear p3 p4 c1
    rw [c2.1, zero_add] at e3 this
    --> e3 : SP h 0 ≤ jx s u ∧ jx s u < SP h 1;  this : SP h 1 ≤ SP h 40
    rw [rd, ox, if_neg ht]
    --> ⊢ |↑(m.X (b * 32 + gap * 32 + 393216 + jx s u)) - 9223372039002259456 - …| ≤ …
    exact half ((congrArg _ (by omega)).trans (p6.resolve_left c2.2 (jx s u / 32) (by omega))) (by omega) (by omega)
  --> c1 : ¬(lo ≤ rev d ∧ rev d < lo + len);  c2 : ¬(rev d = 0 ∧ gap ≠ 0)
  --> ⊢ |0 s u - AV g r fun x1 x2 => m.GG x1 x2 (src h d) (ix s u)| ≤ ↑(RE 0 g r) * ↑(En (src h d) (ix s u)) / 2
  rw [AV, sum_eq_zero fun d' hd' => ?_]
  --> ⊢ |0 s u - 0 / ↑(Dn g r)| ≤ ↑(RE 0 g r) * ↑(En (src h d) (ix s u)) / 2
  · simp; /-> ⊢ 0 ≤ ↑(RE 0 g r) * ↑(En (src h d) (ix s u)) / 2 -/ positivity
  --> d' : ℕ;  hd' : d' ∈ range 40  ⊢ (SX g r d' fun x2 => m.GG (src g d') x2 (src h d) (ix s u)) = 0
  refine SL_zero fun p hp _ _ => if_neg fun e => ?_
  --> hp : p < fs (key g r + rev d');  x✝ : x✝¹ < 7;  e : Mt m.a m.y (src g d') (src h d)  ⊢ False
  rw [mem_range] at hd'
  --> hd' : d' < 40
  obtain ⟨rfl, rfl⟩ | e : d = 0 ∧ d' = 0 ∨ 0 < rev d ∧ 0 < d' ∧ rev d + 38 = rev d' + m.a := by clear * - e hd hd'; unfold Mt src rev at *; omega
  · clear p4; rw [show rev 0 = 0 from rfl, add_zero] at hp; /-> hp : p < fs (key g r) -/ omega
  have s := (n.slot hd' hp).2.1.resolve_left e.2.1.ne'
  --> e3 : SP h (rev d) ≤ jx s✝ u ∧ jx s✝ u < SP h (rev d + 1)
  --> half : ∀ {x d' : ℕ}, m.DD (x / 32) = d' → 393216 ≤ x → 32 * CP h + jx s✝ u < 1073741824 ∧ x % 32 = (32 * CP h + jx s✝ u) % 32 ∧ d' = Numerics.hp 0 g r * 4294967296 + 64 * ((32 * CP h + jx s✝ u) / 32) → |↑(m.X x) - 9223372039002259456 - AV g r fun x1 x2 => m.GG x1 x2 (src h d) (ix s✝ u)| ≤ ↑(RE 0 g r) * ↑(En (src h d) (ix s✝ u)) / 2
  --> s : LO (32 * TP g + r) ≤ rev d' ∧ rev d' < HI (32 * TP g + r)
  refine p4.elim (by clear * - e s c1 hr; omega) (not_le.2 (((mono _ _ ?_).trans e3.1).trans_lt (e3.2.trans_le (mono _ _ ?_)))) <;> clear * - e s hr <;> omega

theorem Mem.Run.full (hm : m.Run) (mt : Mt m.a m.y g h) (hh : h < m.NG) (n : Nd g r) (n' : Nd h c) : m.X (spot (m.GA h) (NZ g) r c) ≤ cM ∧
    |m.GG g r h c - mult (ver g) h * (AV h c fun e i => AV g r (m.GG · · e i)) - (if c = r then NU m.z h c else 0 : ℕ)|
      ≤ mult (ver g) h / 2 * EH 1 h c * EH 0 g r := by
  obtain ⟨o, eg⟩ := Mt_iff.1 mt
  --> o : on m.a h ≠ 0;  eg : mate m.a m.y h = g
  obtain ⟨g1, -, g2, P⟩ := ((hm.ok h hh).resolve_left o).resolve_left (Nat.ne_zero_of_lt n'.2)
  --> g1 : 12288 ≤ m.GA h;  g2 : 32 * CP h + SP h 40 < 1073741824
  --> P : ∀ r < nr m.a m.y h, m.Placed (mate m.a m.y h) h r (m.W h r) (m.W h r / 65536 % 64) (m.W h r / 4194304 % 64) (m.W h r / 268435456 % 1024) (m.W h r / 274877906944 % 33554432)
  rw [nr, eg] at P
  --> P : ∀ r < NZ g, m.Placed g h r (m.W h r) (m.W h r / 65536 % 64) (m.W h r / 4194304 % 64) (m.W h r / 268435456 % 1024) (m.W h r / 274877906944 % 33554432)
  specialize P r n.2
  --> P : m.Placed g h r (m.W h r) (m.W h r / 65536 % 64) (m.W h r / 4194304 % 64) (m.W h r / 268435456 % 1024) (m.W h r / 274877906944 % 33554432)
  generalize m.W h r = w at P
  --> w : ℕ
  --> P : m.Placed g h r w (w / 65536 % 64) (w / 4194304 % 64) (w / 268435456 % 1024) (w / 274877906944 % 33554432)
  have ht : 0 < ver g ∧ ver g < 3 := by unfold ver; /-> ⊢ (0 < if g = 2420 then 2 else 1) ∧ (if g = 2420 then 2 else 1) < 3 -/ split <;> omega
  have C := hm.col mt hh n n' ht.1.ne' P g2
  obtain ⟨p1, p2, p3, -, -, -, p4, -⟩ := P
  --> p1 : w % 65536 = 0;  p2 : 9223372036854775808 ≤ w ∨ En g r ≠ 1
  --> p3 : w / 65536 % 64 + w / 4194304 % 64 ≤ 40
  --> p4 : ∀ t < (NZ h + 31) / 32, m.DD (m.GA h + t * NZ g + r) = w + gcol g h t
  obtain ⟨-, -, -, -, -, ⟨t1, t2⟩, -, -, n3⟩ := ite_one n'.node
  --> t1 : TP h + c / 32 < 7767;  t2 : TG (TP h + c / 32) = h
  --> n3 : Dn h c * RE 1 h c + ∑ d ∈ range 40, load (key h c + rev d) (src h d) ≤ Dn h c * EH 1 h c
  obtain ⟨-, -, -, -, -, -, n1, n2, -⟩ := ite_one n.node
  --> n1 : En g r ≤ EH 0 g r;  n2 : RE 0 g r ≤ EH 0 g r
  rw [GG, if_pos mt]
  --> ⊢ … ∧ |(↑(m.X (spot (m.GA h) (NZ g) r c)) - 9223372039002259456 - …) - ↑(if c = r then NU m.z h c else 0)| ≤ …
  generalize hi : spot _ _ r c = i
  --> i : ℕ;  hi : spot (m.GA h) (NZ g) r c = i
  --> ⊢ m.X i ≤ 18446744073709551615 ∧ |(↑(m.X i) - 9223372039002259456 - …) - ↑(if c = r then NU m.z h c else 0)| ≤ …
  unfold spot gcol at *
  --> p4 : ∀ t < (NZ h + 31) / 32, m.DD (m.GA h + t * NZ g + r) = w + ((3 * (TP h + t) + ver g) * 2 + 1)
  --> hi : (m.GA h + c / 32 * NZ g + r) * 32 + c % 32 = i
  have i1 : i % 32 = c % 32 := by clear * - hi; omega
  obtain ⟨i2, hM, tab, ok, E⟩ := hm.eq i ((congrArg _ (by clear * - hi; omega)).trans (p4 (c / 32) (by have := n'.2; clear * - this; /-> this : c < NZ h  ⊢ c / 32 < (NZ h + 31) / 32 -/ omega)))
    (by clear * - hi p1 g1; /-> ⊢ w + ((3 * (TP h + c / 32) + ver g) * 2 + 1) ≠ 2 ∧ 393216 ≤ i -/ omega)
  --> i2 : i < 32 * m.NC;  hM : m.X i ≤ 18446744073709551615;  tab : ℕ → ℕ;  ok : Ok tab m.X i
  --> E : m.X i = body tab i m.CA (w + ((3 * (TP h + c / 32) + ver g) * 2 + 1)) + m.ad ((w + ((3 * (TP h + c / 32) + ver g) * 2 + 1)) % 65536) i
  rw [body_odd ⟨p1, by clear * - t1 ht; omega, rfl⟩, i1, ← hp.eq_1, ← Nat.mod_add_mod, p1, zero_add,
    Nat.mod_eq_of_lt (b := 65536) (by clear * - t1 ht; omega), show m.ad _ i = if c = r then NU m.z h c else 0 from ?_] at E
  swap
  --> E : m.X i = core tab i … (hp (ver g) h c) (w / 65536 % 64 * 32) (w / 4194304 % 64 * 32) (w / 268435456 % 1024 * 32) (w / 274877906944 % 33554432 * 32) + m.ad … i
  --> ⊢ m.ad ((3 * (TP h + c / 32) + ver g) * 2 + 1) i = if c = r then NU m.z h c else 0
  · clear * - t2 ht i1 i2 hi eg n'
    simp only [ad, show ((3 * (TP h + c / 32) + ver g) * 2 + 1) / 6 = TP h + c / 32 by omega, t2, i1, Nat.add_sub_cancel_left, Nat.div_add_mod, n'.2, nr, eg,
      show i = spot (m.GA h) (NZ g) c c ↔ c = r by unfold spot; omega, NU]
    --> ⊢ (if (i < 32 * if m.z = 0 then m.GA 0 + 1 else m.NC) ∧ ¬… % 2 = 0 ∧ True ∧ c = r then if m.z = 0 then if h = 0 then S0 else 0 else NX m.z h c + 1 else 0) = if c = r then if m.z = 0 then if h = 0 then S0 else 0 else NX m.z h c + 1 else 0
    by_cases z : m.z = 0; swap; /-> z : ¬m.z = 0 -/ simp [z, i2]
    --> z : m.z = 0
    by_cases e : h = 0; swap; /-> e : ¬h = 0 -/ simp [z, e]
    --> e : h = 0
    obtain rfl : c = 0 := by simpa [e, NZ, H.out.2.2.2.1.2.2 0] using n'.2
    --> ⊢ (if … ∧ ¬((3 * (TP h + 0 / 32) + ver g) * 2 + 1) % 2 = 0 ∧ True ∧ 0 = r then if m.z = 0 then if h = 0 then S0 else 0 else NX m.z h 0 + 1 else 0) = if 0 = r then if m.z = 0 then if h = 0 then S0 else 0 else NX m.z h 0 + 1 else 0
    subst e; /-> eg : mate m.a m.y 0 = g;  n' : Nd 0 0;  t2 : TG (TP 0 + 0 / 32) = 0;  hi : (m.GA 0 + 0 / 32 * NZ g + r) * 32 + 0 % 32 = i  ⊢ (if … ∧ ¬((3 * (TP 0 + 0 / 32) + ver g) * 2 + 1) % 2 = 0 ∧ True ∧ 0 = r then if m.z = 0 then if 0 = 0 then S0 else 0 else NX m.z 0 0 + 1 else 0) = if 0 = r then if m.z = 0 then if 0 = 0 then S0 else 0 else NX m.z 0 0 + 1 else 0 -/ exact if_congr (by rw [if_pos z]; simp at hi ⊢; omega) rfl rfl
  --> E : m.X i = core tab i … (hp (ver g) h c) (w / 65536 % 64 * 32) (w / 4194304 % 64 * 32) (w / 268435456 % 1024 * 32) (w / 274877906944 % 33554432 * 32) + if c = r then NU m.z h c else 0
  generalize hv : core _ _ _ _ _ _ _ _ = v at E
  --> v : ℕ
  --> hv : core tab i (w + ((3 * (TP h + c / 32) + ver g) * 2 + 1)) (hp (ver g) h c) (w / 65536 % 64 * 32) (w / 4194304 % 64 * 32) (w / 268435456 % 1024 * 32) (w / 274877906944 % 33554432 * 32) = v
  --> E : m.X i = v + if c = r then NU m.z h c else 0
  have G := n'.core ok ht.2 (e := En g r) hv (le_of_add_le_left (E ▸ hM)) (by clear * - p3; omega) (by clear * - p2; unfold En at *; /-> p2 : 9223372036854775808 ≤ w ∨ (if dV 0 (OF g + r) < 64 then dK + 1 else 1) ≠ 1  ⊢ (0 < if dV 0 (OF g + r) < 64 then dK + 1 else 1) ∧ (w + ((3 * (TP h + c / 32) + ver g) * 2 + 1) < 9223372036854775808 → (if dV 0 (OF g + r) < 64 then dK + 1 else 1) = dK + 1) -/ split_ifs at * <;> omega)
  --> G : |↑v - 9223372039002259456 - ↑(mult (ver g) h) * ((∑ s ∈ Ico (w / 65536 % 64) (w / 65536 % 64 + w / 4194304 % 64), SL (key h c + s) (rd m.X (ver g) (w / 274877906944 % 33554432 * 32)) + if w / 268435456 % 1024 * 32 = 0 then 0 else SL (key h c) (rd m.X (ver g) (w / 274877906944 % 33554432 * 32 + w / 268435456 % 1024 * 32))) / ↑(Dn h c))| ≤ ↑(mult (ver g) h) * (↑(RE (min (ver g) 1) h c) * ↑(En g r) / 2)
  rw [min_eq_right ht.1] at G
  --> G : … ≤ ↑(mult (ver g) h) * (↑(RE 1 h c) * ↑(En g r) / 2)
  refine ⟨hM, ?_⟩
  --> ⊢ |(↑(m.X i) - 9223372039002259456 - ↑(mult (ver g) h) * AV h c fun e i => AV g r fun x1 x2 => m.GG x1 x2 e i) - ↑(if c = r then NU m.z h c else 0)| ≤ ↑(mult (ver g) h) / 2 * ↑(EH 1 h c) * ↑(EH 0 g r)
  have hD := n'.pos
  --> hD : 0 < ↑(Dn h c)
  rw [E, Nat.cast_add, sub_right_comm, sub_right_comm _ cB, add_sub_cancel_right, AV]
  --> ⊢ |↑v - 9223372039002259456 - ↑(mult (ver g) h) * ((∑ d ∈ range 40, SX h c d fun i => AV g r fun x1 x2 => m.GG x1 x2 (src h d) i) / ↑(Dn h c))| ≤ …
  refine (abs_sub_le ..).trans ((add_le_add_left G _).trans ?_)
  --> ⊢ ↑(mult (ver g) h) * (↑(RE 1 h c) * ↑(En g r) / 2) + |↑(mult (ver g) h) * ((∑ s ∈ Ico (w / 65536 % 64) (w / 65536 % 64 + w / 4194304 % 64), SL (key h c + s) (rd m.X (ver g) (w / 274877906944 % 33554432 * 32)) + if w / 268435456 % 1024 * 32 = 0 then 0 else SL (key h c) (rd m.X (ver g) (w / 274877906944 % 33554432 * 32 + w / 268435456 % 1024 * 32))) / ↑(Dn h c)) - …| ≤ …
  grw [← mul_sub, ← sub_div, abs_mul, abs_div, C, Nat.abs_cast, Nat.abs_cast, n1, n2]
  --> ⊢ ↑(mult (ver g) h) * (↑(RE 1 h c) * ↑(EH 0 g r) / 2) + ↑(mult (ver g) h) * (↑(∑ d ∈ range 40, load (key h c + rev d) (src h d)) * (↑(EH 0 g r) / 2) / ↑(Dn h c)) ≤ …
  clear * - n3 hD
  generalize ∑ d ∈ range 40, load _ _ = l at *
  --> l : ℕ;  n3 : Dn h c * RE 1 h c + l ≤ Dn h c * EH 1 h c
  --> ⊢ … + ↑(mult (ver g) h) * (↑l * (↑(EH 0 g r) / 2) / ↑(Dn h c)) ≤ …
  rify at n3
  --> n3 : ↑(Dn h c) * ↑(RE 1 h c) + ↑l ≤ ↑(Dn h c) * ↑(EH 1 h c)
  grw [← (div_le_iff₀' hD).2 n3]; apply le_of_eq; /-> ⊢ … = ↑(mult (ver g) h) / 2 * ((↑(Dn h c) * ↑(RE 1 h c) + ↑l) / ↑(Dn h c)) * ↑(EH 0 g r) -/ field_simp

end Tr
end
end

section -- A.Prob

/-! The random traps.  Random variables are continuous functions, so the expectation is a linear map on an algebra. -/
open MeasureTheory ProbabilityTheory Problem Finset
noncomputable section
namespace Tr

abbrev Ω := Site → Bool
abbrev R := C(Ω, ℝ)

def coin : Measure Bool := (1 / 4 : NNReal) • Measure.dirac true + (3 / 4 : NNReal) • Measure.dirac false

instance : IsProbabilityMeasure coin := ⟨by
  --> ⊢ coin Set.univ = 1
  simp only [coin, Measure.add_apply, Measure.smul_apply, measure_univ, ← add_smul]; /-> ⊢ (1 / 4 + 3 / 4) • 1 = 1 -/ norm_num⟩

def law : Measure Ω := Measure.infinitePi fun _ => coin

instance : IsProbabilityMeasure law := by … (left out)

theorem integ (f : R) : Integrable f law :=
  f.continuous.integrable_of_hasCompactSupport (.of_compactSpace _)

@[irreducible] def Ex : R →ₗ[ℝ] ℝ where
  toFun f := ∫ ω, f ω ∂law
  map_add' f g := integral_add (integ f) (integ g)
  map_smul' c f := integral_smul c f

theorem Ex_def (f : R) : Ex f = ∫ ω, f ω ∂law := by unfold Ex; /-> ⊢ { toFun := fun f => ∫ (ω : Ω), f ω ∂law, map_add' := Ex._proof_3, map_smul' := Ex._proof_4 } f = ∫ (ω : Ω), f ω ∂law -/ rfl

@[simp] theorem Ex_one : Ex 1 = 1 := by simp [Ex_def]

theorem Ex_mono {f g : R} (h : ∀ ω, f ω ≤ g ω) : Ex f ≤ Ex g := by
  simpa only [Ex_def] using integral_mono (integ f) (integ g) h

theorem Ex_nonneg {f : R} (h : ∀ ω, 0 ≤ f ω) : 0 ≤ Ex f := by simpa using Ex_mono (f := 0) h

theorem Ex_sq (f : R) : 0 ≤ Ex (f * f) := Ex_nonneg fun _ => mul_self_nonneg _

theorem Ex_cs (f g : R) : Ex (f * g) ^ 2 ≤ Ex (f * f) * Ex (g * g) := by
  have := discrim_le_zero (a := Ex (f * f)) (b := 2 * Ex (f * g)) (c := Ex (g * g)) fun t => by
    --> t : ℝ  ⊢ 0 ≤ Ex (f * f) * (t * t) + 2 * Ex (f * g) * t + Ex (g * g)
    have := Ex_sq (t • f + g)
    --> this : 0 ≤ Ex ((t • f + g) * (t • f + g))
    simp only [add_mul, mul_add, smul_mul_assoc, mul_smul_comm, map_add, map_smul, smul_eq_mul, mul_comm g f] at this
    --> this : 0 ≤ t * (t * Ex (f * f)) + t * Ex (f * g) + (t * Ex (f * g) + Ex (g * g))
    linarith
  --> this : discrim (Ex (f * f)) (2 * Ex (f * g)) (Ex (g * g)) ≤ 0
  unfold discrim at this; /-> this : (2 * Ex (f * g)) ^ 2 - 4 * Ex (f * f) * Ex (g * g) ≤ 0 -/ linarith

/-- The random variables that depend only on the sites in `S`. -/
def Dep (S : Site → Prop) : Subalgebra ℝ R where
  carrier := {f | ∀ ω ω' : Ω, (∀ s, S s → ω s = ω' s) → f ω = f ω'}
  mul_mem' hf hg ω ω' h := by simp [hf ω ω' h, hg ω ω' h]
  add_mem' hf hg ω ω' h := by simp [hf ω ω' h, hg ω ω' h]
  algebraMap_mem' _ _ _ _ := rfl

theorem Dep.mono {S T : Site → Prop} {f : R} (hf : f ∈ Dep S) (h : ∀ s, S s → T s) : f ∈ Dep T :=
  fun ω ω' H => hf ω ω' fun s hs => H s (h s hs)

theorem Dep.meas {S : Site → Prop} {f : R} (hf : f ∈ Dep S) :
    Measurable[⨆ s ∈ {s | S s}, MeasurableSpace.comap (fun ω : Ω => ω s) inferInstance] f := by
  classical
  have : ⇑f = f ∘ fun (ω : Ω) s => if S s then ω s else false := funext fun ω => hf _ _ (by simp +contextual)
  rw [this]
  --> ⊢ Measurable (⇑f ∘ fun ω s => if S s then ω s else false)
  refine f.continuous.measurable.comp (@measurable_pi_lambda _ _ _ (_) _ _ fun s => ?_)
  --> s : Site  ⊢ Measurable fun c => if S s then c s else false
  by_cases h : S s <;> simp only [h, if_true, if_false]
  --> h : S s  ⊢ Measurable fun c => c s
  · exact .of_comap_le (le_iSup₂_of_le s h le_rfl)
  --> h : ¬S s  ⊢ Measurable fun c => false
  · exact measurable_const

theorem Ex_mul {S T : Site → Prop} {f g : R} (hf : f ∈ Dep S) (hg : g ∈ Dep T) (h : ∀ s, S s → ¬ T s) :
    Ex (f * g) = Ex f * Ex g := by
  have := indep_iSup_of_disjoint (fun s => (measurable_pi_apply s).comap_le)
    (iIndepFun_infinitePi (P := fun _ : Site => coin) (X := fun _ b => b) fun _ => measurable_id).iIndep
    (S := {s | S s}) (T := {s | T s}) (Set.disjoint_left.2 h)
  --> this : Indep (⨆ i ∈ {s | S s}, MeasurableSpace.comap (fun f => f i) Bool.instMeasurableSpace) (⨆ i ∈ {s | T s}, MeasurableSpace.comap (fun f => f i) Bool.instMeasurableSpace) (Measure.infinitePi fun x => coin)
  have : IndepFun f g law :=
    indep_of_indep_of_le_right (indep_of_indep_of_le_left this (Dep.meas hf).comap_le) (Dep.meas hg).comap_le
  simp only [Ex_def]
  --> ⊢ ∫ (ω : Ω), (f * g) ω ∂law = (∫ (ω : Ω), f ω ∂law) * ∫ (ω : Ω), g ω ∂law
  exact this.integral_mul_eq_mul_integral (integ f).1 (integ g).1

def ren (e : Site → Site) : R →ₐ[ℝ] R :=
  ContinuousMap.compRightAlgHom ℝ ℝ ⟨fun ω s => ω (e s), by fun_prop⟩

theorem ren_apply (e) (f : R) (ω) : ren e f ω = f fun s => ω (e s) := rfl

theorem Ex_ren {e : Site → Site} (he : e.Injective) (f : R) : Ex (ren e f) = Ex f := by
  have : law.map (fun ω s => ω (e s)) = law := Measure.map_infinitePi_infinitePi_of_inj he
  rw [Ex_def f, ← this, integral_map (Measurable.aemeasurable (by fun_prop)) f.continuous.aestronglyMeasurable, Ex_def]
  --> ⊢ ∫ (ω : Ω), ((ren e) f) ω ∂law = ∫ (x : Ω), f fun s => x (e s) ∂law
  rfl

abbrev sh (x : Site) : R →ₐ[ℝ] R := ren (x + ·)

@[simp] theorem sh_zero (f : R) : sh 0 f = f := by ext; /-> a✝ : Ω  ⊢ ((sh 0) f) a✝ = f a✝ -/ simp [ren_apply]
theorem sh_sh (x y) (f : R) : sh x (sh y f) = sh (x + y) f := by ext; /-> a✝ : Ω  ⊢ ((sh x) ((sh y) f)) a✝ = ((sh (x + y)) f) a✝ -/ simp [ren_apply, add_assoc]
theorem Ex_sh (x) (f : R) : Ex (sh x f) = Ex f := Ex_ren (add_right_injective x) f

theorem Ex_mul_sh (x) (f g : R) : Ex (f * sh x g) = Ex (g * sh (-x) f) := by
  rw [← Ex_sh (-x), map_mul, sh_sh, neg_add_cancel, sh_zero, mul_comm]

theorem Dep.sh {S : Site → Prop} {f : R} (hf : f ∈ Dep S) (x) : sh x f ∈ Dep fun s => S (s - x) :=
  fun _ _ H => hf _ _ fun s hs => H _ (by simpa)

/-- `a` if the site is a trap, and otherwise `b`. -/
def site (a b : ℝ) (s : Site) : R :=
  ⟨fun ω => if ω s then a else b, (continuous_of_discreteTopology (f := fun t : Bool => if t then a else b)).comp (continuous_apply s)⟩

theorem site_apply (a b s ω) : site a b s ω = if ω s then a else b := rfl
@[simp] theorem ren_site (e a b s) : ren e (site a b s) = site a b (e s) := rfl

theorem Dep.site {S : Site → Prop} {a b s} (h : S s) : site a b s ∈ Dep S :=
  fun _ _ H => by simp only [site_apply, H s h]

theorem Ex_site (a b s) : Ex (site a b s) = (a + 3 * b) / 4 := by
  have := integral_map (μ := law) (measurable_pi_apply s).aemeasurable (f := fun t : Bool => if t then a else b) .of_discrete
  --> this : ∫ (y : Bool), if y = true then a else b ∂Measure.map (fun f => f s) law = ∫ (x : Ω), if x s = true then a else b ∂law
  simp only [Ex_def, site_apply, ← this]
  --> ⊢ ∫ (y : Bool), if y = true then a else b ∂Measure.map (fun f => f s) law = (a + 3 * b) / 4
  rw [law, Measure.infinitePi_map_eval, coin, integral_add_measure .of_finite .of_finite]
  --> ⊢ ∫ (x : Bool), if x = true then a else b ∂(1 / 4) • Measure.dirac true + ∫ (x : Bool), if x = true then a else b ∂(3 / 4) • Measure.dirac false = (a + 3 * b) / 4
  simp [NNReal.smul_def]; /-> ⊢ 4⁻¹ * a + 3 / 4 * b = (a + 3 * b) / 4 -/ ring

theorem Ex_site_mul {a b s} {f : R} (hf : f ∈ Dep (· ≠ s)) : Ex (site a b s * f) = (a + 3 * b) / 4 * Ex f := by
  rw [Ex_mul (Dep.site (S := (· = s)) rfl) hf (by simp), Ex_site]

theorem site_mul (a b c d s) : site a b s * site c d s = site (a * c) (b * d) s := by
  ext ω; simp only [ContinuousMap.mul_apply, site_apply]; /-> ω : Ω  ⊢ ((if ω s = true then a else b) * if ω s = true then c else d) = if ω s = true then a * c else b * d -/ split <;> rfl

abbrev free := site 0 1

end Tr
end
end

section -- A.Dag

/-! Sums over the paths of a mirror-symmetric weighted DAG. -/
open Problem Finset Function
noncomputable section
namespace Tr

class Dag (V : Type) where
  [fin : Fintype V]
  [dec : DecidableEq V]
  grp : V → ℕ
  mir : V → V
  Q : V → V → ℝ
  D : V → ℝ
  st : ℕ → V
  mir_mir v : mir (mir v) = v
  grp_mir v : grp (mir v) + grp v = 4840
  grp_ne v : grp v ≠ 2420
  D_pos v : 0 < D v
  D_mir v : D (mir v) = D v
  Q_mir v w : Q (mir w) (mir v) = Q v w
  Q_ne {v w} : Q v w ≠ 0 → grp w < grp v ∧ grp v ≤ grp w / 40 * 40 + 40
  grp_st {k} : k ≤ 40 → grp (st k) = 40 * k
  eq_st v : grp v ≤ 1600 → v = st (grp v / 40)
  D_st {k} : k < 40 → Q (st (k + 1)) (st k) = D (st (k + 1))

attribute [reducible, instance 10] Dag.fin Dag.dec
open Dag
variable {V : Type} [Dag V] {A : Type} [CommRing A] [Algebra ℝ A] {X X' : ℕ → A} {u v : V}

def K (X : ℕ → A) (v u : V) : A :=
  ∑ w, Q v w • if grp w < grp v then (if w = u then 1 else 0) + (D w)⁻¹ • (X (grp w) * K X w u) else 0
termination_by grp v

def M (X : ℕ → A) (v u : V) : A := (if v = u then 1 else 0) + (D v)⁻¹ • (X (grp v) * K X v u)

theorem Q_congr {f g : V → A} (h : ∀ w, grp w < grp v ∧ grp v ≤ grp w / 40 * 40 + 40 → f w = g w) :
    ∑ w, Q v w • f w = ∑ w, Q v w • g w :=
  sum_congr rfl fun w _ => by by_cases e : Q v w = 0; simp [e]; /-> e : ¬Q v w = 0  ⊢ Q v w • f w = Q v w • g w -/ rw [h w (Q_ne e)]

theorem K_eq (X : ℕ → A) (v u : V) : K X v u = ∑ w, Q v w • M X w u := by
  rw [K]; /-> ⊢ (∑ w, Q v w • if grp w < grp v then (if w = u then 1 else 0) + (D w)⁻¹ • (X (grp w) * K X w u) else 0) = ∑ w, Q v w • M X w u -/ exact Q_congr fun w h => if_pos h.1

theorem ind {p : V → Prop} (h : ∀ v, (∀ w, grp w < grp v → p w) → p v) (v) : p v := (measure grp).wf.induction v h

theorem grp_ok (v : V) : grp v ≤ 4840 ∧ grp v ≠ 2420 ∧ (grp v % 40 = 0 ∨ 1600 < grp v ∧ grp v < 3240) := by
  have h (v : V) (h : grp v ≤ 1600) := (congrArg grp (eq_st v h)).trans (grp_st (by omega))
  --> h : ∀ (v : V), grp v ≤ 1600 → grp v = 40 * (grp v / 40)
  have := h v; have := h (mir v); have := grp_mir v; have := grp_ne v; /-> this✝² : grp v ≤ 1600 → grp v = 40 * (grp v / 40);  this✝¹ : grp (mir v) ≤ 1600 → grp (mir v) = 40 * (grp (mir v) / 40);  this✝ : grp (mir v) + grp v = 4840;  this : grp v ≠ 2420 -/ omega

theorem K_zero (h : grp v ≤ grp u) : K X v u = 0 := by
  induction v using ind with | h v ih =>
  --> ih : ∀ (w : V), grp w < grp v → grp w ≤ grp u → K X w u = 0
  rw [K_eq, Q_congr (g := 0) fun w hw => by simp [M, ih w hw.1 (by omega), show w ≠ u by grind]]; /-> ⊢ ∑ w, Q v w • 0 w = 0 -/ simp

theorem M_low (h : grp v ≤ grp u) : M X v u = if v = u then 1 else 0 := by simp [M, K_zero h]

theorem M_congr (h : ∀ w : V, grp u < grp w → grp w ≤ grp v → X (grp w) = X' (grp w)) : M X v u = M X' v u := by
  induction v using ind with | h v ih =>
  --> ih : ∀ (w : V), grp w < grp v → (∀ (w_1 : V), grp u < grp w_1 → grp w_1 ≤ grp w → X (grp w_1) = X' (grp w_1)) → M X w u = M X' w u
  rcases le_or_gt (grp v) (grp u) with l | l
  --> l : grp v ≤ grp u
  · rw [M_low l, M_low l]
  --> l : grp u < grp v
  · rw [M, M, h v l le_rfl, K_eq, K_eq, Q_congr fun w hw => ih w hw.1 fun x a b => h x a (by omega)]

theorem K_congr (h : ∀ w : V, grp u < grp w → grp w < grp v → X (grp w) = X' (grp w)) : K X v u = K X' v u := by
  rw [K_eq, K_eq, Q_congr fun w hw => M_congr fun x a b => h x a (by omega)]

theorem K_map {B : Type} [CommRing B] [Algebra ℝ B] (φ : A →ₐ[ℝ] B) : φ (K X v u) = K (fun g => φ (X g)) v u := by
  induction v using ind with | h v ih =>
  --> ih : ∀ (w : V), grp w < grp v → φ (K X w u) = K (fun g => φ (X g)) w u
  simp only [K_eq _ v, map_sum, map_smul]
  --> ⊢ ∑ x, Q v x • φ (M X x u) = ∑ w, Q v w • M (fun g => φ (X g)) w u
  exact Q_congr fun w hw => by simp [M, ih w hw.1]

theorem K_mem {S : Subalgebra ℝ A} (h : ∀ w : V, grp u < grp w → grp w < grp v → X (grp w) ∈ S) : K X v u ∈ S := by
  classical
  rw [K_congr (X' := fun g => S.val (if h : X g ∈ S then ⟨_, h⟩ else 0)) fun w a b => by simp [h w a b], ← K_map]
  --> ⊢ S.val (K (fun g => if h : X g ∈ S then ⟨X g, h⟩ else 0) v u) ∈ S
  exact Subtype.prop _

theorem M_mem {S : Subalgebra ℝ A} (h : ∀ g ≤ grp v, X g ∈ S) : M X v u ∈ S :=
  add_mem (by split <;> simp) (S.smul_mem (mul_mem (h _ le_rfl) (K_mem fun _ _ b => h _ b.le)) _)

theorem sum_mir {B : Type} [AddCommMonoid B] (f : V → B) : ∑ v, f (mir v) = ∑ v, f v := (Involutive.bijective mir_mir).sum_comp f

theorem K_res (X X' : ℕ → A) (v u : V) : K X' (mir u) (mir v) = K X v u +
    ∑ w, (D w)⁻¹ • ((X' (grp (mir w)) - X (grp w)) * (K X' (mir w) (mir v) * K X w u)) := by
  have : ∑ w, M X' (mir w) (mir v) * K X w u = ∑ w, K X' (mir w) (mir v) * M X w u := by
    simp only [K_eq, mul_sum, sum_mul]
    --> ⊢ ∑ x, ∑ i, M X' (mir x) (mir v) * Q x i • M X i u = ∑ x, ∑ i, Q (mir x) i • M X' i (mir v) * M X x u
    rw [sum_comm]; congr! 1 with w; symm; rw [← sum_mir]; /-> w : V;  a✝ : w ∈ univ  ⊢ ∑ v_1, Q (mir w) (mir v_1) • M X' (mir v_1) (mir v) * M X w u = ∑ x, M X' (mir x) (mir v) * Q x w • M X w u -/ simp [Q_mir]
  simp only [M, add_mul, mul_add, sum_add_distrib, (Involutive.injective mir_mir).eq_iff, ite_mul, mul_ite, one_mul, mul_one,
    zero_mul, mul_zero, sum_ite_eq', mem_univ, if_true, D_mir, smul_mul_assoc, mul_smul_comm, mul_assoc, mul_left_comm _ (X _)] at this
  --> this : K X v u + ∑ x, (D x)⁻¹ • (X' (grp (mir x)) * (K X' (mir x) (mir v) * K X x u)) = K X' (mir u) (mir v) + ∑ x, (D x)⁻¹ • (X (grp x) * (K X' (mir x) (mir v) * K X x u))
  simp only [sub_mul, smul_sub, sum_sub_distrib]
  --> ⊢ K X' (mir u) (mir v) = K X v u + (∑ x, (D x)⁻¹ • (X' (grp (mir x)) * (K X' (mir x) (mir v) * K X x u)) - ∑ x, (D x)⁻¹ • (X (grp x) * (K X' (mir x) (mir v) * K X x u)))
  linear_combination -this

theorem K_mir (h : ∀ g h, g + h = 4840 → X' g = X h) (v u : V) : K X' (mir u) (mir v) = K X v u := by
  rw [K_res X]; /-> ⊢ K X v u + ∑ w, (D w)⁻¹ • ((X' (grp (mir w)) - X (grp w)) * (K X' (mir w) (mir v) * K X w u)) = K X v u -/ simp [h _ _ (grp_mir _)]

def lev (V) [Dag V] (g : ℕ) : Finset V := {v | grp v = g}
@[simp] theorem mem_lev {g} : v ∈ lev V g ↔ grp v = g := by simp [lev]

theorem K_upd (X : ℕ → A) (g Y) (v u : V) :
    K (update X g Y) v u = K X v u + (Y - X g) * ∑ w ∈ lev V g, (D w)⁻¹ • (K X v w * K X w u) := by
  have h := K_mir (X := update X g Y) (X' := fun h => update X g Y (4840 - h)) (fun _ _ _ => by congr; omega) v
  --> h : ∀ (u : V), K (fun h => update X g Y (4840 - h)) (mir u) (mir v) = K (update X g Y) v u
  rw [← h, K_res X, mul_sum, lev, sum_filter]
  --> ⊢ K X v u + ∑ w, (D w)⁻¹ • ((update X g Y (4840 - grp (mir w)) - X (grp w)) * (K (fun h => update X g Y (4840 - h)) (mir w) (mir v) * K X w u)) = K X v u + ∑ a, if grp a = g then (Y - X g) * (D a)⁻¹ • (K X v a * K X a u) else 0
  congr! 2 with w
  --> w : V;  a✝ : w ∈ univ  ⊢ … = if grp w = g then (Y - X g) * (D w)⁻¹ • (K X v w * K X w u) else 0
  rw [h, show 4840 - grp (mir w) = grp w by have := grp_mir w; /-> this : grp (mir w) + grp w = 4840 -/ omega]
  --> ⊢ (D w)⁻¹ • ((update X g Y (grp w) - X (grp w)) * (K (update X g Y) v w * K X w u)) = …
  split_ifs with e
  --> e : grp w = g
  --> ⊢ (D w)⁻¹ • ((update X g Y (grp w) - X (grp w)) * (K (update X g Y) v w * K X w u)) = (Y - X g) * (D w)⁻¹ • (K X v w * K X w u)
  · rw [K_congr (X' := X) fun _ _ _ => update_of_ne (by omega) ..]; /-> ⊢ (D w)⁻¹ • ((update X g Y (grp w) - X (grp w)) * (K X v w * K X w u)) = … -/ simp [e]
  --> e : ¬grp w = g
  --> ⊢ (D w)⁻¹ • ((update X g Y (grp w) - X (grp w)) * (K (update X g Y) v w * K X w u)) = 0
  · simp [e]

theorem K_cut {k} (hu : grp u ≤ 40 * k) (hv : 40 * k < grp v) : K X v u = ∑ a ∈ lev V (40 * k), K X v a * M X a u := by
  induction v using ind with | h v ih =>
  --> ih : ∀ (w : V), grp w < grp v → 40 * k < grp w → K X w u = ∑ a ∈ lev V (40 * k), K X w a * M X a u
  simp only [K_eq _ v, sum_mul, smul_mul_assoc]
  --> ⊢ ∑ w, Q v w • M X w u = ∑ x ∈ lev V (40 * k), ∑ x_1, Q v x_1 • (M X x_1 x * M X x u)
  rw [sum_comm]; simp only [← smul_sum]
  --> ⊢ ∑ w, Q v w • M X w u = ∑ x, Q v x • ∑ x_1 ∈ lev V (40 * k), M X x x_1 * M X x_1 u
  refine Q_congr fun w hw => ?_
  --> w : V;  hw : grp w < grp v ∧ grp v ≤ grp w / 40 * 40 + 40
  --> ⊢ M X w u = ∑ x ∈ lev V (40 * k), M X w x * M X x u
  by_cases e : grp w = 40 * k
  --> e : grp w = 40 * k
  · rw [sum_congr rfl fun a ha => by rw [M_low (v := w) (by simp_all)]]; /-> ⊢ M X w u = ∑ a ∈ lev V (40 * k), (if w = a then 1 else 0) * M X a u -/ simp [e]
  --> e : ¬grp w = 40 * k
  · rw [M, if_neg (by grind), ih w hw.1 (by omega), zero_add, mul_sum, smul_sum]
    --> ⊢ ∑ x ∈ lev V (40 * k), (D w)⁻¹ • (X (grp w) * (K X w x * M X x u)) = ∑ x ∈ lev V (40 * k), M X w x * M X x u
    exact sum_congr rfl fun a ha => by rw [M.eq_1 X w, if_neg (by rintro rfl; simp_all)]; /-> a : V;  ha : a ∈ lev V (40 * k)  ⊢ (D w)⁻¹ • (X (grp w) * (K X w a * M X a u)) = (0 + (D w)⁻¹ • (X (grp w) * K X w a)) * M X a u -/ simp [mul_assoc]

theorem K_st (hX : ∀ k, X (40 * k) = 1) {j} (hj : j ≤ 40) (hv : 40 * j < grp v) : K X v (st j) = K X v (st 0) := by
  induction j with
  --> hj : 0 ≤ 40;  hv : 40 * 0 < grp v  ⊢ K X v (st 0) = K X v (st 0)
  | zero => rfl
  | succ j ih =>
    --> ih : j ≤ 40 → 40 * j < grp v → K X v (st j) = K X v (st 0);  hj : j + 1 ≤ 40
    --> hv : 40 * (j + 1) < grp v  ⊢ K X v (st (j + 1)) = K X v (st 0)
    have a := grp_st (V := V) hj; have b := grp_st (V := V) (k := j) (by omega)
    --> a : grp (st (j + 1)) = 40 * (j + 1);  b : grp (st j) = 40 * j
    rw [← ih (by omega) (by omega), K_cut (u := st j) (by omega) hv, sum_eq_single_of_mem (st (j + 1)) (by simpa)]
    --> ⊢ K X v (st (j + 1)) = K X v (st (j + 1)) * M X (st (j + 1)) (st j)
    · rw [M, if_neg (by grind), a, hX, K_eq X (st _), Q_congr fun w hw => M_low (by have := grp_ok w; /-> w : V;  hw : grp w < grp (st (j + 1)) ∧ grp (st (j + 1)) ≤ grp w / 40 * 40 + 40;  this : grp w ≤ 4840 ∧ grp w ≠ 2420 ∧ (grp w % 40 = 0 ∨ 1600 < grp w ∧ grp w < 3240)  ⊢ grp w ≤ grp (st j) -/ omega)]
      --> ⊢ K X v (st (j + 1)) = K X v (st (j + 1)) * (0 + (D (st (j + 1)))⁻¹ • (1 * ∑ w, Q (st (j + 1)) w • if w = st j then 1 else 0))
      simp [D_st hj, (D_pos _).ne']
    --> ⊢ ∀ b ∈ lev V (40 * (j + 1)), b ≠ st (j + 1) → K X v b * M X b (st j) = 0
    · intro w hw hn; have := eq_st w; rw [mem_lev] at hw; /-> w : V;  hw : grp w = 40 * (j + 1);  hn : w ≠ st (j + 1);  this : grp w ≤ 1600 → w = st (grp w / 40)  ⊢ K X v w * M X w (st j) = 0 -/ grind

/-- The sum over all paths. -/
def F (V) [Dag V] (X : ℕ → A) : A := K X (mir (st 0)) (st 0 : V)

theorem K_F (hX : ∀ k, X (40 * k) = 1) {i j} (hi : i ≤ 40) (hj : j ≤ 40) : K X (mir (st i)) (st j : V) = F V X := by
  have h := K_mir (V := V) (X := X) (X' := fun h => X (4840 - h)) (fun _ _ _ => by congr; /-> x✝ : x✝² + x✝¹ = 4840  ⊢ 4840 - x✝² = x✝¹ -/ omega)
  --> h : ∀ (v u : V), K (fun h => X (4840 - h)) (mir u) (mir v) = K X v u
  have l {i} (hi : i ≤ 40) : 1600 < grp (mir (st i : V)) := by have := grp_mir (st i : V); rw [grp_st hi] at this; /-> this : grp (mir (st i)) + 40 * i = 4840 -/ omega
  rw [K_st hX hj (by have := l hi; omega), F, ← h, ← h (mir (st 0)) (st 0), mir_mir, mir_mir]
  --> ⊢ K (fun h => X (4840 - h)) (mir (st 0)) (st i) = K (fun h => X (4840 - h)) (mir (st 0)) (st 0)
  exact K_st (fun k => by rw [← hX (121 - k)]; congr; omega) hi (by have := l (Nat.zero_le _); /-> this : 1600 < grp (mir (st 0))  ⊢ 40 * i < grp (mir (st 0)) -/ omega)

/-- The means of the multipliers. -/
def Xc (g : ℕ) : ℝ := if g % 40 = 0 then 1 else 0

end Tr
end
end

section -- L.Pair

/-! The recursion for the overlaps of two copies of the DAG, and its Green function. -/
open Problem Finset Function
noncomputable section
namespace Tr
open Dag

class Side where
  pins : Finset Site
  card_le : #pins ≤ 4
open Side
variable {V : Type} [Dag V] {u v : V} {a y a' y' g h : ℕ}

def loc (g : ℕ) : Site := (g % 40 - 20, g / 40 - 60)
def psite (p : ℕ) : Site := (p % 128 - 58, p / 128 - 60)
def off (a y : ℕ) : Site := (a - 38, y)
def pos (a y g : ℕ) : ℕ := 128 * (g / 40 + y) + if g % 40 = 0 then 0 else g % 40 + a

macro "geo" : tactic => `(tactic| ((try simp only [loc, psite, off, pos, ne_eq, Prod.ext_iff, Prod.fst_add, Prod.snd_add,
  Prod.fst_sub, Prod.snd_sub, Prod.fst_neg, Prod.snd_neg, Prod.fst_zero, Prod.snd_zero] at *); (try split_ifs at *) <;> omega))

theorem pos_lt (ha : a ≤ 76) : pos a y g < pos a y h ↔ g < h := by geo

def xi (s : Site) : R := site (-3) 1 s
def val (o : Finset Site) (s : Site) : R := if s ∈ o then 1 else xi s
/-- The multipliers of the copy at `x`, when the sites `o` are pinned. -/
def XP (o : Finset Site) (x : Site) (g : ℕ) : R := if g % 40 = 0 then 1 else val o (x + loc g)

theorem XP_cut (o x k) : XP o x (40 * k) = 1 := by simp [XP]

theorem XP_mem {S o x} (h : g % 40 ≠ 0 → x + loc g ∉ o → S (x + loc g)) : XP o x g ∈ Dep S := by
  unfold XP val; split_ifs with a b
  --> a : g % 40 = 0  ⊢ 1 ∈ Dep S
  exacts [one_mem _, one_mem _, Dep.site (h a b)]

theorem XP_mir {S S'} (o x) (e : g + h = 4840) (hs : o - (x + loc g) ∈ S' ↔ x + loc g ∈ S) : ren (o - ·) (XP S x g) = XP S' (o - x) h := by
  simp only [XP, show h % 40 = 0 ↔ g % 40 = 0 by omega]
  --> ⊢ (ren fun x => o - x) (if g % 40 = 0 then 1 else val S (x + loc g)) = if g % 40 = 0 then 1 else val S' (o - x + loc h)
  split_ifs; /-> h✝ : g % 40 = 0  ⊢ (ren fun x => o - x) 1 = 1 -/ simp
  --> h✝ : ¬g % 40 = 0  ⊢ (ren fun x => o - x) (val S (x + loc g)) = val S' (o - x + loc h)
  rw [show o - x + loc h = o - (x + loc g) by geo]
  --> ⊢ (ren fun x => o - x) (val S (x + loc g)) = val S' (o - (x + loc g))
  simp only [val, hs]
  --> ⊢ (ren fun x => o - x) (if x + loc g ∈ S then 1 else xi (x + loc g)) = if x + loc g ∈ S then 1 else xi (o - (x + loc g))
  split_ifs <;> simp [xi]

theorem Ex_xi (s) : Ex (xi s) = 0 := by simp [xi, Ex_site]
theorem Ex_xi2 (s) : Ex (xi s * xi s) = 3 := by rw [xi, site_mul, Ex_site]; /-> ⊢ (-3 * -3 + 3 * (1 * 1)) / 4 = 3 -/ norm_num

def nrm (f : R) : ℝ := Ex (f * f)
theorem nrm_smul (c : ℝ) (f : R) : nrm (c • f) = c ^ 2 * nrm f := by simp [nrm]; /-> ⊢ c * (c * Ex (f * f)) = c ^ 2 * Ex (f * f) -/ ring

theorem nrm_xi {s} {f g : R} (hf : f ∈ Dep (· ≠ s)) (hg : g ∈ Dep (· ≠ s)) : nrm (f + xi s * g) = nrm f + 3 * nrm g := by
  have h : xi s ∈ Dep (· = s) := Dep.site rfl
  rw [nrm, show (f + xi s * g) * (f + xi s * g) = f * f + xi s * ((f + f) * g) + xi s * xi s * (g * g) by ring, map_add, map_add,
    Ex_mul h (mul_mem (add_mem hf hf) hg) (by simp), Ex_mul (mul_mem h h) (mul_mem hg hg) (by simp), Ex_xi, Ex_xi2]
  --> ⊢ Ex (f * f) + 0 * Ex ((f + f) * g) + 3 * Ex (g * g) = nrm f + 3 * nrm g
  simp [nrm]

theorem hybrid (S : Finset ℕ) (hS : ∀ g ∈ S, g % 40 ≠ 0 ∧ g ≠ 2420) (k : ℕ → ℝ) (v u : V) :
    nrm (M (S.piecewise (k · • 1) (XP {0} 0)) v u) ≤ (∏ g ∈ S, (1 + k g ^ 2 / 3)) * nrm (M (XP {0} 0) v u) := by
  induction S using Finset.induction with
  --> hS : ∀ g ∈ ∅, g % 40 ≠ 0 ∧ g ≠ 2420
  --> ⊢ nrm (M (∅.piecewise (fun x => k x • 1) (XP {0} 0)) v u) ≤ (∏ g ∈ ∅, (1 + k g ^ 2 / 3)) * nrm (M (XP {0} 0) v u)
  | empty => simp
  | insert g S hg ih =>
    --> g : ℕ;  hg : g ∉ S
    --> ih : (∀ g ∈ S, g % 40 ≠ 0 ∧ g ≠ 2420) → nrm (M (S.piecewise (fun x => k x • 1) (XP {0} 0)) v u) ≤ (∏ g ∈ S, (1 + k g ^ 2 / 3)) * nrm (M (XP {0} 0) v u)
    --> hS : ∀ g_1 ∈ insert g S, g_1 % 40 ≠ 0 ∧ g_1 ≠ 2420
    --> ⊢ nrm (M ((insert g S).piecewise (fun x => k x • 1) (XP {0} 0)) v u) ≤ (∏ g ∈ insert g S, (1 + k g ^ 2 / 3)) * nrm (M (XP {0} 0) v u)
    rw [forall_mem_insert] at hS
    --> hS : (g % 40 ≠ 0 ∧ g ≠ 2420) ∧ ∀ x ∈ S, x % 40 ≠ 0 ∧ x ≠ 2420
    grw [prod_insert hg, mul_assoc, ← ih hS.2, piecewise_insert]
    --> ⊢ nrm (M (update (S.piecewise (fun x => k x • 1) (XP {0} 0)) g (k g • 1)) v u) ≤ (1 + k g ^ 2 / 3) * nrm (M (S.piecewise (fun x => k x • 1) (XP {0} 0)) v u)
    set X : ℕ → R := S.piecewise (k · • 1) (XP {0} 0)
    --> ⊢ nrm (M (update X g (k g • 1)) v u) ≤ (1 + k g ^ 2 / 3) * nrm (M X v u)
    obtain ⟨⟨h1, h2⟩, -⟩ := hS
    --> h1 : g % 40 ≠ 0;  h2 : g ≠ 2420
    clear ih
    have e : X = update X g (xi (loc g)) := by simp [X, hg, XP, val, h1, show loc g ≠ 0 by geo]
    have m (c : ℝ) : M (update X g (c • 1)) v u ∈ Dep (· ≠ loc g) := M_mem fun h _ => by
      --> c : ℝ;  h : ℕ;  x✝ : h ≤ grp v  ⊢ update X g (c • 1) h ∈ Dep fun x => x ≠ loc g
      simp only [update_apply, X, piecewise]
      --> ⊢ (if h = g then c • 1 else if h ∈ S then k h • 1 else XP {0} 0 h) ∈ Dep fun x => x ≠ loc g
      split_ifs; /-> h✝ : h = g  ⊢ c • 1 ∈ Dep fun x => x ≠ loc g -/ iterate 2 exact Subalgebra.smul_mem _ (one_mem _) _
      --> h✝¹ : ¬h = g;  h✝ : h ∉ S  ⊢ XP {0} 0 h ∈ Dep fun x => x ≠ loc g
      exact XP_mem fun _ _ => by geo
    obtain ⟨f, hf, f', hf', e'⟩ : ∃ f ∈ Dep (· ≠ loc g), ∃ f' ∈ Dep (· ≠ loc g), ∀ Y, M (update X g Y) v u = f + Y * f' :=
      ⟨_, m 0, _, sub_mem (m 1) (m 0), fun Y => by
        --> Y : R
        --> ⊢ M (update X g Y) v u = M (update X g (0 • 1)) v u + Y * (M (update X g (1 • 1)) v u - M (update X g (0 • 1)) v u)
        simp only [M, zero_smul, one_smul, update_apply]
        --> ⊢ (if v = u then 1 else 0) + (D v)⁻¹ • ((if grp v = g then Y else X (grp v)) * K (update X g Y) v u) = (if v = u then 1 else 0) + (D v)⁻¹ • ((if grp v = g then 0 else X (grp v)) * K (update X g 0) v u) + Y * ((if v = u then 1 else 0) + (D v)⁻¹ • ((if grp v = g then 1 else X (grp v)) * K (update X g 1) v u) - ((if v = u then 1 else 0) + (D v)⁻¹ • ((if grp v = g then 0 else X (grp v)) * K (update X g 0) v u)))
        split_ifs with _ e e <;> first
        | simp only [fun Y => K_congr (v := v) (u := u) (X := update X g Y) (X' := X) fun _ _ _ => update_of_ne (by omega) .., Algebra.smul_def]; ring1
        | simp only [K_upd, Algebra.smul_def]; ring1⟩
    conv_rhs => rw [e, e', nrm_xi hf hf']
    --> ⊢ nrm (M (update X g (k g • 1)) v u) ≤ (1 + k g ^ 2 / 3) * (nrm f + 3 * nrm f')
    have := Ex_sq (k g • f - (3 : ℝ) • f')
    --> this : 0 ≤ Ex ((k g • f - 3 • f') * (k g • f - 3 • f'))
    simp only [e', nrm, mul_add, add_mul, mul_sub, sub_mul, smul_mul_assoc, mul_smul_comm, one_mul, map_add, map_sub, map_smul,
      smul_eq_mul, mul_comm f' f] at this ⊢
    --> this : 0 ≤ k g * (k g * Ex (f * f)) - k g * (3 * Ex (f * f')) - (3 * (k g * Ex (f * f')) - 3 * (3 * Ex (f' * f')))
    --> ⊢ Ex (f * f) + k g * Ex (f * f') + (k g * Ex (f * f') + k g * (k g * Ex (f' * f'))) ≤ Ex (f * f) + k g ^ 2 / 3 * Ex (f * f) + (3 * Ex (f' * f') + k g ^ 2 / 3 * (3 * Ex (f' * f')))
    linarith

variable [Sd : Side]

def XM (a y a' y' t g : ℕ) : R := if t < pos a' y' g then XP pins (off a' y') g else 0

theorem nrm_XM {t} (hc : a' = a ∧ y' = y ∨ a' = 38 ∧ y' = 0) (ht : t / 128 ≤ grp u / 40 + y') (v : V) :
    nrm (M (XM a y a' y' t) v u) ≤ 3.2 * nrm (M (XP {0} 0) v u) := by
  let p (g) := off a' y' + loc g ∈ pins
  have := hybrid {g ∈ Ioo 1600 3240 | (g % 40 ≠ 0 ∧ g ≠ 2420) ∧ (t < pos a' y' g → p g)} (by simp +contextual)
    (fun g => if t < pos a' y' g then 1 else 0) v u
  --> this : nrm (M ({g ∈ Ioo 1600 3240 | (g % 40 ≠ 0 ∧ g ≠ 2420) ∧ (t < pos a' y' g → p g)}.piecewise (fun x => (if t < pos a' y' x then 1 else 0) • 1) (XP {0} 0)) v u) ≤ (∏ g ∈ Ioo 1600 3240 with (g % 40 ≠ 0 ∧ g ≠ 2420) ∧ (t < pos a' y' g → p g), (1 + (if t < pos a' y' g then 1 else 0) ^ 2 / 3)) * nrm (M (XP {0} 0) v u)
  refine le_trans (le_of_eq ?_) (this.trans (mul_le_mul_of_nonneg_right ?_ (Ex_sq _))) <;> clear this
  --> ⊢ nrm (M (XM a y a' y' t) v u) = nrm (M ({g ∈ Ioo 1600 3240 | (g % 40 ≠ 0 ∧ g ≠ 2420) ∧ (t < pos a' y' g → p g)}.piecewise (fun x => (if t < pos a' y' x then 1 else 0) • 1) (XP {0} 0)) v u)
  · have e (X) : M (fun g => sh (off a' y') (X g)) v u = sh (off a' y') (M X v u) := by simp [M, K_map]
    symm; rw [nrm, ← Ex_sh (off a' y'), map_mul, ← nrm, ← e]
    --> ⊢ nrm (M (fun g => (sh (off a' y')) (… … (XP {0} 0) g)) v u) = nrm (M (XM a y a' y' t) v u)
    refine congrArg _ (M_congr fun w hw _ => ?_)
    --> w : V;  hw : grp u < grp w;  x✝ : grp w ≤ grp v
    --> ⊢ (sh (off a' y')) (… … (XP {0} 0) (grp w)) = XM a y a' y' t (grp w)
    clear e
    obtain ⟨-, h1, h2⟩ := grp_ok w
    --> h1 : grp w ≠ 2420;  h2 : grp w % 40 = 0 ∨ 1600 < grp w ∧ grp w < 3240
    by_cases h : grp w % 40 = 0
    --> h : grp w % 40 = 0
    · simp [XM, XP, h, show t < pos a' y' (grp w) by geo]
    --> h : ¬grp w % 40 = 0
    · by_cases l : t < pos a' y' (grp w) <;> simp [piecewise, XM, XP, val, h, h1, h2.resolve_left h, l, p, show loc (grp w) ≠ 0 by geo]
      --> l : t < pos a' y' (grp w)
      --> ⊢ (sh (off a' y')) (if off a' y' + loc (grp w) ∈ pins then 1 else xi (loc (grp w))) = if off a' y' + loc (grp w) ∈ pins then 1 else xi (off a' y' + loc (grp w))
      split <;> simp [xi]
  --> ⊢ ∏ g ∈ Ioo 1600 3240 with (g % 40 ≠ 0 ∧ g ≠ 2420) ∧ (t < pos a' y' g → p g), (1 + (if t < pos a' y' g then 1 else 0) ^ 2 / 3) ≤ 3.2
  · trans (4 / 3) ^ #pins; swap
    --> ⊢ (4 / 3) ^ #pins ≤ 3.2
    · grw [card_le] <;> norm_num
    --> ⊢ … ≤ (4 / 3) ^ #pins
    simp only [show ∀ g, 1 + (if t < pos a' y' g then (1 : ℝ) else 0) ^ 2 / 3 = if t < pos a' y' g then 4 / 3 else 1 by intro; /-> ⊢ 1 + (if t < pos a' y' g✝ then 1 else 0) ^ 2 / 3 = if t < pos a' y' g✝ then 4 / 3 else 1 -/ split <;> norm_num,
      ← prod_filter, prod_const]
    --> ⊢ (4 / 3) ^ #({a ∈ {g ∈ Ioo 1600 3240 | …} | t < pos a' y' a}) ≤ (4 / 3) ^ #pins
    exact pow_le_pow_right₀ (by norm_num) (card_le_card_of_injOn (off a' y' + loc ·)
      (fun g hg => (mem_filter.1 (mem_filter.1 hg).1).2.2 (mem_filter.1 hg).2) fun _ _ _ _ h => by clear * - h; /-> h : (fun x => off a' y' + loc x) x✝¹ = (fun x => off a' y' + loc x) x✝  ⊢ x✝¹ = x✝ -/ geo)

def m1 (_ _ p : ℕ) : ℕ := if p % 128 = 0 ∨ psite p ∈ pins then 1 else 0
def mm (a y p q : ℕ) : ℕ := if p = q then (if m1 a y p = 0 then 3 else m1 a y p * m1 a y p) else m1 a y (max p q)
def ZP (a y p : ℕ) : R := if m1 a y p = 0 then xi (psite p) else (m1 a y p : ℝ) • 1

theorem XP_pos (ha : a ≤ 76) (ha' : a' ≤ 76) : XP pins (off a' y') g = ZP a y (pos a' y' g) := by
  by_cases h : g % 40 = 0
  --> h : g % 40 = 0
  · simp [XP, ZP, m1, pos, h]
  --> h : ¬g % 40 = 0
  simp only [XP, ZP, m1, h, show pos a' y' g % 128 ≠ 0 by geo, show off a' y' + loc g = psite (pos a' y' g) by geo, if_false, val, false_or]
  --> ⊢ (if psite (pos a' y' g) ∈ pins then 1 else xi (psite (pos a' y' g))) = if (if psite (pos a' y' g) ∈ pins then 1 else 0) = 0 then xi (psite (pos a' y' g)) else ↑(if psite (pos a' y' g) ∈ pins then 1 else 0) • 1
  split <;> simp

theorem ZP_mem {S p} (h : S (psite p)) : ZP a y p ∈ Dep S := by
  unfold ZP; split; /-> h✝ : m1 a y p = 0  ⊢ xi (psite p) ∈ Dep S -/ exacts [Dep.site h, Subalgebra.smul_mem _ (one_mem _) _]

/-- One step along the edges into `v`, unless `v` has to wait for the other copy. -/
def Av {A} [AddCommGroup A] [Module ℝ A] (p q : ℕ) (v : V) (f : V → A) : A := if p < q then f v else (D v)⁻¹ • ∑ w, Q v w • f w

def Op (a y : ℕ) (G : V → V → ℝ) (v w : V) : ℝ :=
  mm a y (pos a y (grp v)) (pos 38 0 (grp w)) *
    Av (pos 38 0 (grp w)) (pos a y (grp v)) w fun w' => Av (pos a y (grp v)) (pos 38 0 (grp w)) v (G · w')

def cur (a y : ℕ) (p : V × V) : ℕ := max (pos a y (grp p.1)) (pos 38 0 (grp p.2))

def Γ (a y : ℕ) (p : V × V) (v w : V) : ℝ := Ex (M (XM a y a y (cur a y p)) v p.1 * M (XM a y 38 0 (cur a y p)) w p.2)

theorem M_step (ha : a ≤ 76) (ha' : a' ≤ 76) (y t q) (u : V) (hu : pos a' y' (grp u) ≤ t) {p n} (hp : pos a' y' (grp v) = p) (hn : max p q = n) {f : R}
    (hf : Av p q v (M (XM a y a' y' t) · u) = f) : f ∈ Dep (· ≠ psite n) ∧
    (t < n → M (XM a y a' y' t) v u = (if p < q then 1 else ZP a y n) * f) ∧
    (n ≤ t → M (XM a y a' y' t) v u = if v = u then 1 else 0) ∧ (n ≤ pos a' y' (grp u) → f = 0) := by
  have m (g) (h : pos a' y' g < n) : XM a y a' y' t g ∈ Dep (· ≠ psite n) := by
    rw [XM, XP_pos (y := y) ha ha']; generalize pos a' y' g = k at *; clear hf hp
    --> k : ℕ;  h : k < n  ⊢ (if t < k then ZP a y k else 0) ∈ Dep fun x => x ≠ psite n
    split; /-> h✝ : t < k  ⊢ ZP a y k ∈ Dep fun x => x ≠ psite n -/ exacts [ZP_mem (by geo), zero_mem _]
  have l (g h) := pos_lt (y := y') (g := g) (h := h) ha'
  --> l : ∀ (g h : ℕ), pos a' y' g < pos a' y' h ↔ g < h
  rw [← hf, Av, ← K_eq]
  --> ⊢ ((if p < q then M (XM a y a' y' t) v u else (D v)⁻¹ • K (XM a y a' y' t) v u) ∈ Dep fun x => x ≠ psite n) ∧ (t < n → M (XM a y a' y' t) v u = (if p < q then 1 else ZP a y n) * if p < q then M (XM a y a' y' t) v u else (D v)⁻¹ • K (XM a y a' y' t) v u) ∧ … ∧ (n ≤ pos a' y' (grp u) → (if p < q then M (XM a y a' y' t) v u else (D v)⁻¹ • K (XM a y a' y' t) v u) = 0)
  refine ⟨?_, fun h => ?_, fun h => by simp [M, XM, hp, show ¬t < p by omega], fun h => ?_⟩ <;> split
  --> h✝ : p < q  ⊢ M (XM a y a' y' t) v u ∈ Dep fun x => x ≠ psite n
  · exact M_mem fun g _ => m g (by have := l (grp v) g; /-> g : ℕ;  x✝ : g ≤ grp v;  this : pos a' y' (grp v) < pos a' y' g ↔ grp v < g  ⊢ pos a' y' g < n -/ omega)
  --> h✝ : ¬p < q  ⊢ (D v)⁻¹ • K (XM a y a' y' t) v u ∈ Dep fun x => x ≠ psite n
  · exact Subalgebra.smul_mem _ (K_mem fun w _ _ => m _ (by have := l (grp w) (grp v); omega)) _
  --> h : t < n;  h✝ : p < q  ⊢ M (XM a y a' y' t) v u = 1 * M (XM a y a' y' t) v u
  · simp
  --> h : t < n;  h✝ : ¬p < q  ⊢ M (XM a y a' y' t) v u = ZP a y n * (D v)⁻¹ • K (XM a y a' y' t) v u
  · obtain rfl : p = n := by omega
    --> ⊢ M (XM a y a' y' t) v u = ZP a y p * (D v)⁻¹ • K (XM a y a' y' t) v u
    rw [M, if_neg (by rintro rfl; omega), XM, XP_pos (y := y) ha ha', hp]; /-> ⊢ 0 + (D v)⁻¹ • ((if t < p then ZP a y p else 0) * K (XM a y a' y' t) v u) = … -/ simp [h]
  --> h : n ≤ pos a' y' (grp u);  h✝ : p < q  ⊢ M (XM a y a' y' t) v u = 0
  · rw [M_low (by have := l (grp u) (grp v); omega), if_neg (by rintro rfl; /-> hu : pos a' y' (grp v) ≤ t;  hf : (Av p q v fun x => M (XM a y a' y' t) x v) = f;  h : n ≤ pos a' y' (grp v)  ⊢ False -/ omega)]
  --> h : n ≤ pos a' y' (grp u);  h✝ : ¬p < q  ⊢ (D v)⁻¹ • K (XM a y a' y' t) v u = 0
  · rw [K_zero (by have := l (grp u) (grp v); omega), smul_zero]

theorem Γ_eq (ha : a ≤ 76) (s : V × V) (v w : V) : Γ a y s v w = (if (v, w) = s then 1 else 0) + Op a y (Γ a y s) v w := by
  unfold Op Γ
  --> ⊢ Ex (M (XM a y a y (cur a y s)) v s.1 * M (XM a y 38 0 (cur a y s)) w s.2) = (if (v, w) = s then 1 else 0) + ↑(mm a y (pos a y (grp v)) (pos 38 0 (grp w))) * Av (pos 38 0 (grp w)) (pos a y (grp v)) w fun w' => Av (pos a y (grp v)) (pos 38 0 (grp w)) v fun x => Ex (M (XM a y a y (cur a y s)) x s.1 * M (XM a y 38 0 (cur a y s)) w' s.2)
  generalize ht : cur a y s = t, hp : pos a y (grp v) = p, hq : pos 38 0 (grp w) = q
  --> t p q : ℕ;  ht : cur a y s = t;  hp : pos a y (grp v) = p;  hq : pos 38 0 (grp w) = q
  --> ⊢ Ex (M (XM a y a y t) v s.1 * M (XM a y 38 0 t) w s.2) = (if (v, w) = s then 1 else 0) + ↑(mm a y p q) * Av q p w fun w' => Av p q v fun x => Ex (M (XM a y a y t) x s.1 * M (XM a y 38 0 t) w' s.2)
  have e (f g : V → R) : (Av q p w fun w' => Av p q v fun v' => Ex (f v' * g w')) = Ex (Av p q v f * Av q p w g) := by
    have e (p q v) (f : V → R) (g) : (Av p q v fun v' => Ex (f v' * g)) = Ex (g * Av p q v f) := by
      unfold Av; /-> ⊢ (if p < q then (fun v' => Ex (f v' * g)) v else (D v)⁻¹ • ∑ w, Q v w • (fun v' => Ex (f v' * g)) w) = Ex (g * if p < q then f v else (D v)⁻¹ • ∑ w, Q v w • f w) -/ split <;> simp [mul_comm g, sum_mul]
    simp only [e]
  rw [e]; clear e
  --> ⊢ … = (if (v, w) = s then 1 else 0) + ↑(mm a y p q) * Ex ((Av p q v fun x => M (XM a y a y t) x s.1) * Av q p w fun w' => M (XM a y 38 0 t) w' s.2)
  generalize hf : Av (A := R) p q v _ = f, hg : Av (A := R) q p w _ = g
  --> f g : R;  hf : (Av p q v fun x => M (XM a y a y t) x s.1) = f
  --> hg : (Av q p w fun w' => M (XM a y 38 0 t) w' s.2) = g
  --> ⊢ … = (if (v, w) = s then 1 else 0) + ↑(mm a y p q) * Ex (f * g)
  obtain ⟨a1, a2, a3, a4⟩ := M_step ha ha y t q s.1 (ht ▸ le_max_left ..) hp rfl hf
  --> a1 : f ∈ Dep fun x => x ≠ psite (max p q)
  --> a2 : t < max p q → M (XM a y a y t) v s.1 = (if p < q then 1 else ZP a y (max p q)) * f
  --> a3 : max p q ≤ t → M (XM a y a y t) v s.1 = if v = s.1 then 1 else 0
  --> a4 : max p q ≤ pos a y (grp s.1) → f = 0
  obtain ⟨b1, b2, b3, b4⟩ := M_step ha (by omega) y t p s.2 (ht ▸ le_max_right ..) hq (max_comm ..) hg
  --> b1 : g ∈ Dep fun x => x ≠ psite (max p q)
  --> b2 : t < max p q → M (XM a y 38 0 t) w s.2 = (if q < p then 1 else ZP a y (max p q)) * g
  --> b3 : max p q ≤ t → M (XM a y 38 0 t) w s.2 = if w = s.2 then 1 else 0
  --> b4 : max p q ≤ pos 38 0 (grp s.2) → g = 0
  unfold cur at ht
  --> ht : max (pos a y (grp s.1)) (pos 38 0 (grp s.2)) = t
  rcases lt_or_ge t (max p q) with h | h
  --> h : t < max p q
  · have m (p q n : ℕ) : (if p < q then 1 else ZP a y n) ∈ Dep (· = psite n) := by split; /-> h✝ : p < q  ⊢ 1 ∈ Dep fun x => x = psite n -/ exacts [one_mem _, ZP_mem rfl]
    rw [if_neg (by rintro rfl; dsimp only at ht; omega), a2 h, b2 h, mul_mul_mul_comm,
      Ex_mul (mul_mem (m _ _ _) (m _ _ _)) (mul_mem a1 b1) (by simp), zero_add]
    --> ⊢ Ex ((if p < q then 1 else ZP a y (max p q)) * if q < p then 1 else ZP a y (max p q)) * Ex (f * g) = ↑(mm a y p q) * Ex (f * g)
    congr 1
    --> ⊢ Ex ((if p < q then 1 else ZP a y (max p q)) * if q < p then 1 else ZP a y (max p q)) = ↑(mm a y p q)
    rcases lt_trichotomy p q with h | rfl | h
    --> h : p < q
    · by_cases e : m1 a y (max p q) = 0 <;> simp [h, h.not_gt, h.ne, mm, ZP, e, Ex_xi]
    --> hq : pos 38 0 (grp w) = p;  hf : (Av p p v fun x => M (XM a y a y t) x s.1) = f
    --> hg : (Av p p w fun w' => M (XM a y 38 0 t) w' s.2) = g;  a1 : f ∈ Dep fun x => x ≠ psite (max p p)
    --> a2 : t < max p p → M (XM a y a y t) v s.1 = (if p < p then 1 else ZP a y (max p p)) * f
    --> a3 : max p p ≤ t → M (XM a y a y t) v s.1 = if v = s.1 then 1 else 0
    --> a4 : max p p ≤ pos a y (grp s.1) → f = 0;  b1 : g ∈ Dep fun x => x ≠ psite (max p p)
    --> b2 : t < max p p → M (XM a y 38 0 t) w s.2 = (if p < p then 1 else ZP a y (max p p)) * g
    --> b3 : max p p ≤ t → M (XM a y 38 0 t) w s.2 = if w = s.2 then 1 else 0
    --> b4 : max p p ≤ pos 38 0 (grp s.2) → g = 0;  h : t < max p p
    --> ⊢ Ex ((if p < p then 1 else ZP a y (max p p)) * if p < p then 1 else ZP a y (max p p)) = ↑(mm a y p p)
    · by_cases e : m1 a y p = 0 <;> simp [mm, ZP, e, Ex_xi2]
    --> h : q < p
    · by_cases e : m1 a y (max p q) = 0 <;> simp [h, h.not_gt, h.ne', mm, ZP, e, Ex_xi]
  --> h : max p q ≤ t
  · have : f * g = 0 := by
      by_cases h : max p q ≤ pos a y (grp s.1); simp [a4 h]; /-> h : ¬max p q ≤ pos a y (grp s.1) -/ simp [b4 (by omega)]
    rw [a3 h, b3 h, this]; simp only [Prod.ext_iff, ite_and]; /-> ⊢ Ex ((if v = s.1 then 1 else 0) * if w = s.2 then 1 else 0) = (if v = s.1 then if w = s.2 then 1 else 0 else 0) + ↑(mm a y p q) * Ex 0 -/ split_ifs <;> simp

def Dm (y k g h : ℕ) : Prop := g / 40 + y = h / 40 ∧ g ≤ 40 * k ∧ h ≤ 40 * (k + y) deriving Decidable
def dom (V) [Dag V] (y k : ℕ) : Finset (V × V) := {p | Dm y k (grp p.1) (grp p.2)}
omit [Side] in
theorem mem_dom {k} {p : V × V} : p ∈ dom V y k ↔ grp p.1 / 40 + y = grp p.2 / 40 ∧ grp p.1 ≤ 40 * k ∧ grp p.2 ≤ 40 * (k + y) := by
  rw [dom, mem_filter_univ, Dm]

omit [Side] in
theorem Av_congr {p q} {f g : V → ℝ} (h : ∀ w, p < q ∧ grp w = grp v ∨ q ≤ p ∧ grp w < grp v ∧ grp v ≤ grp w / 40 * 40 + 40 → f w = g w) :
    Av p q v f = Av p q v g := by
  unfold Av; split; exact h _ (by omega); /-> h✝ : ¬p < q  ⊢ (D v)⁻¹ • ∑ w, Q v w • f w = (D v)⁻¹ • ∑ w, Q v w • g w -/ rw [Q_congr fun w _ => h w (by omega)]

theorem repr (ha : a ≤ 76) {k} (G : V → V → ℝ) {v w} (h : (v, w) ∈ dom V y k) :
    G v w = ∑ s ∈ dom V y k, (G s.1 s.2 - Op a y G s.1 s.2) * Γ a y s v w := by
  induction hn : cur a y (v, w) using Nat.strong_induction_on generalizing v w with | h n ih =>
  --> n : ℕ
  --> ih : ∀ m < n, ∀ {v w : V}, (v, w) ∈ dom V y k → cur a y (v, w) = m → G v w = ∑ s ∈ dom V y k, (G s.1 s.2 - Op a y G s.1 s.2) * Γ a y s v w
  --> hn : cur a y (v, w) = n
  have e (p q) (v : V) (c : V × V → ℝ) (f : V × V → V → ℝ) :
      Av p q v (fun x => ∑ s ∈ dom V y k, c s * f s x) = ∑ s ∈ dom V y k, c s * Av p q v (f s) := by
    unfold Av; split; /-> h✝ : p < q  ⊢ (fun x => ∑ s ∈ dom V y k, c s * f s x) v = ∑ x ∈ dom V y k, c x * f x v -/ rfl
    --> h✝ : ¬p < q
    --> ⊢ (D v)⁻¹ • ∑ w, Q v w • (fun x => ∑ s ∈ dom V y k, c s * f s x) w = ∑ x ∈ dom V y k, c x * (D v)⁻¹ • ∑ w, Q v w • f x w
    simp only [smul_eq_mul, mul_sum]; rw [sum_comm]; congr! 2; /-> x✝¹ : V × V;  a✝¹ : x✝¹ ∈ dom V y k;  a✝ : x✝ ∈ univ  ⊢ (D v)⁻¹ * (Q v x✝ * (c x✝¹ * f x✝¹ x✝)) = c x✝¹ * ((D v)⁻¹ * (Q v x✝ * f x✝¹ x✝)) -/ ring
  have : Op a y G v w = Op a y (fun v w => ∑ s ∈ dom V y k, (G s.1 s.2 - Op a y G s.1 s.2) * Γ a y s v w) v w := by
    refine congrArg _ (Av_congr fun w' hw => Av_congr fun v' hv => ih _ ?_ ?_ rfl) <;> clear ih e <;>
      simp only [mem_dom, cur] at * <;> geo
  simp only [Γ_eq ha _ v w, mul_add, sum_add_distrib, mul_ite, mul_one, mul_zero, sum_ite_eq, h, if_true]
  --> ⊢ G v w = G v w - Op a y G v w + ∑ x ∈ dom V y k, (G x.1 x.2 - Op a y G x.1 x.2) * Op a y (Γ a y x) v w
  rw [this, Op.eq_1 a y _ v w]
  --> ⊢ G v w = (G v w - ↑(mm a y (pos a y (grp v)) (pos 38 0 (grp w))) * Av (pos 38 0 (grp w)) (pos a y (grp v)) w fun w' => Av (pos a y (grp v)) (pos 38 0 (grp w)) v fun x => ∑ s ∈ dom V y k, (G s.1 s.2 - Op a y G s.1 s.2) * Γ a y s x w') + …
  simp only [Op.eq_1 a y (Γ a y _), e, mul_left_comm _ (mm .. : ℝ), ← mul_sum]; /-> ⊢ G v w = (G v w - … * ∑ s ∈ dom V y k, (G s.1 s.2 - Op a y G s.1 s.2) * Av (pos 38 0 (grp w)) (pos a y (grp v)) w fun x => Av (pos a y (grp v)) (pos 38 0 (grp w)) v fun x_1 => Γ a y s x_1 x) + ↑(mm a y (pos a y (grp v)) (pos 38 0 (grp w))) * ∑ i ∈ dom V y k, (G i.1 i.2 - Op a y G i.1 i.2) * Av (pos 38 0 (grp w)) (pos a y (grp v)) w fun w' => Av (pos a y (grp v)) (pos 38 0 (grp w)) v fun x => Γ a y i x w' -/ ring

end Tr
end
end

section -- L.Err

/-! How rounding errors in the recursion affect the overlap computed by joining two halves. -/
open Problem Finset Function
noncomputable section
namespace Tr
open Dag Side
variable [Sd : Side] {V : Type} [Dag V] {a y k k' : ℕ} {ε Δ : V × V → ℝ} {ν B : V → ℝ} {G : V → V → ℝ}

def Near (a y k : ℕ) (ι ε : V × V → ℝ) (G : V → V → ℝ) : Prop := ∀ s ∈ dom V y k, |G s.1 s.2 - Op a y G s.1 s.2 - ι s| ≤ ε s
def noise (ν : V → ℝ) (v : V) : ℝ := ∑ u, ν u * nrm (M (XP {0} 0) v u)
def S2 (y k : ℕ) (ε : V × V → ℝ) (ν : V → ℝ) : ℝ := ∑ s ∈ dom V y k, ε s ^ 2 / (ν s.1 * ν s.2)
def Er (a y k : ℕ) (Δ : V × V → ℝ) (v w : V) : ℝ := ∑ s ∈ dom V y k, Δ s * Γ a y s v w

theorem Γ_sq {s} (hs : s ∈ dom V y k) (v w) : Γ a y s v w ^ 2 ≤ 3.2 * nrm (M (XP {0} 0) v s.1) * (3.2 * nrm (M (XP {0} 0) w s.2)) ∨ 76 < a := by
  rw [mem_dom] at hs
  --> hs : grp s.1 / 40 + y = grp s.2 / 40 ∧ grp s.1 ≤ 40 * k ∧ grp s.2 ≤ 40 * (k + y)
  refine (le_or_gt a 76).imp_left fun ha => (Ex_cs ..).trans (mul_le_mul (nrm_XM (by simp) ?_ _) (nrm_XM (by simp) ?_ _) (Ex_sq _)
    (mul_nonneg (by norm_num) (Ex_sq _))) <;> unfold cur <;> geo

theorem noise_nonneg (hν : ∀ v, 0 < ν v) (v) : 0 ≤ noise ν v := sum_nonneg fun u _ => mul_nonneg (hν u).le (Ex_sq _)
omit [Side] in
theorem S2_nonneg (hν : ∀ v, 0 < ν v) : 0 ≤ S2 y k ε ν := sum_nonneg fun s _ => by positivity [hν s.1, hν s.2]

theorem Er_sq (ha : a ≤ 76) (hν : ∀ v, 0 < ν v) (h : ∀ s ∈ dom V y k, |Δ s| ≤ ε s) (v w) :
    Er a y k Δ v w ^ 2 ≤ S2 y k ε ν * (3.2 ^ 2 * (noise ν v * noise ν w)) := by
  rw [noise, noise, sum_mul_sum, ← Fintype.sum_prod_type', mul_sum]
  --> ⊢ Er a y k Δ v w ^ 2 ≤ S2 y k ε ν * ∑ i, 3.2 ^ 2 * (ν i.1 * nrm (M (XP {0} 0) v i.1) * (ν i.2 * nrm (M (XP {0} 0) w i.2)))
  have p (v u) : 0 ≤ ν u * nrm (M (XP {0} 0) v u) := mul_nonneg (hν u).le (Ex_sq _)
  have p (s : V × V) := mul_nonneg (sq_nonneg (3.2 : ℝ)) (mul_nonneg (p v s.1) (p w s.2))
  --> p : ∀ (s : V × V), 0 ≤ 3.2 ^ 2 * (ν s.1 * nrm (M (XP {0} 0) v s.1) * (ν s.2 * nrm (M (XP {0} 0) w s.2)))
  refine le_trans ?_ (mul_le_mul_of_nonneg_left (sum_le_univ_sum_of_nonneg (s := dom V y k) p) (S2_nonneg hν))
  --> ⊢ Er a y k Δ v w ^ 2 ≤ S2 y k ε ν * ∑ x ∈ dom V y k, 3.2 ^ 2 * (ν x.1 * nrm (M (XP {0} 0) v x.1) * (ν x.2 * nrm (M (XP {0} 0) w x.2)))
  refine sum_sq_le_sum_mul_sum_of_sq_le_mul _ (fun s _ => by positivity [hν s.1, hν s.2]) (fun s _ => p s) fun s hs => ?_
  --> s : V × V;  hs : s ∈ dom V y k
  --> ⊢ (Δ s * Γ a y s v w) ^ 2 ≤ ε s ^ 2 / (ν s.1 * ν s.2) * (3.2 ^ 2 * (ν s.1 * nrm (M (XP {0} 0) v s.1) * (ν s.2 * nrm (M (XP {0} 0) w s.2))))
  have := hν s.1; have := hν s.2
  --> this✝ : 0 < ν s.1;  this : 0 < ν s.2
  grw [mul_pow, ← sq_abs (Δ s), h s hs, (Γ_sq hs v w).resolve_right ha.not_gt]
  --> ⊢ ε s ^ 2 * (3.2 * nrm (M (XP {0} 0) v s.1) * (3.2 * nrm (M (XP {0} 0) w s.2))) ≤ …
  apply le_of_eq; /-> ⊢ ε s ^ 2 * (3.2 * nrm (M (XP {0} 0) v s.1) * (3.2 * nrm (M (XP {0} 0) w s.2))) = ε s ^ 2 / (ν s.1 * ν s.2) * (3.2 ^ 2 * (ν s.1 * nrm (M (XP {0} 0) v s.1) * (ν s.2 * nrm (M (XP {0} 0) w s.2)))) -/ field_simp

theorem noise_le (hp : pins = {0}) (hν : ∀ v, 0 < ν v) (h : Near 38 0 121 (fun s => if s.1 = s.2 then ν s.1 else 0) ε G)
    (hS : S2 0 121 ε ν ≤ 0.0005) (v) : noise ν v ≤ 1.1 * G v v := by
  have m (v) : (v, v) ∈ dom V 0 121 := by simpa [mem_dom] using (grp_ok v).1
  have e (u) : M (XM 38 0 38 0 (cur 38 0 (u, u))) v u = M (XP {0} 0) v u :=
    M_congr fun w hw _ => hp ▸ if_pos (by simpa [cur, pos_lt])
  have p := noise_nonneg hν v
  --> p : 0 ≤ noise ν v
  have := Er_sq (a := 38) (by omega) hν h v v
  --> this : Er 38 0 121 (fun s => G s.1 s.2 - Op 38 0 G s.1 s.2 - (fun s => if s.1 = s.2 then ν s.1 else 0) s) v v ^ 2 ≤ S2 0 121 ε ν * (3.2 ^ 2 * (noise ν v * noise ν v))
  simp only [Er, sub_mul _ (ite ..), sum_sub_distrib, ← repr (a := 38) (by omega) G (m v)] at this
  --> this : (G v v - ∑ x ∈ dom V 0 121, (if x.1 = x.2 then ν x.1 else 0) * Γ 38 0 x v v) ^ 2 ≤ …
  rw [sum_subset (subset_univ _) fun s _ hs => by rw [if_neg (by grind), zero_mul], Fintype.sum_prod_type] at this
  --> this : (G v v - ∑ x, ∑ y, (if (x, y).1 = (x, y).2 then ν (x, y).1 else 0) * Γ 38 0 (x, y) v v) ^ 2 ≤ …
  simp only [ite_mul, zero_mul, sum_ite_eq, mem_univ, if_true, Γ, e, ← nrm.eq_1, ← noise.eq_1] at this
  --> this : (G v v - noise ν v) ^ 2 ≤ S2 0 121 ε ν * (3.2 ^ 2 * (noise ν v * noise ν v))
  grw [hS] at this
  --> this : (G v v - noise ν v) ^ 2 ≤ 5e-4 * (3.2 ^ 2 * (noise ν v * noise ν v))
  have := abs_le_of_sq_le_sq' (a := G v v - noise ν v) (b := 0.09 * noise ν v) (by norm_num at this; nlinarith) (by positivity)
  --> this : -(9e-2 * noise ν v) ≤ G v v - noise ν v ∧ G v v - noise ν v ≤ 9e-2 * noise ν v
  linarith [this.1]

def Jn (y k : ℕ) (G G' : V → V → ℝ) : ℝ :=
  ∑ v ∈ lev V (40 * k), ∑ w ∈ lev V (40 * (k + y)), D v * D w * (G v w * G' (mir w) (mir v))

omit [Side] in
theorem Jn_comm (h : k + k' + y = 121) (G G' : V → V → ℝ) : Jn y k G G' = Jn y k' G' G := by
  have e (i j) (h : i + j = 121) (f : V → ℝ) : ∑ v ∈ lev V (40 * i), f v = ∑ v ∈ lev V (40 * j), f (mir v) := by
    refine sum_nbij' mir mir ?_ ?_ ?_ ?_ ?_ <;> intro v <;> have := grp_mir v <;> simp [mir_mir] <;> omega
  rw [Jn, e k (k' + y) (by omega), sum_comm, e _ k' (by omega), Jn]
  --> ⊢ ∑ v ∈ lev V (40 * k'), ∑ x ∈ lev V (40 * (k' + y)), D (mir x) * D (mir v) * (G (mir x) (mir v) * G' (mir (mir v)) (mir (mir x))) = ∑ v ∈ lev V (40 * k'), ∑ w ∈ lev V (40 * (k' + y)), D v * D w * (G' v w * G (mir w) (mir v))
  congr! 2; simp only [mir_mir, D_mir]; /-> x✝¹ : V;  a✝¹ : x✝¹ ∈ lev V (40 * k');  x✝ : V;  a✝ : x✝ ∈ lev V (40 * (k' + y))  ⊢ D x✝ * D x✝¹ * (G (mir x✝) (mir x✝¹) * G' x✝¹ x✝) = D x✝¹ * D x✝ * (G' x✝¹ x✝ * G (mir x✝) (mir x✝¹)) -/ ring

theorem M_high {X : ℕ → R} {v u : V} (h : grp u < grp v) (hX : X (grp v) = 1) : M X v u = (D v)⁻¹ • K X v u := by
  rw [M, if_neg (by grind), hX]; /-> ⊢ 0 + (D v)⁻¹ • (1 * K X v u) = (D v)⁻¹ • K X v u -/ simp

theorem Γ_cut (ha : a ≤ 76) {s} (hs : s ∈ dom V y k) {v w} (hk : k < k') (hv : grp v = 40 * k') (hw : grp w = 40 * (k' + y)) :
    D v * D w * Γ a y s v w = Ex (K (XM a y a y (cur a y s)) v s.1 * K (XM a y 38 0 (cur a y s)) w s.2) := by
  rw [mem_dom] at hs
  --> hs : grp s.1 / 40 + y = grp s.2 / 40 ∧ grp s.1 ≤ 40 * k ∧ grp s.2 ≤ 40 * (k + y)
  rw [Γ, M_high (by omega), M_high (by omega)]
  --> ⊢ D v * D w * Ex ((D v)⁻¹ • K (XM a y a y (cur a y s)) v s.1 * (D w)⁻¹ • K (XM a y 38 0 (cur a y s)) w s.2) = …
  · simp; /-> ⊢ D v * D w * ((D w)⁻¹ * ((D v)⁻¹ * …)) = Ex (K (XM a y a y (cur a y s)) v s.1 * K (XM a y 38 0 (cur a y s)) w s.2) -/ field_simp [(D_pos v).ne', (D_pos w).ne']
  --> ⊢ XM a y 38 0 (cur a y s) (grp w) = 1
  all_goals rw [XM, if_pos (by unfold cur; geo)]; simp only [hv, hw, XP_cut]

theorem Γ_st (ha : a ≤ 76) (hy : y ≤ 40) {v w : V} (hk : 0 < k) (hv : grp v = 40 * k) (hw : grp w = 40 * (k + y)) :
    D v * D w * Γ a y (st 0, st y) v w = Ex (K (XP pins (off a y)) v (st 0) * K (XP pins 0) w (st y)) := by
  have h0 := grp_st (V := V) (Nat.zero_le _); have h1 := grp_st (V := V) hy
  --> h0 : grp (st 0) = 40 * 0;  h1 : grp (st y) = 40 * y
  rw [Γ_cut ha (by simp [mem_dom, h0, h1]) hk hv hw]
  --> ⊢ Ex (K (XM a y a y (cur a y (st 0, st y))) v (st 0, st y).1 * K (XM a y 38 0 (cur a y (st 0, st y))) w (st 0, st y).2) = …
  congr 2 <;> exact K_congr fun _ _ _ => if_pos (by unfold cur; geo)

theorem Jn_Γ (ha : a ≤ 76) (hy : y ≤ 40) (hk : k + y < 121) {s} (hs : s ∈ dom V y k) (S : PLift Side)
    (hS : ∀ s : Site, (s.2 + 60 < k + y → (s ∈ S.1.1 ↔ s ∈ pins)) ∧ (s.2 + k < 61 → (off a y - s ∈ S.1.1 ↔ s ∈ pins))) :
    Jn y k (Γ a y s) (Γ a y (st 0, st y)) = D (mir (st y : V)) * D (mir (st 0 : V)) * Γ (Sd := S.1) a y s (mir (st y)) (mir (st 0)) := by
  have h0 := grp_mir (st 0 : V); have h1 := grp_mir (st y : V); have h2 := mem_dom.1 hs
  --> h0 : grp (mir (st 0)) + grp (st 0) = 4840;  h1 : grp (mir (st y)) + grp (st y) = 4840
  --> h2 : grp s.1 / 40 + y = grp s.2 / 40 ∧ grp s.1 ≤ 40 * k ∧ grp s.2 ≤ 40 * (k + y)
  rw [grp_st (by omega)] at h0 h1
  --> h0 : grp (mir (st 0)) + 40 * 0 = 4840;  h1 : grp (mir (st y)) + 40 * y = 4840
  rw [Γ_cut (Sd := S.1) ha hs (k' := 121 - y), K_cut h2.2.1, K_cut h2.2.2, sum_mul_sum] <;> try omega
  --> ⊢ … = Ex (∑ i ∈ lev V (40 * k), ∑ j ∈ lev V (40 * (k + y)), K (XM a y a y (cur a y s)) (mir (st y)) i * M (XM a y a y (cur a y s)) i s.1 * (K (XM a y 38 0 (cur a y s)) (mir (st 0)) j * M (XM a y 38 0 (cur a y s)) j s.2))
  simp only [map_sum]
  --> ⊢ … = ∑ x ∈ lev V (40 * k), ∑ x_1 ∈ lev V (40 * (k + y)), Ex (K (XM a y a y (cur a y s)) (mir (st y)) x * M (XM a y a y (cur a y s)) x s.1 * (K (XM a y 38 0 (cur a y s)) (mir (st 0)) x_1 * M (XM a y 38 0 (cur a y s)) x_1 s.2))
  refine sum_congr rfl fun v hv => sum_congr rfl fun w hw => ?_
  --> v : V;  hv : v ∈ lev V (40 * k);  w : V;  hw : w ∈ lev V (40 * (k + y))
  --> ⊢ D v * D w * (Γ a y s v w * Γ a y (st 0, st y) (mir w) (mir v)) = Ex (K (XM a y a y (cur a y s)) (mir (st y)) v * M (XM a y a y (cur a y s)) v s.1 * (K (XM a y 38 0 (cur a y s)) (mir (st 0)) w * M (XM a y 38 0 (cur a y s)) w s.2))
  rw [mem_lev] at hv hw
  --> hv : grp v = 40 * k;  hw : grp w = 40 * (k + y)
  have h3 := grp_mir v; have h4 := grp_mir w
  --> h3 : grp (mir v) + grp v = 4840;  h4 : grp (mir w) + grp w = 4840
  have e (x : Site) (v u : V) (h : grp (mir v) + 40 * x.2 + 40 * k = 4840) : ren (off a y - ·) (K (XP pins x) (mir v) u) = K (XP S.1.1 (off a y - x)) (mir u) v := by
    rw [K_map, ← K_mir (X' := fun g => XP S.1.1 (off a y - x) (4840 - g)) (fun _ _ _ => congrArg _ (by omega)) (mir u), mir_mir]
    --> ⊢ K (fun g => (ren fun x => off a y - x) (XP pins x g)) (mir v) u = K (fun g => XP pins (off a y - x) (4840 - g)) (mir v) u
    exact K_congr fun w _ l => XP_mir _ _ (Nat.add_sub_cancel' (grp_ok w).1) ((hS _).2 (by simp [loc]; /-> hw : grp w✝ = 40 * (k + y);  h4 : grp (mir w✝) + grp w✝ = 4840;  x✝ : grp u < grp w;  l : grp w < grp (mir v)  ⊢ x.2 + (↑(grp w) / 40 - 60) + ↑k < 61 -/ omega))
  have e' (a' y' t) (v u : V) (h : grp v + 40 * y' = 40 * (k + y)) : M (XM a y a' y' t) v u = M (@XM S.1 a y a' y' t) v u :=
    M_congr fun w _ l => if_congr .rfl (ite_congr rfl (fun _ => rfl) fun _ => if_congr ((hS _).1 (by simp [off, loc]; omega)).symm rfl rfl) rfl
  have m (a' y' t) (v u : V) (h : grp v + 40 * y' = 40 * (k + y)) : M (@XM S.1 a y a' y' t) v u ∈ Dep (·.2 + 60 < k + y) :=
    M_mem fun g _ => by unfold XM; split; /-> hv : grp v✝ = 40 * k;  h3 : grp (mir v✝) + grp v✝ = 4840;  a' y' t : ℕ;  u : V;  h : grp v + 40 * y' = 40 * (k + y);  g : ℕ;  x✝ : g ≤ grp v;  h✝ : t < pos a' y' g  ⊢ XP pins (off a' y') g ∈ Dep fun x => x.2 + 60 < ↑k + ↑y -/ exacts [XP_mem fun _ _ => by simp [off, loc]; omega, zero_mem _]
  have m' (x : Site) (v u : V) (h : grp v + 40 * x.2 = 40 * (k + y)) : K (XP S.1.1 x) u v ∈ Dep (k + y ≤ ·.2 + 60) :=
    K_mem fun _ _ _ => XP_mem fun _ _ => by simp [loc]; /-> hv : grp v✝ = 40 * k;  h3 : grp (mir v✝) + grp v✝ = 4840;  x : Site;  u : V;  h : ↑(grp v) + 40 * x.2 = 40 * (↑k + ↑y);  x✝³ : grp v < grp x✝⁴;  x✝² : grp x✝⁴ < grp u;  x✝¹ : grp x✝⁴ % 40 ≠ 0;  x✝ : x + loc (grp x✝⁴) ∉ pins  ⊢ ↑k + ↑y ≤ x.2 + (↑(grp x✝⁴) / 40 - 60) + 60 -/ omega
  rw [mul_left_comm, ← D_mir v, ← D_mir w, mul_comm (D _), Γ_st ha hy (k := 121 - y - k) (by omega) (by omega) (by omega),
    ← Ex_ren (sub_right_injective (b := off a y)), map_mul, e _ w _ (by simp [off]; omega), e _ v _ (by simp; omega), sub_self, sub_zero, Γ,
    e' _ _ _ v _ (by omega), e' _ _ _ w _ (by omega),
    ← Ex_mul (mul_mem (m _ _ _ _ _ (by omega)) (m _ _ _ _ _ (by omega))) (mul_mem (m' _ _ _ (by simp [hw])) (m' _ _ _ (by simp [off]; omega))) (by simp)]
  --> ⊢ Ex (M (XM a y a y (cur a y s)) v s.1 * M (XM a y 38 0 (cur a y s)) w s.2 * (K (XP pins 0) (mir (st 0)) w * K (XP pins (off a y)) (mir (st y)) v)) = …
  clear e e' m m' hS
  rw [K_congr (X := @XM S.1 a y a y _) (X' := XP S.1.1 (off a y)), K_congr (X := @XM S.1 a y 38 0 _) (X' := XP S.1.1 0)]
  --> ⊢ … = Ex (K (XP pins (off a y)) (mir (st y)) v * M (XM a y a y (cur a y s)) v s.1 * (K (XP pins 0) (mir (st 0)) w * M (XM a y 38 0 (cur a y s)) w s.2))
  · congr 1; /-> ⊢ M (XM a y a y (cur a y s)) v s.1 * M (XM a y 38 0 (cur a y s)) w s.2 * (K (XP pins 0) (mir (st 0)) w * K (XP pins (off a y)) (mir (st y)) v) = K (XP pins (off a y)) (mir (st y)) v * M (XM a y a y (cur a y s)) v s.1 * (K (XP pins 0) (mir (st 0)) w * M (XM a y 38 0 (cur a y s)) w s.2) -/ ring
  --> ⊢ ∀ (w_1 : V), grp w < grp w_1 → grp w_1 < grp (mir (st 0)) → XM a y 38 0 (cur a y s) (grp w_1) = XP pins 0 (grp w_1)
  all_goals exact fun _ _ _ => if_pos (by unfold cur; geo)

omit [Side] in
theorem Jn_sum (S : Finset (V × V)) (f : V × V → V → V → ℝ) : Jn y k (fun v w => ∑ s ∈ S, Δ s * f s v w) G = ∑ s ∈ S, Δ s * Jn y k (f s) G := by
  simp only [Jn, sum_mul, mul_sum, sum_comm (t := S)]; congr! 3; /-> x✝² : V × V;  a✝² : x✝² ∈ S;  x✝¹ : V;  a✝¹ : x✝¹ ∈ lev V (40 * k);  x✝ : V;  a✝ : x✝ ∈ lev V (40 * (k + y))  ⊢ D x✝¹ * D x✝ * (Δ x✝² * f x✝² x✝¹ x✝ * G (mir x✝) (mir x✝¹)) = Δ x✝² * (D x✝¹ * D x✝ * (f x✝² x✝¹ x✝ * G (mir x✝) (mir x✝¹))) -/ ring

def rn (B : V → ℝ) (v : V) : ℝ := D v * √(B (mir v) / if grp v % 40 = 0 then 1 else 3)

theorem rn_ge (hB : ∀ v, nrm (M (XP {0} 0) v (st 0)) ≤ B v) (hy : y ≤ 40) (u) :
    D (mir (st y : V)) ^ 2 * nrm (M (XP {0} 0) (mir (st y)) u) ≤ rn B u ^ 2 ∨ 4840 ≤ grp u + 40 * y := by
  refine (lt_or_ge _ _).imp_left fun h => ?_
  --> h : grp u + 40 * y < 4840  ⊢ D (mir (st y)) ^ 2 * nrm (M (XP {0} 0) (mir (st y)) u) ≤ rn B u ^ 2
  have h1 := grp_mir (st y : V); have h2 := grp_mir u; have h3 := grp_ne (mir u); have h0 := grp_st (V := V) (Nat.zero_le _)
  --> h1 : grp (mir (st y)) + grp (st y) = 4840;  h2 : grp (mir u) + grp u = 4840;  h3 : grp (mir u) ≠ 2420
  --> h0 : grp (st 0) = 40 * 0
  rw [grp_st hy] at h1
  --> h1 : grp (mir (st y)) + 40 * y = 4840
  have hb := hB (mir u); have := (Ex_sq _).trans hb; have := D_pos u
  --> hb : nrm (M (XP {0} 0) (mir u) (st 0)) ≤ B (mir u);  this✝ : 0 ≤ B (mir u);  this : 0 < D u
  have e : nrm (M (XP {0} 0) (mir u) (st 0)) = (if grp u % 40 = 0 then 1 else 3) * nrm (K (XP {0} 0) (mir u) (st 0)) / D u ^ 2 := by
    rw [M, if_neg (by grind), zero_add, nrm_smul, D_mir, inv_pow, inv_mul_eq_div, XP]
    --> ⊢ nrm ((if grp (mir u) % 40 = 0 then 1 else val {0} (0 + loc (grp (mir u)))) * K (XP {0} 0) (mir u) (st 0)) / D u ^ 2 = …
    simp only [show grp u % 40 = 0 ↔ grp (mir u) % 40 = 0 by omega]
    --> ⊢ … = (if grp (mir u) % 40 = 0 then 1 else 3) * nrm (K (XP {0} 0) (mir u) (st 0)) / D u ^ 2
    split; /-> h✝ : grp (mir u) % 40 = 0  ⊢ nrm (1 * K (XP {0} 0) (mir u) (st 0)) / D u ^ 2 = 1 * nrm (K (XP {0} 0) (mir u) (st 0)) / D u ^ 2 -/ simp
    --> h✝ : ¬grp (mir u) % 40 = 0
    --> ⊢ nrm (val {0} (0 + loc (grp (mir u))) * K (XP {0} 0) (mir u) (st 0)) / D u ^ 2 = 3 * nrm (K (XP {0} 0) (mir u) (st 0)) / D u ^ 2
    rw [val, if_neg (by rw [mem_singleton]; geo), ← zero_add (xi _ * _), nrm_xi (zero_mem _) (K_mem fun _ _ _ => XP_mem fun _ _ => by geo)]
    --> ⊢ (nrm 0 + 3 * nrm (K (XP {0} 0) (mir u) (st 0))) / D u ^ 2 = 3 * nrm (K (XP {0} 0) (mir u) (st 0)) / D u ^ 2
    simp [nrm]
  rw [← nrm_smul, M_high (by omega) (if_pos (by omega)), smul_inv_smul₀ (D_pos _).ne',
    ← K_mir (X := XP {0} 0) (X' := fun g => ren (0 - ·) (XP {0} 0 g)) fun _ _ h => XP_mir 0 0 h (by simp), ← K_map, nrm, ← map_mul, Ex_ren sub_right_injective,
    mir_mir, K_st (XP_cut {0} 0) hy (by omega), ← nrm, rn, mul_pow, Real.sq_sqrt (by positivity)]
  --> ⊢ nrm (K (XP {0} 0) (mir u) (st 0)) ≤ D u ^ 2 * (B (mir u) / if grp u % 40 = 0 then 1 else 3)
  grw [← hb, e]; apply le_of_eq; /-> ⊢ nrm (K (XP {0} 0) (mir u) (st 0)) = D u ^ 2 * ((if grp u % 40 = 0 then 1 else 3) * nrm (K (XP {0} 0) (mir u) (st 0)) / D u ^ 2 / if grp u % 40 = 0 then 1 else 3) -/ field_simp

def lam (B : V → ℝ) (k : ℕ) : ℝ := ∑ v ∈ lev V (40 * k), D v * (√(B v) * √(B (mir v)))
/-- The overlap of the trial function with its shift by `o`, with the sites `S` pinned. -/
def Ov (V) [Dag V] (S : Finset Site) (o : Site) : ℝ := Ex (F V (XP S o) * F V (XP S 0))

theorem overlap (ha : a ≤ 76) (hy : y ≤ 40) (hk : k + y < 121) (hk' : 121 ≤ 2 * k + y) {c : ℝ} (hc : 0 ≤ c)
    (h : Near a y k (fun s => if s = (st 0, st y) then c else 0) ε G) (hν : ∀ v, 0 < ν v) {B' : V → ℝ}
    (hB : ∀ v, nrm (M (XP {0} 0) v (st 0)) ≤ B v) (hB' : ∀ v, noise ν v ≤ B' v)
    (hS : ∀ s ∈ pins, 61 ≤ s.2 + k ∧ s.2 + 60 < k + y ∨ off a y - s ∈ pins) :
    |Jn y k G G - c ^ 2 * Ov V pins (off a y)| ≤ 2 * c * 3.2 * (∑ s ∈ dom V y k, ε s * (rn B s.1 * rn B s.2))
      + 3.2 ^ 2 * S2 y k ε ν * lam B' k * lam B' (k + y) := by
  obtain ⟨k', e⟩ : ∃ k', k + k' + y = 121 := ⟨121 - k - y, by omega⟩
  have h0 := grp_st (V := V) (Nat.zero_le _); have h1 := grp_st (V := V) hy
  --> h0 : grp (st 0) = 40 * 0;  h1 : grp (st y) = 40 * y
  have h2 := grp_mir (st 0 : V); have h3 := grp_mir (st y : V)
  --> h2 : grp (mir (st 0)) + grp (st 0) = 4840;  h3 : grp (mir (st y)) + grp (st y) = 4840
  have m (k) : (st 0, st y) ∈ dom V y k := by simp [mem_dom, h0, h1]
  obtain ⟨Δ, hΔ, hG⟩ : ∃ Δ : V × V → ℝ, (∀ s ∈ dom V y k, |Δ s| ≤ ε s) ∧
      ∀ j v w, (v, w) ∈ dom V y j → G v w = c * Γ a y (st 0, st y) v w + Er a y j Δ v w :=
    ⟨_, h, fun j v w hj => by simp [Er, sub_mul _ (ite ..), ← repr ha G hj, m]⟩
  have sub {j} (hj : j ≤ k) : dom V y j ⊆ dom V y k := fun s => by simp only [mem_dom]; /-> j : ℕ;  hj : j ≤ k;  s : V × V  ⊢ grp s.1 / 40 + y = grp s.2 / 40 ∧ grp s.1 ≤ 40 * j ∧ grp s.2 ≤ 40 * (j + y) → grp s.1 / 40 + y = grp s.2 / 40 ∧ grp s.1 ≤ 40 * k ∧ grp s.2 ≤ 40 * (k + y) -/ omega
  have p (v) : 0 ≤ rn B v := mul_nonneg (D_pos v).le (Real.sqrt_nonneg _)
  replace hS (s : Site) (h : s.2 + k < 61) : off a y - s ∈ pins ↔ s ∈ pins :=
    ⟨fun m => sub_sub_cancel (off a y) s ▸ (hS _ m).resolve_left (by simp [off]; omega), fun m => (hS _ m).resolve_left (by omega)⟩
  have J := fun s h => Jn_Γ (V := V) (s := s) ha hy hk h ⟨Sd⟩ fun s => ⟨fun _ => .rfl, hS s⟩
  --> J : ∀ s ∈ dom V y k, Jn y k (Γ a y s) (Γ a y (st 0, st y)) = D (mir (st y)) * D (mir (st 0)) * Γ a y s (mir (st y)) (mir (st 0))
  have J' := fun s h => Jn_Γ (V := V) (s := s) (k := k') ha hy (by omega) h ⟨⟨pins.map (Equiv.subLeft (off a y)).toEmbedding, (card_map _).trans_le card_le⟩⟩ fun s =>
    ⟨fun _ => by rw [← hS s (by omega), ← neg_add_eq_sub]; exact mem_map_equiv, fun _ => mem_map' (Equiv.subLeft (off a y)).toEmbedding⟩
  --> J' : ∀ s ∈ dom V y k', Jn y k' (Γ a y s) (Γ a y (st 0, st y)) = D (mir (st y)) * D (mir (st 0)) * Γ a y s (mir (st y)) (mir (st 0))
  have t1 {j} (hj : j ≤ k) {S : PLift Side} (J : ∀ s ∈ dom V y j, Jn y j (Γ a y s) (Γ a y (st 0, st y))
      = D (mir (st y : V)) * D (mir (st 0 : V)) * Γ (Sd := S.1) a y s (mir (st y)) (mir (st 0))) : |Jn y j (Er a y j Δ) (Γ a y (st 0, st y))| ≤ 3.2 * ∑ s ∈ dom V y k, ε s * (rn B s.1 * rn B s.2) := by
    unfold Er
    --> ⊢ |Jn y j (fun v w => ∑ s ∈ dom V y j, Δ s * Γ a y s v w) (Γ a y (st 0, st y))| ≤ …
    grw [Jn_sum, abs_sum_le_sum_abs, ← sum_le_sum_of_subset_of_nonneg (sub hj) fun s hs _ =>
      mul_nonneg ((abs_nonneg _).trans (hΔ s hs)) (mul_nonneg (p _) (p _)), mul_sum]
    --> ⊢ ∑ i ∈ dom V y j, |Δ i * Jn y j (Γ a y i) (Γ a y (st 0, st y))| ≤ ∑ i ∈ dom V y j, 3.2 * (ε i * (rn B i.1 * rn B i.2))
    refine sum_le_sum fun s hs => ?_
    --> s : V × V;  hs : s ∈ dom V y j
    --> ⊢ |Δ s * Jn y j (Γ a y s) (Γ a y (st 0, st y))| ≤ 3.2 * (ε s * (rn B s.1 * rn B s.2))
    rw [abs_mul, mul_left_comm, J s hs]
    --> ⊢ |Δ s| * |D (mir (st y)) * D (mir (st 0)) * Γ a y s (mir (st y)) (mir (st 0))| ≤ ε s * (3.2 * (rn B s.1 * rn B s.2))
    have q : 0 ≤ 3.2 * (rn B s.1 * rn B s.2) := by positivity [p s.1, p s.2]
    refine mul_le_mul_of_nonneg (hΔ s (sub hj hs)) (abs_le_of_sq_le_sq ?_ q) (abs_nonneg _) q
    --> ⊢ (D (mir (st y)) * D (mir (st 0)) * Γ a y s (mir (st y)) (mir (st 0))) ^ 2 ≤ (3.2 * (rn B s.1 * rn B s.2)) ^ 2
    have := mem_dom.1 hs
    --> this : grp s.1 / 40 + y = grp s.2 / 40 ∧ grp s.1 ≤ 40 * j ∧ grp s.2 ≤ 40 * (j + y)
    have : 0 ≤ nrm (M (XP {0} 0) (mir (st y)) s.1) := Ex_sq _
    simp only [mul_pow]
    --> ⊢ D (mir (st y)) ^ 2 * D (mir (st 0)) ^ 2 * Γ a y s (mir (st y)) (mir (st 0)) ^ 2 ≤ 3.2 ^ 2 * (rn B s.1 ^ 2 * rn B s.2 ^ 2)
    grw [(Γ_sq (Sd := S.1) hs _ _).resolve_right ha.not_gt, ← (rn_ge hB hy s.1).resolve_right (by omega), ← (rn_ge hB (Nat.zero_le _) s.2).resolve_right (by omega)]
    --> ⊢ … * (3.2 * nrm (M (XP {0} 0) (mir (st y)) s.1) * (3.2 * nrm (M (XP {0} 0) (mir (st 0)) s.2))) ≤ 3.2 ^ 2 * (D (mir (st y)) ^ 2 * nrm (M (XP {0} 0) (mir (st y)) s.1) * (D (mir (st 0)) ^ 2 * nrm (M (XP {0} 0) (mir (st 0)) s.2)))
    linarith
  have := S2_nonneg (y := y) (k := k) (ε := ε) hν
  --> this : 0 ≤ S2 y k ε ν
  have t2 {j} (hj : j ≤ k) (v w) : |Er a y j Δ v w| ≤ √(S2 y k ε ν) * (3.2 * (√(B' v) * √(B' w))) := by
    have n := noise_nonneg hν
    --> n : ∀ (v : V), 0 ≤ noise ν v
    grw [← hB', ← hB']
    --> ⊢ |Er a y j Δ v w| ≤ √(S2 y k ε ν) * (3.2 * (√(noise ν v) * √(noise ν w)))
    refine abs_le_of_sq_le_sq ((Er_sq ha hν (fun s hs => hΔ s (sub hj hs)) v w).trans ?_) (by positivity)
    --> ⊢ S2 y j ε ν * (3.2 ^ 2 * (noise ν v * noise ν w)) ≤ (√(S2 y k ε ν) * (3.2 * (√(noise ν v) * √(noise ν w)))) ^ 2
    simp only [mul_pow, Real.sq_sqrt, n, this]
    --> ⊢ S2 y j ε ν * (3.2 ^ 2 * (noise ν v * noise ν w)) ≤ S2 y k ε ν * (3.2 ^ 2 * (noise ν v * noise ν w))
    exact mul_le_mul_of_nonneg_right (sum_le_sum_of_subset_of_nonneg (sub hj) fun s _ _ => by positivity [hν s.1, hν s.2]) (by positivity [n v, n w])
  have t3 : |Jn y k (Er a y k Δ) (Er a y k' Δ)| ≤ 3.2 ^ 2 * √(S2 y k ε ν) ^ 2 * (lam B' k * lam B' (k + y)) := by
    grw [Jn, lam, lam, sum_mul_sum, ← sum_product', ← sum_product', mul_sum, abs_sum_le_sum_abs]
    --> ⊢ ∑ i ∈ lev V (40 * k) ×ˢ lev V (40 * (k + y)), |D i.1 * D i.2 * (Er a y k Δ i.1 i.2 * Er a y k' Δ (mir i.2) (mir i.1))| ≤ ∑ i ∈ lev V (40 * k) ×ˢ lev V (40 * (k + y)), 3.2 ^ 2 * √(S2 y k ε ν) ^ 2 * (D i.1 * (√(B' i.1) * √(B' (mir i.1))) * (D i.2 * (√(B' i.2) * √(B' (mir i.2)))))
    refine sum_le_sum fun s _ => ?_
    --> s : V × V;  x✝ : s ∈ lev V (40 * k) ×ˢ lev V (40 * (k + y))
    --> ⊢ |D s.1 * D s.2 * (Er a y k Δ s.1 s.2 * Er a y k' Δ (mir s.2) (mir s.1))| ≤ 3.2 ^ 2 * √(S2 y k ε ν) ^ 2 * (D s.1 * (√(B' s.1) * √(B' (mir s.1))) * (D s.2 * (√(B' s.2) * √(B' (mir s.2)))))
    have := D_pos s.1; have := D_pos s.2
    --> this✝ : 0 < D s.1;  this : 0 < D s.2
    simp only [abs_mul, abs_of_pos (D_pos _)]
    --> ⊢ D s.1 * D s.2 * (|Er a y k Δ s.1 s.2| * |Er a y k' Δ (mir s.2) (mir s.1)|) ≤ …
    grw [t2 le_rfl, t2 (by omega)]; /-> ⊢ D s.1 * D s.2 * (√(S2 y k ε ν) * (3.2 * (√(B' s.1) * √(B' s.2))) * (√(S2 y k ε ν) * (3.2 * (√(B' (mir s.2)) * √(B' (mir s.1)))))) ≤ … -/ linarith
  have t0 := J _ (m k)
  --> t0 : Jn y k (Γ a y (st 0, st y)) (Γ a y (st 0, st y)) = D (mir (st y)) * D (mir (st 0)) * Γ a y (st 0, st y) (mir (st y)) (mir (st 0))
  rw [Γ_st ha hy (k := 121 - y) (by omega) (by omega) (by omega), K_F (XP_cut _ _) hy (by omega), K_F (XP_cut _ _) (by omega) hy, ← Ov] at t0
  --> t0 : Jn y k (Γ a y (st 0, st y)) (Γ a y (st 0, st y)) = Ov V pins (off a y)
  have ex : Jn y k G G = c ^ 2 * Ov V pins (off a y) + (c * (Jn y k (Er a y k Δ) (Γ a y (st 0, st y)) + Jn y k' (Er a y k' Δ) (Γ a y (st 0, st y)))
      + Jn y k (Er a y k Δ) (Er a y k' Δ)) := by
    rw [← t0, ← Jn_comm e]
    --> ⊢ Jn y k G G = c ^ 2 * Jn y k (Γ a y (st 0, st y)) (Γ a y (st 0, st y)) + (c * (… + Jn y k (Γ a y (st 0, st y)) (Er a y k' Δ)) + Jn y k (Er a y k Δ) (Er a y k' Δ))
    simp only [Jn, mul_sum, ← sum_add_distrib]
    refine sum_congr rfl fun v hv => sum_congr rfl fun w hw => ?_
    --> v : V;  hv : v ∈ lev V (40 * k);  w : V;  hw : w ∈ lev V (40 * (k + y))
    --> ⊢ D v * D w * (G v w * G (mir w) (mir v)) = c ^ 2 * (D v * D w * (Γ a y (st 0, st y) v w * Γ a y (st 0, st y) (mir w) (mir v))) + (c * (D v * D w * (Er a y k Δ v w * Γ a y (st 0, st y) (mir w) (mir v)) + D v * D w * (Γ a y (st 0, st y) v w * Er a y k' Δ (mir w) (mir v))) + D v * D w * (Er a y k Δ v w * Er a y k' Δ (mir w) (mir v)))
    rw [mem_lev] at hv hw
    --> hv : grp v = 40 * k;  hw : grp w = 40 * (k + y)
    have := grp_mir v; have := grp_mir w
    --> this✝ : grp (mir v) + grp v = 4840;  this : grp (mir w) + grp w = 4840
    rw [hG k v, hG k']; /-> ⊢ D v * D w * ((c * Γ a y (st 0, st y) v w + Er a y k Δ v w) * (c * Γ a y (st 0, st y) (mir w) (mir v) + Er a y k' Δ (mir w) (mir v))) = … -/ ring
    --> ⊢ (mir w, mir v) ∈ dom V y k'
    all_goals simp only [mem_dom]; omega
  grw [ex, add_sub_cancel_left, abs_add_le, abs_mul, abs_add_le, t1 le_rfl J, t1 (by omega) J', t3, Real.sq_sqrt this, abs_of_nonneg hc]
  --> ⊢ c * (3.2 * … + 3.2 * ∑ s ∈ dom V y k, ε s * (rn B s.1 * rn B s.2)) + 3.2 ^ 2 * S2 y k ε ν * (lam B' k * lam B' (k + y)) ≤ 2 * c * 3.2 * ∑ s ∈ dom V y k, ε s * (rn B s.1 * rn B s.2) + …
  linarith

end Tr
end
end

section -- L.Inst


/-! The checked tables describe a `Dag`. -/
open Finset Numerics
noncomputable section
namespace Tr
open Dag

@[ext] structure Node where
  (g r : ℕ)
  hg : g < 4841
  hr : r < SZ g

def Node.equiv : (g : Fin 4841) × Fin (SZ g) ≃ Node where
  toFun x := ⟨x.1, x.2, x.1.2, x.2.2⟩
  invFun v := ⟨⟨v.g, v.hg⟩, v.r, v.hr⟩

instance : Fintype Node := Classical.choice ⟨.ofEquiv _ Node.equiv⟩

theorem sum_node {_ : Fintype Node} (f : ℕ → ℕ → ℝ) : ∑ v : Node, f v.g v.r = ∑ g ∈ range 4841, ∑ r ∈ range (SZ g), f g r := by
  rw [← Node.equiv.sum_comp, Fintype.sum_sigma]; /-> ⊢ ∑ x, ∑ y, f (Node.equiv ⟨x, y⟩).g (Node.equiv ⟨x, y⟩).r = ∑ g ∈ range 4841, ∑ r ∈ range (SZ g), f g r -/ simp only [sum_range, Node.equiv, Equiv.coe_fn_mk]

theorem sum_part {N} (k n) {f : ℕ → ℝ} (h : k + n ≤ N) (hf : ∀ g, ¬(k ≤ g ∧ g < k + n) → f g = 0) :
    ∑ g ∈ range N, f g = ∑ d ∈ range n, f (k + d) := by
  rw [← sum_subset (s₁ := Ico k (k + n)) (by grind) fun g _ h => hf g (by rwa [← mem_Ico]), sum_Ico_eq_sum_range, Nat.add_sub_cancel_left]

def qn (g r h i : ℕ) : ℝ := if h / 40 = (g - 1) / 40 then cq g r (h % 40) i - cQ else 0

/-- Adds to the value at a node that at its copy, if the copy comes before group `n`. -/
def Lf (n : ℕ) (f : ℕ → ℕ → ℝ) (h i : ℕ) : ℝ := f h i + if h / 20 = 120 ∧ 2420 < n then f 2420 (oo h i) else 0

theorem NZ_eq {g} (h : g ≠ 2420) : NZ g = SZ g := by rw [NZ, if_neg h]

variable [H : Fact Facts] {d : ℕ}

theorem Node.ne (v : Node) : v.g ≠ 2420 := fun h => by have := v.hr; rw [h, H.out.2.2.2.1.2.1] at this; /-> this : v.r < 0  ⊢ False -/ omega
theorem Node.nd (v : Node) : Nd v.g v.r := ⟨v.hg, NZ_eq v.ne ▸ v.hr⟩

theorem Node.SX_eq (v : Node) (hd : d < 40) (hs : src v.g d ≠ 2420) (f) : ∑ i ∈ range (SZ (src v.g d)), qn v.g v.r (src v.g d) i * f i = SX v.g v.r d f := by
  simp only [SX, SL, CS, wq, ← sum_product', qn, if_pos (show src v.g d / 40 = (v.g - 1) / 40 by unfold src; /-> ⊢ ((v.g - 1) / 40 * 40 + d) / 40 = (v.g - 1) / 40 -/ omega),
    show src v.g d % 40 = d from Nat.mul_add_mod_of_lt hd, cq]
  have e {p u} (hp : p < _) (hu) := ite_one ((v.nd.slot hd hp).2.2 u hu)
  generalize key v.g v.r + rev d = k at e ⊢
  --> k : ℕ
  --> ⊢ ∑ x ∈ range (SZ (src v.g d)), (↑(if find v.g v.r d x / 7 < fs k ∧ ix (FC k + find v.g v.r d x / 7) (find v.g v.r d x % 7) = x then qq (FC k + find v.g v.r d x / 7) (find v.g v.r d x % 7) else 402685952) - 402685952) * f x = ∑ x ∈ range (fs k) ×ˢ range 7, (↑(qq (FC k + x.1) x.2) - 402685952) * f (ix (FC k + x.1) x.2)
  have f {p u} (hp : p < fs k ∧ u < 7) {x : ℝ} (h : (qq (FC k + p) u - cQ) * x ≠ 0) :=
    ((((e hp.1 hp.2).2.2.2.2.resolve_left v.ne).resolve_left hs).resolve_left fun e => h (by simp [e])).1
  --> f : ∀ {p u : ℕ}, p < fs k ∧ u < 7 → ∀ {x : ℝ}, (↑(qq (FC k + p) u) - 402685952) * x ≠ 0 → find v.g v.r d (ix (FC k + p) u) = 7 * p + u
  --> ⊢ ∑ x ∈ range (SZ (src v.g d)), … * f✝ x = ∑ x ∈ range (fs k) ×ˢ range 7, … * f✝ (ix (FC k + x.1) x.2)
  symm; refine sum_bij_ne_zero (fun x _ _ => ix (FC k + x.1) x.2) ?_ ?_ ?_ ?_ <;> simp only [mem_product, mem_range]
  --> ⊢ ∀ (a : ℕ × ℕ), a.1 < fs k ∧ a.2 < 7 → (↑(qq (FC k + a.1) a.2) - 402685952) * f✝ (ix (FC k + a.1) a.2) ≠ 0 → ix (FC k + a.1) a.2 < SZ (src v.g d)
  · exact fun _ h _ => NZ_eq hs ▸ (e h.1 h.2).1
  --> ⊢ ∀ (a₁ : ℕ × ℕ), a₁.1 < fs k ∧ a₁.2 < 7 → (↑(qq (FC k + a₁.1) a₁.2) - 402685952) * f✝ (ix (FC k + a₁.1) a₁.2) ≠ 0 → ∀ (a₂ : ℕ × ℕ), a₂.1 < fs k ∧ a₂.2 < 7 → (↑(qq (FC k + a₂.1) a₂.2) - 402685952) * f✝ (ix (FC k + a₂.1) a₂.2) ≠ 0 → ix (FC k + a₁.1) a₁.2 = ix (FC k + a₂.1) a₂.2 → a₁ = a₂
  · intro _ a b _ c d e
    --> hd : d✝ < 40;  hs : src v.g d✝ ≠ 2420
    --> f : ∀ {p u : ℕ}, p < fs k ∧ u < 7 → ∀ {x : ℝ}, … → find v.g v.r d✝ (ix (FC k + p) u) = 7 * p + u
    --> a₁✝ : ℕ × ℕ;  a : a₁✝.1 < fs k ∧ a₁✝.2 < 7
    --> b : (↑(qq (FC k + a₁✝.1) a₁✝.2) - 402685952) * f✝ (ix (FC k + a₁✝.1) a₁✝.2) ≠ 0;  a₂✝ : ℕ × ℕ
    --> c : a₂✝.1 < fs k ∧ a₂✝.2 < 7
    --> d : (↑(qq (FC k + a₂✝.1) a₂✝.2) - 402685952) * f✝ (ix (FC k + a₂✝.1) a₂✝.2) ≠ 0
    --> e : ix (FC k + a₁✝.1) a₁✝.2 = ix (FC k + a₂✝.1) a₂✝.2  ⊢ a₁✝ = a₂✝
    have := (e ▸ f a b).symm.trans (f c d)
    --> this : 7 * a₁✝.1 + a₁✝.2 = 7 * a₂✝.1 + a₂✝.2
    ext <;> omega
  --> ⊢ ∀ b < SZ (src v.g d), (↑(if find v.g v.r d b / 7 < fs k ∧ ix (FC k + find v.g v.r d b / 7) (find v.g v.r d b % 7) = b then qq (FC k + find v.g v.r d b / 7) (find v.g v.r d b % 7) else 402685952) - 402685952) * f✝ b ≠ 0 → ∃ a, ∃ (_ : a.1 < fs k ∧ a.2 < 7) (_ : (↑(qq (FC k + a.1) a.2) - 402685952) * f✝ (ix (FC k + a.1) a.2) ≠ 0), ix (FC k + a.1) a.2 = b
  · intro i _ h
    --> i : ℕ;  a✝ : i < SZ (src v.g d)
    --> h : (↑(if find v.g v.r d i / 7 < fs k ∧ ix (FC k + find v.g v.r d i / 7) (find v.g v.r d i % 7) = i then qq (FC k + find v.g v.r d i / 7) (find v.g v.r d i % 7) else 402685952) - 402685952) * f✝ i ≠ 0
    --> ⊢ ∃ a, ∃ (_ : a.1 < fs k ∧ a.2 < 7) (_ : …), ix (FC k + a.1) a.2 = i
    split_ifs at h with c; swap; /-> c : ¬(find v.g v.r d i / 7 < fs k ∧ ix (FC k + find v.g v.r d i / 7) (find v.g v.r d i % 7) = i);  h : (↑402685952 - 402685952) * f✝ i ≠ 0 -/ simp at h
    --> c : find v.g v.r d i / 7 < fs k ∧ ix (FC k + find v.g v.r d i / 7) (find v.g v.r d i % 7) = i
    --> h : (↑(qq (FC k + find v.g v.r d i / 7) (find v.g v.r d i % 7)) - 402685952) * f✝ i ≠ 0
    exact ⟨(_, find v.g v.r d i % 7), ⟨c.1, Nat.mod_lt _ (by omega)⟩, by rwa [c.2], c.2⟩
  · intro x a b
    --> x : ℕ × ℕ;  a : x.1 < fs k ∧ x.2 < 7
    --> b : (↑(qq (FC k + x.1) x.2) - 402685952) * f✝ (ix (FC k + x.1) x.2) ≠ 0
    --> ⊢ … = (↑(if find v.g v.r d (ix (FC k + x.1) x.2) / 7 < fs k ∧ ix (FC k + find v.g v.r d (ix (FC k + x.1) x.2) / 7) (find v.g v.r d (ix (FC k + x.1) x.2) % 7) = ix (FC k + x.1) x.2 then qq (FC k + find v.g v.r d (ix (FC k + x.1) x.2) / 7) (find v.g v.r d (ix (FC k + x.1) x.2) % 7) else 402685952) - 402685952) * f✝ (ix (FC k + x.1) x.2)
    rw [f a b, show (7 * x.1 + x.2) / 7 = x.1 by omega, show (7 * x.1 + x.2) % 7 = x.2 by omega, if_pos ⟨a.1, rfl⟩]

theorem Node.SL_eq (v : Node) (f : ℕ → ℕ → ℝ) {_ : Fintype Node} :
    ∑ d ∈ range 40, SX v.g v.r d (f (src v.g d)) = ∑ w : Node, qn v.g v.r w.g w.r * Lf v.g f w.g w.r := by
  rw [sum_node fun h i => qn v.g v.r h i * Lf v.g f h i, sum_part (N := 4841) ((v.g - 1) / 40 * 40) 40 (by have := v.hg; /-> this : v.g < 4841  ⊢ (v.g - 1) / 40 * 40 + 40 ≤ 4841 -/ omega)
    fun g hg => sum_eq_zero fun _ _ => by rw [qn, if_neg (by omega), zero_mul]]
  --> ⊢ … = ∑ d ∈ range 40, ∑ x ∈ range (SZ ((v.g - 1) / 40 * 40 + d)), qn v.g v.r ((v.g - 1) / 40 * 40 + d) x * Lf v.g f ((v.g - 1) / 40 * 40 + d) x
  simp only [← src.eq_1]
  --> ⊢ … = ∑ x ∈ range 40, ∑ x_1 ∈ range (SZ (src v.g x)), qn v.g v.r (src v.g x) x_1 * Lf v.g f (src v.g x) x_1
  have e (d) (hd : d ∈ range 40) : ∑ i ∈ range (SZ (src v.g d)), qn v.g v.r (src v.g d) i * Lf v.g f (src v.g d) i = SX v.g v.r d (f (src v.g d))
      + if (v.g - 1) / 20 = 121 then (if d ∈ range 20 then SX v.g v.r d fun i => f 2420 (oo (2400 + d) i) else 0)
        - if d = 20 then SX v.g v.r d (f 2420) else 0 else 0 := by
    simp only [mem_range] at hd ⊢
    --> hd : d < 40
    --> ⊢ … = SX v.g v.r d (f (src v.g d)) + if (v.g - 1) / 20 = 121 then (if d < 20 then … else 0) - … else 0
    have s := src.eq_1 v.g d
    --> s : src v.g d = (v.g - 1) / 40 * 40 + d
    by_cases hs : src v.g d = 2420
    --> hs : src v.g d = 2420
    · obtain rfl : d = 20 := by omega
      --> ⊢ ∑ i ∈ range (SZ (src v.g 20)), qn v.g v.r (src v.g 20) i * Lf v.g f (src v.g 20) i = SX v.g v.r 20 (f (src v.g 20)) + if (v.g - 1) / 20 = 121 then (if 20 < 20 then SX v.g v.r 20 fun i => f 2420 (oo (2400 + 20) i) else 0) - if 20 = 20 then SX v.g v.r 20 (f 2420) else 0 else 0
      rw [hs, H.out.2.2.2.1.2.1]; split; /-> h✝ : (v.g - 1) / 20 = 121  ⊢ ∑ i ∈ range 0, qn v.g v.r 2420 i * Lf v.g f 2420 i = SX v.g v.r 20 (f 2420) + (… - …) -/ simp
      --> h✝ : ¬(v.g - 1) / 20 = 121
      --> ⊢ ∑ i ∈ range 0, qn v.g v.r 2420 i * Lf v.g f 2420 i = SX v.g v.r 20 (f 2420) + 0
      rw [SX, SL_zero fun p hp => absurd (v.nd.slot hd hp).1 (by omega)]; /-> ⊢ ∑ i ∈ range 0, qn v.g v.r 2420 i * Lf v.g f 2420 i = 0 + 0 -/ simp
    --> hs : ¬src v.g d = 2420
    rw [v.SX_eq hd hs]; unfold Lf
    --> ⊢ (SX v.g v.r d fun i => f (src v.g d) i + if src v.g d / 20 = 120 ∧ 2420 < v.g then f 2420 (oo (src v.g d) i) else 0) = …
    split_ifs <;> first | omega | simp only [add_zero, sub_zero]
    --> h✝³ : src v.g d / 20 = 120 ∧ 2420 < v.g;  h✝² : (v.g - 1) / 20 = 121;  h✝¹ : d < 20;  h✝ : ¬d = 20
    --> ⊢ (SX v.g v.r d fun i => f (src v.g d) i + f 2420 (oo (src v.g d) i)) = SX v.g v.r d (f (src v.g d)) + …
    simp only [SX, SL, CS, mul_add, sum_add_distrib, show src v.g d = 2400 + d by omega]
  rw [sum_congr rfl e, sum_add_distrib, left_eq_add]; clear e
  --> ⊢ (∑ x ∈ range 40, if (v.g - 1) / 20 = 121 then (if x ∈ range 20 then SX v.g v.r x fun i => f 2420 (oo (2400 + x) i) else 0) - if x = 20 then SX v.g v.r x (f 2420) else 0 else 0) = 0
  split_ifs with c; swap; /-> c : ¬(v.g - 1) / 20 = 121  ⊢ ∑ x ∈ range 40, 0 = 0 -/ exact sum_const_zero
  --> c : (v.g - 1) / 20 = 121  ⊢ ∑ x ∈ range 40, (… - …) = 0
  obtain ⟨a, b⟩ := ite_one ((H.out.2.2.1 _ v.hg _ v.hr).2.2.resolve_left (not_not.2 c))
  --> a : OP (key v.g v.r) 20 = FC (key v.g v.r + 20 + 1)
  --> b : ∀ d < 20, OP (key v.g v.r) (d + 1) = OP (key v.g v.r) d + fs (key v.g v.r + rev d) ∧ ∀ p < fs (key v.g v.r + rev d), ∀ u < 7, qq (OP (key v.g v.r) d + p) u = qq (FC (key v.g v.r + rev d) + p) u ∧ ix (OP (key v.g v.r) d + p) u = oo (2400 + d) (ix (FC (key v.g v.r + rev d) + p) u)
  rw [sum_sub_distrib, sum_ite_mem, sum_ite_eq_of_mem' _ _ _ (by simp), inter_eq_right.2 (by simp), sub_eq_zero]
  --> ⊢ (∑ i ∈ range 20, SX v.g v.r i fun i_1 => f 2420 (oo (2400 + i) i_1)) = SX v.g v.r 20 (f 2420)
  unfold SX
  --> ⊢ (∑ i ∈ range 20, SL (key v.g v.r + rev i) fun s u => (fun i_1 => f 2420 (oo (2400 + i) i_1)) (ix s u)) = SL (key v.g v.r + rev 20) fun s u => f 2420 (ix s u)
  generalize key v.g v.r = k at a b ⊢
  --> k : ℕ;  a : OP k 20 = FC (k + 20 + 1)
  --> b : ∀ d < 20, OP k (d + 1) = OP k d + fs (k + rev d) ∧ ∀ p < fs (k + rev d), ∀ u < 7, qq (OP k d + p) u = qq (FC (k + rev d) + p) u ∧ ix (OP k d + p) u = oo (2400 + d) (ix (FC (k + rev d) + p) u)
  --> ⊢ (∑ i ∈ range 20, SL (k + rev i) …) = SL (k + rev 20) fun s u => f 2420 (ix s u)
  have (n) (h : n ≤ 20) : ∃ l, OP k n = FC (k + 20) + l ∧ ∑ d ∈ range n, SL (k + rev d) (fun s u => f 2420 (oo (2400 + d) (ix s u)))
      = ∑ p ∈ range l, CS (fun s u => f 2420 (ix s u)) (FC (k + 20) + p) := by
    induction n with
    --> h : 0 ≤ 20  ⊢ ∃ l, OP k 0 = FC (k + 20) + l ∧ (∑ d ∈ range 0, …) = …
    | zero => exact ⟨0, by simp [OP]⟩
    | succ n ih =>
      --> ih : n ≤ 20 → ∃ l, OP k n = FC (k + 20) + l ∧ (∑ d ∈ range n, SL (k + rev d) fun s u => f 2420 (oo (2400 + d) (ix s u))) = ∑ p ∈ range l, CS (fun s u => f 2420 (ix s u)) (FC (k + 20) + p)
      --> h : n + 1 ≤ 20  ⊢ ∃ l, OP k (n + 1) = FC (k + 20) + l ∧ (∑ d ∈ range (n + 1), …) = …
      obtain ⟨l, e, e'⟩ := ih (by omega)
      --> l : ℕ;  e : OP k n = FC (k + 20) + l
      --> e' : (∑ d ∈ range n, SL (k + rev d) fun s u => f 2420 (oo (2400 + d) (ix s u))) = ∑ p ∈ range l, CS (fun s u => f 2420 (ix s u)) (FC (k + 20) + p)
      refine ⟨l + fs (k + rev n), by rw [(b n h).1, e, add_assoc], ?_⟩
      --> ⊢ … = ∑ p ∈ range (l + fs (k + rev n)), …
      rw [sum_range_succ, e', sum_range_add, add_right_inj]
      --> ⊢ (SL (k + rev n) fun s u => f 2420 (oo (2400 + n) (ix s u))) = ∑ x ∈ range (fs (k + rev n)), CS (fun s u => f 2420 (ix s u)) (FC (k + 20) + (l + x))
      refine sum_congr rfl fun p hp => sum_congr rfl fun u hu => ?_
      --> p : ℕ;  hp : p ∈ range (fs (k + rev n));  u : ℕ;  hu : u ∈ range 7
      --> ⊢ wq (FC (k + rev n) + p) u * (fun s u => f 2420 (oo (2400 + n) (ix s u))) (FC (k + rev n) + p) u = wq (FC (k + 20) + (l + p)) u * (fun s u => f 2420 (ix s u)) (FC (k + 20) + (l + p)) u
      simp only [wq, ← add_assoc, ← e, (b n h).2 p (mem_range.1 hp) u (mem_range.1 hu)]
  obtain ⟨l, e, e'⟩ := this 20 le_rfl
  --> l : ℕ;  e : OP k 20 = FC (k + 20) + l
  --> e' : (∑ d ∈ range 20, SL (k + rev d) fun s u => f 2420 (oo (2400 + d) (ix s u))) = ∑ p ∈ range l, CS (fun s u => f 2420 (ix s u)) (FC (k + 20) + p)
  rw [e', show rev 20 = 20 from rfl, SL, fs, ← a, e, Nat.add_sub_cancel_left]

theorem Node.qn_ne (v w : Node) (e : qn v.g v.r w.g w.r ≠ 0) :
    (w.g < v.g ∧ v.g ≤ w.g / 40 * 40 + 40) ∧ qn (4840 - w.g) w.r (4840 - v.g) v.r = qn v.g v.r w.g w.r := by
  obtain ⟨h, e⟩ := ite_ne_right_iff.1 e
  --> h : w.g / 40 = (v.g - 1) / 40;  e : ↑(cq v.g v.r (w.g % 40) w.r) - 402685952 ≠ 0
  obtain ⟨c, e⟩ := ite_ne_right_iff.1 (show cq v.g v.r (w.g % 40) w.r ≠ cQ from fun c => e (by simp [c]))
  --> c : find v.g v.r (w.g % 40) w.r / 7 < fs (key v.g v.r + rev (w.g % 40)) ∧ ix (FC (key v.g v.r + rev (w.g % 40)) + find v.g v.r (w.g % 40) w.r / 7) (find v.g v.r (w.g % 40) w.r % 7) = w.r
  --> e : qq (FC (key v.g v.r + rev (w.g % 40)) + find v.g v.r (w.g % 40) w.r / 7) (find v.g v.r (w.g % 40) w.r % 7) ≠ 402685952
  obtain ⟨a, -, b⟩ := v.nd.slot (by omega) c.1
  --> a : src v.g (w.g % 40) < v.g
  --> b : ∀ u < 7, edge v.g v.r (w.g % 40) (7 * (find v.g v.r (w.g % 40) w.r / 7) + u) (ix (FC (key v.g v.r + rev (w.g % 40)) + find v.g v.r (w.g % 40) w.r / 7) u) (jx (FC (key v.g v.r + rev (w.g % 40)) + find v.g v.r (w.g % 40) w.r / 7) u) (qq (FC (key v.g v.r + rev (w.g % 40)) + find v.g v.r (w.g % 40) w.r / 7) u) = 1
  have b := (ite_one (b (find v.g v.r (w.g % 40) w.r % 7) (by omega))).2.2.2.2.resolve_left v.ne
  rw [show src v.g (w.g % 40) = w.g by unfold src; omega] at a b
  --> a : w.g < v.g
  --> b : w.g = 2420 ∨ qq … (find v.g v.r (w.g % 40) w.r % 7) = 402685952 ∨ find v.g v.r (w.g % 40) (ix … (find v.g v.r (w.g % 40) w.r % 7)) = 7 * (find v.g v.r (w.g % 40) w.r / 7) + find v.g v.r (w.g % 40) w.r % 7 ∧ cq (4840 - w.g) (ix … (find v.g v.r (w.g % 40) w.r % 7)) ((4840 - v.g) % 40) v.r = qq (FC (key v.g v.r + rev (w.g % 40)) + find v.g v.r (w.g % 40) w.r / 7) (find v.g v.r (w.g % 40) w.r % 7)
  rw [c.2] at b
  --> b : w.g = 2420 ∨ … ∨ find v.g v.r (w.g % 40) w.r = … ∧ cq (4840 - w.g) w.r ((4840 - v.g) % 40) v.r = …
  have := v.hg
  --> this : v.g < 4841
  exact ⟨by omega, by rw [qn, qn, if_pos h, if_pos (by omega), ((b.resolve_left w.ne).resolve_left e).2, cq, if_pos c]⟩

def Node.mir (v : Node) : Node := ⟨4840 - v.g, v.r, by omega, by rw [H.out.2.2.2.1.1 _ v.hg]; /-> ⊢ v.r < SZ v.g -/ exact v.hr⟩
def Node.st (k : ℕ) : Node := ⟨40 * min k 40, 0, by omega, by rw [H.out.2.2.2.1.2.2 _ (by omega)]; /-> ⊢ 0 < if 40 * min k 40 % 40 = 0 then 1 else 0 -/ simp⟩

instance dag : Dag Node where
  dec := Classical.decEq _
  grp v := v.g
  mir := .mir
  Q v w := qn v.g v.r w.g w.r
  D v := Dn v.g v.r
  st := .st
  mir_mir v := Node.ext (Nat.sub_sub_self (Nat.le_of_lt_succ v.hg)) rfl
  grp_mir v := Nat.sub_add_cancel (Nat.le_of_lt_succ v.hg)
  grp_ne := Node.ne
  D_pos v := v.nd.pos
  D_mir v := congrArg _ (H.out.2.2.1 _ v.hg _ v.hr).1
  Q_mir v w := by
    --> ⊢ qn w.mir.g w.mir.r v.mir.g v.mir.r = qn v.g v.r w.g w.r
    have a := v.qn_ne w; have b := w.mir.qn_ne v.mir
    --> a : qn v.g v.r w.g w.r ≠ 0 → (w.g < v.g ∧ v.g ≤ w.g / 40 * 40 + 40) ∧ qn (4840 - w.g) w.r (4840 - v.g) v.r = qn v.g v.r w.g w.r
    --> b : qn w.mir.g w.mir.r v.mir.g v.mir.r ≠ 0 → (v.mir.g < w.mir.g ∧ w.mir.g ≤ v.mir.g / 40 * 40 + 40) ∧ qn (4840 - v.mir.g) v.mir.r (4840 - w.mir.g) w.mir.r = qn w.mir.g w.mir.r v.mir.g v.mir.r
    simp only [Node.mir, fun v : Node => Nat.sub_sub_self (Nat.le_of_lt_succ v.hg)] at b ⊢
    --> b : qn (4840 - w.g) w.r (4840 - v.g) v.r ≠ 0 → (4840 - v.g < 4840 - w.g ∧ 4840 - w.g ≤ (4840 - v.g) / 40 * 40 + 40) ∧ qn v.g v.r w.g w.r = qn (4840 - w.g) w.r (4840 - v.g) v.r
    --> ⊢ qn (4840 - w.g) w.r (4840 - v.g) v.r = qn v.g v.r w.g w.r
    by_contra c
    --> c : ¬qn (4840 - w.g) w.r (4840 - v.g) v.r = qn v.g v.r w.g w.r  ⊢ False
    exact c ((by_contra fun h => c (b h).2.symm).trans (by_contra fun h => c (a h).2).symm)
  Q_ne h := (Node.qn_ne _ _ h).1
  grp_st h := by simp [Node.st, h]
  eq_st v h := by
    --> ⊢ v = Node.st (v.g / 40)
    have := v.hr; rw [H.out.2.2.2.1.2.2 _ (by omega)] at this
    --> this : v.r < if v.g % 40 = 0 then 1 else 0
    simp only [Node.ext_iff, Node.st]; /-> ⊢ v.g = 40 * min (v.g / 40) 40 ∧ v.r = 0 -/ split at this <;> omega
  D_st {k} h := by
    --> ⊢ qn (Node.st (k + 1)).g (Node.st (k + 1)).r (Node.st k).g (Node.st k).r = ↑(Dn (Node.st (k + 1)).g (Node.st (k + 1)).r)
    simp only [Node.st]
    --> ⊢ qn (40 * min (k + 1) 40) 0 (40 * min k 40) 0 = ↑(Dn (40 * min (k + 1) 40) 0)
    rw [min_eq_left h.le, min_eq_left (by omega), qn, if_pos (by omega), Nat.mul_mod_right, ← H.out.2.2.2.2.1 k h]; /-> ⊢ ↑(Dn (40 * (k + 1)) 0 + 402685952) - 402685952 = ↑(Dn (40 * (k + 1)) 0) -/ simp

theorem grp_node (v : Node) : grp v = v.g := rfl
theorem D_node (v : Node) : D v = Dn v.g v.r := rfl
theorem Q_node (v w : Node) : Q v w = qn v.g v.r w.g w.r := rfl
theorem mir_g (v : Node) : (mir v).g = 4840 - v.g := rfl
theorem mir_r (v : Node) : (mir v).r = v.r := rfl

theorem eq_st_iff (v : Node) {k} (hk : k ≤ 40) : v = st k ↔ v.g = 40 * k :=
  ⟨fun h => h ▸ grp_st (V := Node) hk, fun h => by simpa [grp_node, h, show 40 * k ≤ 1600 by omega] using eq_st v⟩

theorem sum_lev {g} (hg : g < 4841) (f : ℕ → ℕ → ℝ) : ∑ r ∈ range (SZ g), f g r = ∑ v ∈ lev Node g, f v.g v.r := by
  rw [lev, sum_filter]
  --> ⊢ ∑ r ∈ range (SZ g), f g r = ∑ a, if grp a = g then f a.g a.r else 0
  refine .trans ?_ (sum_node fun h r => if h = g then f h r else 0).symm
  --> ⊢ ∑ r ∈ range (SZ g), f g r = ∑ g_1 ∈ range 4841, ∑ r ∈ range (SZ g_1), if g_1 = g then f g_1 r else 0
  simp only [sum_ite_irrel, sum_const_zero, sum_ite_eq', mem_range, hg, if_true]


end Tr
end
end

section -- L.Mask

/-! The table `U` of the program, for the rows with pinned sites. -/
open Finset Numerics
noncomputable section
namespace Tr

structure Sl where
  (a y ka : ℕ)
  (LV LN RA TD U : ℕ → ℕ)
  LS : ℕ → ℕ → ℕ
  I : ℕ → ℕ → ℕ → ℕ

namespace Sl
variable (m : Sl) (tab : ℕ → ℕ) (i : ℕ)

def mode (q : ℕ) : ℕ :=
  let p := Numerics.pos m.a m.y (q / 3 / 40)
  let u := Numerics.pos 38 0 (up m.y 0 (q / 3 / 40) (q / 3 % 40))
  if q % 3 = 0 then 0 else if q % 3 = 2 then 1 else if q / 3 = m.ka then 2 else if p < u then 3 else if u < p then 4 else 5
def wd (h : ℕ) := (SP h 40 + 31) / 32
def TW (c : ℕ) := vx 0 (up m.y 0 (m.TD c / cW / 3 / 40) (m.TD c / cW / 3 % 40)) (m.TD c / 65536 % 65536)
def TJ (c : ℕ) := if m.mode (m.TD c / cW) = 0 then 32 * (CP (m.TD c / cW / 3 / 40) + m.TD c % 65536) + 1 else 0
def cx (s e i d : ℕ) := spot (m.RA (3 * pair m.y s e d + 1 + s) - 12288) (SZ (up m.y s e d)) 0 i + rev d * 137438953472
def CX (j : ℕ) :=
  let x := j % 524288
  let e := TG (x / 64)
  if j / 524288 < m.LN (2 * e + x % 2) then m.cx (x % 2) e (x / 2 - 32 * TP e) (m.LS (2 * e + x % 2) (j / 524288)) else 0
def CY (j : ℕ) := if j % 524288 < 64 * NT then m.CX j else 0
def DT (j : ℕ) :=
  let w := j / 40
  let g := TG (w / 64)
  let e := 2 * up m.y (1 - w % 2) (g - 1) (j % 40) + w % 2
  if e < 9682 then ∑ k ∈ range (m.LN e), (hw 0 g (w / 2 - 32 * TP g) (3 + (rev (m.LS e k) + 1)) - hw 0 g (w / 2 - 32 * TP g) (3 + rev (m.LS e k))) else 0

def one (K : ℕ → ℕ → ℕ) (pv l w : ℕ) :=
  let p := pv + eP - w / cW
  if E (p - l) - E p = 0 then 0 else far tab i K (E p) (E (p - l) - E p) (w % cW)
def dot (pv x b n be : ℕ) :=
  let S (K) := ∑ k ∈ range n, one tab i K pv (if b = 0 then 32 else 1280) (if b = 0 then m.CY (k * 524288 + x) else b)
  fin tab i pv (CE x) be (S (knF tab i)) S fun _ => 0
def row (w x : ℕ) :=
  let be := m.DT (40 * w + TG (x / 64) % 40)
  let n := m.LN (2 * TG (x / 64) + x % 2)
  if be = 0 ∨ n = 0 then cB else m.dot tab i (w / 64 * 4320 + w / 2 % 32) x 0 n be
def entry (q h g r c : ℕ) :=
  let t := if m.LV (q / 3) = 3 then 1 else 2
  let x := spot (m.RA (q - 1)) (SZ g) c r
  if m.mode q = 1 then if c < SZ g then if x < i then m.U x else cM + 1 else cB else if m.mode q = 2 then m.I h r c
  else if m.mode q = 3 then m.row tab i (vx 0 g r) (vx 0 h c) else if m.mode q = 4 then m.row tab i (vx 1 h c) (vx 1 g r)
  else m.dot tab i (hp t h c) (vx 0 g r) (32 * (m.RA (q - 1) - 12288 + r * wd h)) 1 (hw t h c 43 - hw t h c 3)
def body :=
  let d := m.TD (i / 32)
  if ¬m.TJ (i / 32) = 0 then m.row tab i (m.TW (i / 32)) (CV (m.TJ (i / 32) - 1 + i % 32))
  else m.entry tab i (d / cW) (d / cW / 3 / 40) (up m.y 0 (d / cW / 3 / 40) (d / cW / 3 % 40)) (d / 65536 % 65536) (d % 65536 * 32 + i % 32)

variable {m tab i}

theorem U_eq {Z dim CX N} (hT : job.U m.y Z m.LV m.LN m.mode wd dim m.RA m.TD m.TW m.TJ CX m.DT m.I = m.U) (hC : ∀ j, CX j = m.CY j)
    (hR : job.RB2 m.LV m.mode wd dim = m.RA) (hZ : ∀ x, Z x x = 0) (hD : ∀ c, ¬c < N → m.TD c = 0) (h : m.U (32 * N - 1) ≤ cM) (i)
    (c : m.TD (i / 32) ≠ 0 ∧ ¬i < 425984) : m.U i ≤ cM ∧ ∃ tab, Ok tab m.U i ∧ m.U i = m.body tab i := by
  obtain rfl := funext hC
  --> hT : job.U m.y Z m.LV m.LN m.mode wd dim m.RA m.TD m.TW m.TJ m.CY m.DT m.I = m.U
  --> hC : ∀ (j : ℕ), m.CY j = m.CY j
  replace h (k) (hk : k ≤ i) : m.U k ≤ cM := by
    refine Nat.decreasingInduction (motive := fun k _ => m.U k ≤ cM) (fun k _ h => not_lt.1 fun l => ?_) h (show k ≤ _ by have := hD (i / 32); /-> this : ¬i / 32 < N → m.TD (i / 32) = 0 -/ omega)
    --> hk : k✝ ≤ i;  x✝ : k < 32 * N - 1;  h : m.U (k + 1) ≤ 18446744073709551615
    --> l : 18446744073709551615 < m.U k  ⊢ False
    rw [← hT] at h l
    --> h : job.U m.y Z m.LV m.LN m.mode wd dim m.RA m.TD m.TW m.TJ m.CY m.DT m.I (k + 1) ≤ 18446744073709551615
    --> l : 18446744073709551615 < job.U m.y Z m.LV m.LN m.mode wd dim m.RA m.TD m.TW m.TJ m.CY m.DT m.I k
    exact absurd (((job.U.eq_def ..).trans (if_pos (l.trans_eq (if_neg k.succ_ne_zero).symm))).symm.trans_le h) (by omega)
  obtain ⟨tab, ht⟩ : ∃ tab : ℕ → ℕ, ∀ x, (if x < i ∨ x / 2 < i / 2 ∨ x / 3 < i / 3 ∨ x / 4 < i / 4 ∨ x / 5 < i / 5 ∨ x / 6 < i / 6 ∨ x / 7 < i / 7 ∨ x / 8 < i / 8 then m.U x
    else B x x x x x x x x x x x x x x x x x x x x x x x x x x x x x x x x x x x x x x x x x x x 0) = tab x := ⟨_, fun _ => rfl⟩
  have ok : Ok tab m.U i := fun x _ => by rw [← ht, if_pos (.inl (by omega))]; /-> x : ℕ;  x✝ : x ≤ i - 1  ⊢ m.U x = m.U x ∧ m.U x ≤ 18446744073709551615 -/ exact ⟨rfl, h x (by omega)⟩
  refine ⟨h i le_rfl, tab, ok, (congrFun hT i).symm.trans ((job.U.eq_def ..).trans ?_)⟩
  obtain ⟨p1, p2⟩ := ok _ le_rfl
  --> p1 : tab (i - 1) = m.U (i - 1);  p2 : tab (i - 1) ≤ 18446744073709551615  ⊢ (long)
  rw [← hT] at ht
  --> ht : ∀ (x : ℕ), (if … then job.U m.y Z m.LV m.LN m.mode wd dim m.RA m.TD m.TW m.TJ m.CY m.DT m.I x else …) = tab x
  --> ⊢ (long)
  have h2 (x : ℕ) (p : Prop) {_ : Decidable (x < x ∧ p)} (a b : ℕ) : (if x < x ∧ p then a else b) = b := by simp
  have h3 (p : Prop) {_ : Decidable (1 = 0 ∧ p)} (a b : ℕ) : (if 1 = 0 ∧ p then a else b) = b := by simp
  have h4 (p : Prop) {_ : Decidable (2 = 0 ∧ p)} (a b : ℕ) : (if 2 = 0 ∧ p then a else b) = b := by simp
  have h5 (x a b : ℕ) : (if 0 < Z x x then a else b) = b := by simp [hZ]
  have h6 (x k : ℕ) : (if k ≤ x then x - k else 0) = x - k := by split <;> omega
  have h7 (n x) (f : ℕ → ℕ) (h : f 0 = x) : (if n = 1 then x else ∑ k ∈ range n, f k) = ∑ k ∈ range n, f k := by simp +contextual [h]
  simp (maxSteps := 1000000) only [↓h2, ↓h3, ↓h4, ↓h5, ↓h6, h7, hT, hR, ↓ht, ↓reduceIte, c.2, ← p1, p2.not_gt, show 0 < i by omega, show i ≠ 0 by omega,
    show i - 1 < i by omega, true_and, low_eq, Nat.reduceEqDiff, ne_eq, not_true_eq_false, not_false_eq_true]
  simp only [body, entry, row, dot, ↓reduceIte, sum_range_one]
  delta one vx fin far md loop nest leaf knF knW kn seven nx sb
  with_reducible_and_instances rfl

end Sl

end Tr
end
end

section -- L.Slow

/-! The table `U` satisfies the recursion for overlaps, up to rounding. -/
open Finset Numerics
noncomputable section
namespace Tr
variable {tab X : ℕ → ℕ} {i g r h c s t v : ℕ} [H : Fact Facts]

theorem Nd.many (n : Nd g r) (ok : Ok tab X i) (ht : t < 3) {N len dt} {w lo b : ℕ → ℕ} (hN : N ≤ 26)
    (h : ∀ k < N, w k = b k + lo k * 137438953472 ∧ b k < cW ∧ lo k + len ≤ 41)
    (e : ∑ k ∈ range N, (hw t g r (3 + (lo k + len)) - hw t g r (3 + lo k)) = dt) :
    dt % cW ≤ 2401 * N ∧ (dt = 0 → ∀ K, ∑ k ∈ range N, Sl.one tab i K (hp t g r) (len * 32) (w k) = 0) ∧
    Tr3 tab i (fun K => ∑ k ∈ range N, Sl.one tab i K (hp t g r) (len * 32) (w k)) (dt / cW)
      (∑ k ∈ range N, ∑ s ∈ Ico (lo k) (lo k + len), SL (key g r + s) (rd X t (b k))) := by
  induction N generalizing dt with
  --> hN : 0 ≤ 26;  h : ∀ k < 0, w k = b k + lo k * 137438953472 ∧ b k < 4294967296 ∧ lo k + len ≤ 41
  --> e : ∑ k ∈ range 0, (hw t g r (3 + (lo k + len)) - hw t g r (3 + lo k)) = dt
  --> ⊢ dt % 4294967296 ≤ 2401 * 0 ∧ (dt = 0 → ∀ (K : ℕ → ℕ → ℕ), ∑ k ∈ range 0, … = 0) ∧ Tr3 tab i (fun K => ∑ k ∈ range 0, …) (dt / 4294967296) (∑ k ∈ range 0, …)
  | zero => subst e; /-> ⊢ (∑ k ∈ range 0, (hw t g r (3 + (lo k + len)) - hw t g r (3 + lo k))) % 4294967296 ≤ 2401 * 0 ∧ (∑ k ∈ range 0, (hw t g r (3 + (lo k + len)) - hw t g r (3 + lo k)) = 0 → …) ∧ Tr3 tab i … ((∑ k ∈ range 0, (hw t g r (3 + (lo k + len)) - hw t g r (3 + lo k))) / 4294967296) … -/ exact ⟨le_rfl, fun _ _ => rfl, by simpa [Tr3] using Tri.zero⟩
  | succ k ih =>
    --> k : ℕ;  hN : k + 1 ≤ 26
    --> h : ∀ k_1 < k + 1, w k_1 = b k_1 + lo k_1 * 137438953472 ∧ b k_1 < 4294967296 ∧ lo k_1 + len ≤ 41
    --> e : ∑ k ∈ range (k + 1), (hw t g r (3 + (lo k + len)) - hw t g r (3 + lo k)) = dt
    --> ⊢ dt % 4294967296 ≤ 2401 * (k + 1) ∧ (dt = 0 → ∀ (K : ℕ → ℕ → ℕ), ∑ k ∈ range (k + 1), … = 0) ∧ Tr3 tab i (fun K => ∑ k ∈ range (k + 1), …) (dt / 4294967296) (∑ k ∈ range (k + 1), …)
    obtain ⟨a1, a2, a3⟩ := ih (by omega) (fun _ _ => h _ (by omega)) rfl
    --> a1 : (∑ k ∈ range k, (hw t g r (3 + (lo k + len)) - hw t g r (3 + lo k))) % 4294967296 ≤ 2401 * k
    --> a2 : ∑ k ∈ range k, (hw t g r (3 + (lo k + len)) - hw t g r (3 + lo k)) = 0 → ∀ (K : ℕ → ℕ → ℕ), ∑ k ∈ range k, Sl.one tab i K (hp t g r) (len * 32) (w k) = 0
    --> a3 : Tr3 tab i (fun K => ∑ k ∈ range k, Sl.one tab i K (hp t g r) (len * 32) (w k)) ((∑ k ∈ range k, (hw t g r (3 + (lo k + len)) - hw t g r (3 + lo k))) / 4294967296) (∑ k ∈ range k, ∑ s ∈ Ico (lo k) (lo k + len), SL (key g r + s) (rd X t (b k)))
    obtain ⟨h1, h2, h3⟩ := h k k.lt_succ_self
    --> h1 : w k = b k + lo k * 137438953472;  h2 : b k < 4294967296;  h3 : lo k + len ≤ 41
    obtain ⟨b1, -, b3⟩ := n.slots ok ht h2 (Nat.le_add_right ..) h3 rfl rfl
    --> b1 : (hw t g r (3 + (lo k + len)) - hw t g r (3 + lo k)) % 4294967296 ≤ 2401
    --> b3 : Tr3 tab i (fun x => far tab i x (hw t g r (3 + lo k)) (hw t g r (3 + (lo k + len)) - hw t g r (3 + lo k)) (b k)) ((hw t g r (3 + (lo k + len)) - hw t g r (3 + lo k)) / 4294967296) (∑ s ∈ Ico (lo k) (lo k + len), SL (key g r + s) (rd X t (b k)))
    have o (K) : Sl.one tab i K (hp t g r) (len * 32) (w k) = far tab i K (hw t g r (3 + lo k)) (hw t g r (3 + (lo k + len)) - hw t g r (3 + lo k)) (b k) := by
      clear * - h1 h2 h3 ok
      simp only [Sl.one, show w k / cW = lo k * 32 by omega, show w k % cW = b k by omega]; clear h1
      --> ⊢ (if E (hp t g r + 151003008 - lo k * 32 - len * 32) - E (hp t g r + 151003008 - lo k * 32) = 0 then 0 else far tab i K (E (hp t g r + 151003008 - lo k * 32)) (E (hp t g r + 151003008 - lo k * 32 - len * 32) - E (hp t g r + 151003008 - lo k * 32)) (b k)) = …
      rw [hw_eq (t := t) (g := g) (r := r) (3 + (lo k + len)), hw_eq (t := t) (g := g) (r := r) (3 + lo k), ite_eq_right_iff]
      --> ⊢ hw t g r (3 + (lo k + len)) - hw t g r (3 + lo k) = 0 → 0 = …
      intro z; rw [z, far, if_pos (ok _ le_rfl).2]; /-> z : hw t g r (3 + (lo k + len)) - hw t g r (3 + lo k) = 0  ⊢ 0 = loop (md (K (b k))) (hw t g r (3 + lo k) % 16777216) (0 % 4096) -/ rfl
    simp only [← e, sum_range_succ, o]; clear ih h e o h1
    generalize (∑ k ∈ range k, (_ - _) : ℕ) = x, hw t g r (3 + (lo k + len)) - _ = z at *
    --> x z : ℕ;  a1 : x % 4294967296 ≤ 2401 * k
    --> a2 : x = 0 → ∀ (K : ℕ → ℕ → ℕ), ∑ k ∈ range k, Sl.one tab i K (hp t g r) (len * 32) (w k) = 0
    --> a3 : Tr3 tab i … (x / 4294967296) …;  b1 : z % 4294967296 ≤ 2401
    --> b3 : Tr3 tab i (fun x => far tab i x (hw t g r (3 + lo k)) z (b k)) (z / 4294967296) …
    --> ⊢ (x + z) % 4294967296 ≤ 2401 * (k + 1) ∧ (x + z = 0 → ∀ (K : ℕ → ℕ → ℕ), ∑ k ∈ range k, … + far tab i K (hw t g r (3 + lo k)) z (b k) = 0) ∧ Tr3 tab i (fun K => ∑ k ∈ range k, … + far tab i K (hw t g r (3 + lo k)) z (b k)) ((x + z) / 4294967296) (∑ k ∈ range k, … + ∑ s ∈ Ico (lo k) (lo k + len), SL (key g r + s) (rd X t (b k)))
    refine ⟨by omega, fun _ K => ?_, ?_⟩
    --> x✝ : x + z = 0;  K : ℕ → ℕ → ℕ
    --> ⊢ ∑ k ∈ range k, Sl.one tab i K (hp t g r) (len * 32) (w k) + far tab i K (hw t g r (3 + lo k)) z (b k) = 0
    · rw [a2 (by omega), show z = 0 by omega, far, if_pos (ok _ le_rfl).2]; /-> ⊢ 0 + loop (md (K (b k))) (hw t g r (3 + lo k) % 16777216) (0 % 4096) = 0 -/ rfl
    --> ⊢ Tr3 tab i (fun K => ∑ k ∈ range k, Sl.one tab i K (hp t g r) (len * 32) (w k) + far tab i K (hw t g r (3 + lo k)) z (b k)) ((x + z) / 4294967296) (∑ k ∈ range k, ∑ s ∈ Ico (lo k) (lo k + len), SL (key g r + s) (rd X t (b k)) + ∑ s ∈ Ico (lo k) (lo k + len), SL (key g r + s) (rd X t (b k)))
    · rw [Nat.add_div_eq_of_add_mod_lt (by omega)]; /-> ⊢ Tr3 tab i … (x / 4294967296 + z / 4294967296) … -/ exact a3.add b3

theorem Nd.vx (n : Nd g r) (hs : s < 2) : TG (vx s g r / 64) = g ∧ vx s g r / 2 - 32 * TP g = r ∧ vx s g r % 2 = s ∧ vx s g r < 64 * NT ∧
    vx s g r / 64 * 4320 + vx s g r / 2 % 32 = hp 0 g r ∧ ∀ k, (k * 524288 + vx s g r) / 524288 = k ∧ (k * 524288 + vx s g r) % 524288 = vx s g r := by
  obtain ⟨-, -, -, -, -, ⟨t1, t2⟩, -⟩ := ite_one n.node
  --> t1 : TP g + r / 32 < 7767;  t2 : TG (TP g + r / 32) = g
  have := (H.out.2.2.2.2.2.2.1.2.2.2 g n.1).1; have := n.2
  --> this✝ : 32 * TP g + NZ g ≤ 32 * NT;  this : r < NZ g
  unfold Numerics.vx hp
  --> ⊢ TG ((64 * TP g + 2 * r + s) / 64) = g ∧ (64 * TP g + 2 * r + s) / 2 - 32 * TP g = r ∧ (64 * TP g + 2 * r + s) % 2 = s ∧ 64 * TP g + 2 * r + s < 64 * NT ∧ (64 * TP g + 2 * r + s) / 64 * 4320 + (64 * TP g + 2 * r + s) / 2 % 32 = (3 * (TP g + r / 32) + 0) * 1440 + r % 32 ∧ ∀ (k : ℕ), (k * 524288 + (64 * TP g + 2 * r + s)) / 524288 = k ∧ (k * 524288 + (64 * TP g + 2 * r + s)) % 524288 = 64 * TP g + 2 * r + s
  exact ⟨(congrArg _ (by omega)).trans t2, by omega, by omega, by omega, by omega, by omega⟩

theorem Nd.ce (n : Nd g r) (hs : s < 2) : 0 < En g r ∧ (CE (Numerics.vx s g r) < c63 → En g r = dK + 1) := by
  have : En g r = dK + 1 ∨ En g r = 1 := by rw [En]; /-> ⊢ (if dV 0 (OF g + r) < 64 then dK + 1 else 1) = dK + 1 ∨ (if dV 0 (OF g + r) < 64 then dK + 1 else 1) = 1 -/ exact ite_eq_or_eq ..
  simp only [CE, n.vx hs]; /-> ⊢ 0 < En g r ∧ ((if NZ g ≤ r ∨ En g r = 1 then 9223372036854775808 else 0) < 9223372036854775808 → En g r = dK + 1) -/ split <;> omega

theorem nd_of (hg : g < 4841) (hr : r < SZ g) : Nd g r ∧ SZ g < 65536 := by
  refine ⟨⟨hg, ?_⟩, (H.out.2.2.2.2.2.2.1.2.2.2 g hg).2.1⟩
  --> ⊢ r < NZ g
  rwa [NZ, if_neg fun h => by rw [h, H.out.2.2.2.1.2.1] at hr; /-> hr : r < 0;  h : g = 2420  ⊢ False -/ omega]

namespace Sl
variable (m : Sl)

def Tile (q u v : ℕ) : Prop := 13312 ≤ m.RA q ∧ m.RA q + v / 32 * u < 67108864 ∧ ∀ r < u, ∀ t < (v + 31) / 32, m.TD (m.RA q + t * u + r) = q * cW + r * 65536 + t
def Laid (k h n : ℕ) : Prop := m.Tile (3 * k + 1) n (SZ h) ∧ m.Tile (3 * k + 2) (SZ h) n ∧ (m.mode (3 * k + 1) ≠ 5 ∨ 13312 ≤ m.RA (3 * k) ∧
  m.RA (3 * k) + n * wd h < 67108864 ∧ wd h < 65536 ∧ ∀ r < n, ∀ t < wd h, m.TD (m.RA (3 * k) + r * wd h + t) = 3 * k * cW + r * 65536 + t)

structure Run : Prop where
  eq i : m.TD (i / 32) ≠ 0 ∧ ¬i < 425984 → m.U i ≤ cM ∧ ∃ tab, Ok tab m.U i ∧ m.U i = m.body tab i
  top {k} : m.LV k ≠ 0 → k + 1600 * m.y < 160000 ∧ 1600 ≤ k ∧ k / 40 ≠ 2420 ∧ (k / 40 / 40 + m.y) * 40 + k % 40 ≠ 2420
  ok : ∀ k < 200000, m.LV k = 0 ∨ m.Laid k (k / 40) (SZ (up m.y 0 (k / 40) (k % 40)))
  ls : ∀ e < 4841, ∀ s < 2, m.LN (2 * e + s) ≤ 26 ∧ (∀ k < m.LN (2 * e + s), m.LS (2 * e + s) k < 40) ∧
    ∀ d < 40, (∑ k ∈ range (m.LN (2 * e + s)), if m.LS (2 * e + s) k = d then 1 else 0) = min 1 (m.LV (pair m.y s e d))

def BB (s e i g r : ℕ) : ℝ := if m.LV (pair m.y s e (g % 40)) = 0 then 0 else m.U (spot (m.RA (3 * pair m.y s e (g % 40) + 1 + s)) (SZ g) r i) - cB

/-- Groups `h` and `g` form the live pair `k`. -/
def Pr (k h g : ℕ) : Prop := m.LV k ≠ 0 ∧ h / 40 + m.y = g / 40 ∧ 40 * h + g % 40 = k

variable {m}

theorem col {x b N dt e} (E : m.dot tab i (hp t g r) x b N dt = v) (n : Nd g r) (ok : Ok tab X i) (ht : t < 3) (hM : v ≤ cM) (hN : N = 1) (hb : b ≠ 0 ∧ b < cW)
    (hd : hw t g r 43 - hw t g r 3 = dt) (he : 0 < e ∧ (CE x < c63 → e = dK + 1)) :
    |v - cB - mult t g * ((∑ d ∈ range 40, SL (key g r + rev d) (rd X t b)) / Dn g r)| ≤ mult t g * (RE (min t 1) g r * e / 2) := by
  simp only [dot, if_neg hb.1] at E
  --> E : (fin tab i (hp t g r) (CE x) dt (∑ x ∈ range N, one tab i (knF tab i) (hp t g r) 1280 b) (fun K => ∑ x ∈ range N, one tab i K (hp t g r) 1280 b) fun x => 0) = v
  have G := (n.many ok ht (N := N) (dt := dt) (len := 40) (w := fun _ => b) (b := fun _ => b) (lo := fun _ => 0) (by omega) (fun _ _ => by clear hd; /-> x✝ : x✝¹ < N  ⊢ b = b + 0 * 137438953472 ∧ b < 4294967296 ∧ 0 + 40 ≤ 41 -/ omega)
    (by rwa [hN, sum_range_one, show 3 + (0 + 40) = 43 from rfl, add_zero])).2.2
  --> G : Tr3 tab i (fun K => ∑ k ∈ range N, one tab i K (hp t g r) (40 * 32) b) (dt / 4294967296) (∑ k ∈ range N, ∑ s ∈ Ico 0 (0 + 40), SL (key g r + s) (rd X t b))
  rw [show 40 * 32 = 1280 from rfl] at G
  --> G : Tr3 tab i (fun K => ∑ k ∈ range N, one tab i K (hp t g r) 1280 b) (dt / 4294967296) …
  replace G := fin_spec E hM ((ite_one n.node).2.1 t ht) G rfl he
  --> G : |↑v - 9223372039002259456 - ↑(mult t g) * (… / ↑(Dn g r))| ≤ ↑(mult t g) * (↑(RE (min t 1) g r) * ↑e / 2)
  rwa [hN, sum_range_one, ← range_eq_Ico, zero_add, ← sum_nbij' (s := range 40) rev rev ?_ ?_ ?_ ?_ fun _ _ => rfl] at G
  --> G : |↑v - 9223372039002259456 - ↑(mult t g) * ((∑ s ∈ range 40, SL (key g r + s) (rd X t b)) / ↑(Dn g r))| ≤ …
  --> ⊢ ∀ a ∈ range 40, rev a ∈ range 40
  all_goals clear * -; simp only [mem_range, rev]; omega

variable {k : ℕ} (hm : m.Run)
include hm

theorem Run.laid (p : m.Pr k h g) : m.Laid k h (SZ g) ∧ h < 4841 ∧ g < 4841 ∧ k / 40 = h ∧ up m.y 0 h (k % 40) = g := by
  have t := hm.top p.1; have := p.2
  --> t : k + 1600 * m.y < 160000 ∧ 1600 ≤ k ∧ k / 40 ≠ 2420 ∧ (k / 40 / 40 + m.y) * 40 + k % 40 ≠ 2420
  --> this : h / 40 + m.y = g / 40 ∧ 40 * h + g % 40 = k
  have e : h < 4841 ∧ g < 4841 ∧ k / 40 = h ∧ up m.y 0 h (k % 40) = g := by rw [up, if_pos rfl]; /-> ⊢ h < 4841 ∧ g < 4841 ∧ k / 40 = h ∧ (h / 40 + m.y) * 40 + k % 40 = g -/ omega
  exact ⟨by simpa only [e] using (hm.ok k (by omega)).resolve_left p.1, e⟩

theorem Run.row (ok : Ok tab m.U i) (hs : s < 2) (n : Nd g r) (n' : Nd h c) (hv : m.row tab i (vx s g r) (vx s h c) = v) (hM : v ≤ cM)
    (hg : s = 0 ∧ h / 40 + m.y = (g - 1) / 40 ∨ s = 1 ∧ (g - 1) / 40 + m.y = h / 40) : |v - cB - AV g r (m.BB s h c)| ≤ RE 0 g r * En h c / 2 := by
  obtain ⟨l1, l2, l3⟩ := hm.ls h n'.1 s hs
  --> l1 : m.LN (2 * h + s) ≤ 26;  l2 : ∀ k < m.LN (2 * h + s), m.LS (2 * h + s) k < 40
  --> l3 : ∀ d < 40, (∑ k ∈ range (m.LN (2 * h + s)), if m.LS (2 * h + s) k = d then 1 else 0) = min 1 (m.LV (pair m.y s h d))
  have u : up m.y (1 - s) (g - 1) (h % 40) = h ∧ ∀ d, up m.y s h d = src g d := by clear * - hg; unfold up src; /-> ⊢ (if 1 - s = 0 then (g - 1) / 40 + m.y else (g - 1) / 40 - m.y) * 40 + h % 40 = h ∧ ∀ (d : ℕ), (if s = 0 then h / 40 + m.y else h / 40 - m.y) * 40 + d = (g - 1) / 40 * 40 + d -/ grind
  have d (w) : (40 * w + h % 40) / 40 = w ∧ (40 * w + h % 40) % 40 = h % 40 := by omega
  have T {d} (hd : d < 40) (l : m.LV (pair m.y s h d) ≠ 0) : m.Tile (3 * pair m.y s h d + 1 + s) (SZ (src g d)) (SZ h) := by
    rcases hg with ⟨rfl, e⟩ | ⟨rfl, e⟩
    --> e : h / 40 + m.y = (g - 1) / 40;  hs : 0 < 2;  hv : m.row tab i (vx 0 g r) (vx 0 h c) = v
    --> l1 : m.LN (2 * h + 0) ≤ 26;  l2 : ∀ k < m.LN (2 * h + 0), m.LS (2 * h + 0) k < 40
    --> l3 : ∀ d < 40, (∑ k ∈ range (m.LN (2 * h + 0)), if m.LS (2 * h + 0) k = d then 1 else 0) = min 1 (m.LV (pair m.y 0 h d))
    --> u : up m.y (1 - 0) (g - 1) (h % 40) = h ∧ ∀ (d : ℕ), up m.y 0 h d = src g d
    --> l : m.LV (pair m.y 0 h d) ≠ 0  ⊢ m.Tile (3 * pair m.y 0 h d + 1 + 0) (SZ (src g d)) (SZ h)
    exacts [(hm.laid ⟨l, by simp [pair, src]; omega⟩).1.1, (hm.laid ⟨l, by simp [pair, up, src]; omega⟩).1.2.1]
  simp only [Sl.row, DT, n.vx hs, n'.vx hs, d, u, if_pos (show 2 * h + s < 9682 by have := n'.1; omega)] at hv
  --> hv : (if ∑ x ∈ range (m.LN (2 * h + s)), (hw 0 g r (3 + (rev (m.LS (2 * h + s) x) + 1)) - hw 0 g r (3 + rev (m.LS (2 * h + s) x))) = 0 ∨ m.LN (2 * h + s) = 0 then 9223372039002259456 else m.dot tab i (hp 0 g r) (vx s h c) 0 (m.LN (2 * h + s)) (∑ x ∈ range (m.LN (2 * h + s)), (hw 0 g r (3 + (rev (m.LS (2 * h + s) x) + 1)) - hw 0 g r (3 + rev (m.LS (2 * h + s) x))))) = v
  obtain ⟨-, z, M⟩ := n.many ok three_pos (len := 1) (w := fun k => m.CY (k * 524288 + vx s h c)) (lo := fun k => rev (m.LS (2 * h + s) k))
    (b := fun k => spot (m.RA (3 * pair m.y s h (m.LS (2 * h + s) k) + 1 + s) - 12288) (SZ (src g (m.LS (2 * h + s) k))) 0 c) l1 (fun k hk => by
      --> k : ℕ;  hk : k < m.LN (2 * h + s)
      --> ⊢ m.CY (k * 524288 + vx s h c) = spot (m.RA (3 * pair m.y s h (m.LS (2 * h + s) k) + 1 + s) - 12288) (SZ (src g (m.LS (2 * h + s) k))) 0 c + rev (m.LS (2 * h + s) k) * 137438953472 ∧ spot (m.RA (3 * pair m.y s h (m.LS (2 * h + s) k) + 1 + s) - 12288) (SZ (src g (m.LS (2 * h + s) k))) 0 c < 4294967296 ∧ rev (m.LS (2 * h + s) k) + 1 ≤ 41
      refine ⟨by simp only [CY, CX, n'.vx hs, hk, if_true, cx, u], ?_, by unfold rev; /-> ⊢ (40 - m.LS (2 * h + s) k) % 40 + 1 ≤ 41 -/ omega⟩
      --> ⊢ spot (m.RA (3 * pair m.y s h (m.LS (2 * h + s) k) + 1 + s) - 12288) (SZ (src g (m.LS (2 * h + s) k))) 0 c < 4294967296
      have l : m.LV (pair m.y s h (m.LS (2 * h + s) k)) ≠ 0 := fun e => by have := l3 _ (l2 k hk); simp [e] at this; /-> e : m.LV (pair m.y s h (m.LS (2 * h + s) k)) = 0;  this : ∀ ⦃x : ℕ⦄, x < m.LN (2 * h + s) → ¬m.LS (2 * h + s) x = m.LS (2 * h + s) k  ⊢ False -/ exact this hk rfl
      obtain ⟨t1, t2, -⟩ := T (l2 k hk) l
      --> t1 : 13312 ≤ m.RA (3 * pair m.y s h (m.LS (2 * h + s) k) + 1 + s)
      --> t2 : m.RA (3 * pair m.y s h (m.LS (2 * h + s) k) + 1 + s) + SZ h / 32 * SZ (src g (m.LS (2 * h + s) k)) < 67108864
      have := n'.2
      --> this : c < NZ h
      rw [NZ, if_neg (by have a := l2 k hk; have := hm.top l; clear * - this a hg; unfold pair up at this; split_ifs at this <;> omega)] at this
      --> this : c < SZ h
      grw [← this] at t2; clear * - t1 t2; unfold spot; omega) rfl
  --> z : ∑ k ∈ range (m.LN (2 * h + s)), (hw 0 g r (3 + (rev (m.LS (2 * h + s) k) + 1)) - hw 0 g r (3 + rev (m.LS (2 * h + s) k))) = 0 → ∀ (K : ℕ → ℕ → ℕ), ∑ k ∈ range (m.LN (2 * h + s)), one tab i K (hp 0 g r) (1 * 32) (m.CY (k * 524288 + vx s h c)) = 0
  generalize hL : (∑ k ∈ range _, _ : ℝ) = L at M
  --> L : ℝ
  --> hL : ∑ k ∈ range (m.LN (2 * h + s)), ∑ s_1 ∈ Ico (rev (m.LS (2 * h + s) k)) (rev (m.LS (2 * h + s) k) + 1), SL (key g r + s_1) (rd m.U 0 (spot (m.RA (3 * pair m.y s h (m.LS (2 * h + s) k) + 1 + s) - 12288) (SZ (src g (m.LS (2 * h + s) k))) 0 c)) = L
  --> M : Tr3 tab i (fun K => ∑ k ∈ range (m.LN (2 * h + s)), one tab i K (hp 0 g r) (1 * 32) (m.CY (k * 524288 + vx s h c))) ((∑ k ∈ range (m.LN (2 * h + s)), (hw 0 g r (3 + (rev (m.LS (2 * h + s) k) + 1)) - hw 0 g r (3 + rev (m.LS (2 * h + s) k)))) / 4294967296) L
  have : AV g r (m.BB s h c) = L / Dn g r := by
    rw [← hL, ← sum_fiberwise_of_maps_to (t := range 40) fun k hk => mem_range.2 (l2 k (mem_range.1 hk)), AV]
    --> ⊢ (∑ d ∈ range 40, SX g r d (m.BB s h c (src g d))) / ↑(Dn g r) = (∑ j ∈ range 40, ∑ i ∈ range (m.LN (2 * h + s)) with m.LS (2 * h + s) i = j, ∑ s_1 ∈ Ico (rev (m.LS (2 * h + s) i)) (rev (m.LS (2 * h + s) i) + 1), SL (key g r + s_1) (rd m.U 0 (spot (m.RA (3 * pair m.y s h (m.LS (2 * h + s) i) + 1 + s) - 12288) (SZ (src g (m.LS (2 * h + s) i))) 0 c))) / ↑(Dn g r)
    refine congrArg (· / _) (sum_congr rfl fun d hd => ?_)
    --> d : ℕ;  hd : d ∈ range 40
    --> ⊢ SX g r d (m.BB s h c (src g d)) = ∑ i ∈ range (m.LN (2 * h + s)) with m.LS (2 * h + s) i = d, …
    rw [mem_range] at hd; clear hL M z hv
    --> hd : d < 40
    rw [sum_congr rfl fun k hk => by rw [(mem_filter.1 hk).2], sum_const, card_filter, l3 d hd, Nat.Ico_succ_singleton, sum_singleton]
    --> ⊢ SX g r d (m.BB s h c (src g d)) = min 1 (m.LV (pair m.y s h d)) • SL (key g r + rev d) (rd m.U 0 (spot (m.RA (3 * pair m.y s h d + 1 + s) - 12288) (SZ (src g d)) 0 c))
    unfold BB; rw [show src g d % 40 = d from Nat.mul_add_mod_of_lt hd]
    --> ⊢ (SX g r d fun r => if m.LV (pair m.y s h d) = 0 then 0 else ↑(m.U (spot (m.RA (3 * pair m.y s h d + 1 + s)) (SZ (src g d)) r c)) - 9223372039002259456) = …
    split_ifs with e; /-> e : m.LV (pair m.y s h d) = 0  ⊢ (SX g r d fun r => 0) = … -/ simp [e, SX, SL, CS]
    --> e : ¬m.LV (pair m.y s h d) = 0  ⊢ (SX g r d fun r => …) = …
    rw [min_eq_left (by omega), one_smul]
    --> ⊢ (SX g r d fun r => ↑(m.U (spot (m.RA (3 * pair m.y s h d + 1 + s)) (SZ (src g d)) r c)) - 9223372039002259456) = SL (key g r + rev d) (rd m.U 0 (spot (m.RA (3 * pair m.y s h d + 1 + s) - 12288) (SZ (src g d)) 0 c))
    exact SL_congr fun _ _ _ _ => congrArg (fun x => (m.U x - cB : ℝ)) (by have := (T hd e).1; simp only [ox, spot, if_true]; /-> x✝² : x✝³ < fs (key g r + rev d);  x✝ : x✝¹ < 7;  this : 13312 ≤ m.RA (3 * pair m.y s h d + 1 + s)  ⊢ (m.RA (3 * pair m.y s h d + 1 + s) + c / 32 * SZ (src g d) + ix (FC (key g r + rev d) + x✝³) x✝¹) * 32 + c % 32 = (m.RA (3 * pair m.y s h d + 1 + s) - 12288 + c / 32 * SZ (src g d) + 0) * 32 + c % 32 + 393216 + 32 * ix (FC (key g r + rev d) + x✝³) x✝¹ -/ omega)
  rw [this]
  --> ⊢ |↑v - 9223372039002259456 - L / ↑(Dn g r)| ≤ ↑(RE 0 g r) * ↑(En h c) / 2
  split at hv
  --> h✝ : ∑ x ∈ range (m.LN (2 * h + s)), (hw 0 g r (3 + (rev (m.LS (2 * h + s) x) + 1)) - hw 0 g r (3 + rev (m.LS (2 * h + s) x))) = 0 ∨ m.LN (2 * h + s) = 0
  --> hv : 9223372039002259456 = v
  · have e := ‹_ ∨ m.LN _ = 0›.elim id fun e => by rw [e, sum_range_zero]
    --> e : ∑ x ∈ range (m.LN (2 * h + s)), (hw 0 g r (3 + (rev (m.LS (2 * h + s) x) + 1)) - hw 0 g r (3 + rev (m.LS (2 * h + s) x))) = 0
    simp only [Tr3, z e, e] at M
    --> M : Tri 0 0 0 (0 / 4294967296) L
    obtain rfl : 0 = L := by simpa using M.2
    --> ⊢ |↑v - 9223372039002259456 - 0 / ↑(Dn g r)| ≤ ↑(RE 0 g r) * ↑(En h c) / 2
    simp [← hv]; /-> ⊢ 0 ≤ ↑(RE 0 g r) * ↑(En h c) / 2 -/ positivity
  --> h✝ : ¬(∑ x ∈ range (m.LN (2 * h + s)), (hw 0 g r (3 + (rev (m.LS (2 * h + s) x) + 1)) - hw 0 g r (3 + rev (m.LS (2 * h + s) x))) = 0 ∨ m.LN (2 * h + s) = 0)
  --> hv : m.dot tab i (hp 0 g r) (vx s h c) 0 (m.LN (2 * h + s)) (∑ x ∈ range (m.LN (2 * h + s)), (hw 0 g r (3 + (rev (m.LS (2 * h + s) x) + 1)) - hw 0 g r (3 + rev (m.LS (2 * h + s) x)))) = v
  · simp only [dot, if_true] at hv
    --> hv : (fin tab i (hp 0 g r) (CE (vx s h c)) … (∑ x ∈ range (m.LN (2 * h + s)), one tab i (knF tab i) (hp 0 g r) 32 (m.CY (x * 524288 + vx s h c))) (fun K => ∑ x ∈ range (m.LN (2 * h + s)), one tab i K (hp 0 g r) 32 (m.CY (x * 524288 + vx s h c))) fun x => 0) = v
    simpa [mult] using fin_spec hv hM ((ite_one n.node).2.1 0 three_pos) M rfl (n'.ce hs)

theorem Run.dec (p : m.Pr k h g) {j z} (e : m.TD z = (3 * k + j) * cW + r * 65536 + c / 32) (hi : z * 32 + c % 32 = i)
    (b : 13312 ≤ z ∧ j < 3 ∧ r < 65536 ∧ c / 32 < 65536) : m.U i ≤ cM ∧ ∃ tab, Ok tab m.U i ∧
    (if j = 0 then m.row tab i (vx 0 g r) (CV (32 * CP h + c)) else m.entry tab i (3 * k + j) h g r c) = m.U i := by
  have i1 : i / 32 = z ∧ i % 32 = c % 32 := by omega
  obtain ⟨hM, tab, ok, E⟩ := hm.eq i (by have := hm.top p.1; rw [i1.1]; /-> this : k + 1600 * m.y < 160000 ∧ 1600 ≤ k ∧ k / 40 ≠ 2420 ∧ (k / 40 / 40 + m.y) * 40 + k % 40 ≠ 2420  ⊢ m.TD z ≠ 0 ∧ ¬i < 425984 -/ omega)
  --> hM : m.U i ≤ 18446744073709551615;  tab : ℕ → ℕ;  ok : Ok tab m.U i;  E : m.U i = m.body tab i
  refine ⟨hM, tab, ok, ?_⟩
  --> ⊢ (if j = 0 then m.row tab i (vx 0 g r) (CV (32 * CP h + c)) else m.entry tab i (3 * k + j) h g r c) = m.U i
  have d : m.TD z / cW = 3 * k + j ∧ m.TD z / 65536 = (3 * k + j) * 65536 + r ∧ m.TD z % 65536 = c / 32 := by clear * - e b; omega
  have md : m.mode (3 * k + j) = 0 ↔ j = 0 := by clear * - b; simp only [mode]; /-> ⊢ (if (3 * k + j) % 3 = 0 then 0 else if (3 * k + j) % 3 = 2 then 1 else if (3 * k + j) / 3 = m.ka then 2 else if Numerics.pos m.a m.y ((3 * k + j) / 3 / 40) < Numerics.pos 38 0 (up m.y 0 ((3 * k + j) / 3 / 40) ((3 * k + j) / 3 % 40)) then 3 else if Numerics.pos 38 0 (up m.y 0 ((3 * k + j) / 3 / 40) ((3 * k + j) / 3 % 40)) < Numerics.pos m.a m.y ((3 * k + j) / 3 / 40) then 4 else 5) = 0 ↔ j = 0 -/ split_ifs <;> simp <;> omega
  simp only [E, body, TJ, TW, i1, d, md, show (3 * k + j) / 3 = k by omega, (hm.laid p).2, Nat.mul_add_mod_of_lt b.2.2.1, Nat.div_add_mod']
  --> ⊢ … = if ¬(if j = 0 then 32 * (CP h + c / 32) + 1 else 0) = 0 then m.row tab i (vx 0 g r) (CV ((if j = 0 then 32 * (CP h + c / 32) + 1 else 0) - 1 + c % 32)) else m.entry tab i (3 * k + j) h g r c
  by_cases e : j = 0 <;> simp only [e, ↓reduceIte, Nat.succ_ne_zero, not_false_eq_true, not_true_eq_false]
  --> e : j = 0  ⊢ … = m.row tab i (vx 0 g r) (CV (32 * (CP h + c / 32) + 1 - 1 + c % 32))
  rw [Nat.add_sub_cancel, mul_add, add_assoc, Nat.div_add_mod]

theorem Run.tile (p : m.Pr k h g) {j u v} (T : m.Tile (3 * k + j) u v) (b : 0 < j ∧ j < 3 ∧ r < u ∧ c < v ∧ u < 65536 ∧ v < 65536) :
    ∃ tab i, Ok tab m.U i ∧ m.U (spot (m.RA (3 * k + j)) u r c) ≤ cM ∧ m.entry tab i (3 * k + j) h g r c = m.U (spot (m.RA (3 * k + j)) u r c) := by
  obtain ⟨hM, tab, ok, E⟩ := hm.dec p (T.2.2 r (by omega) (c / 32) (by omega)) rfl (by have := T.1; /-> this : 13312 ≤ m.RA (3 * k + j)  ⊢ 13312 ≤ m.RA (3 * k + j) + c / 32 * u + r ∧ j < 3 ∧ r < 65536 ∧ c / 32 < 65536 -/ omega)
  --> hM : m.U ((m.RA (3 * k + j) + c / 32 * u + r) * 32 + c % 32) ≤ 18446744073709551615;  tab : ℕ → ℕ
  --> ok : Ok tab m.U ((m.RA (3 * k + j) + c / 32 * u + r) * 32 + c % 32)
  --> E : (if j = 0 then m.row tab ((m.RA (3 * k + j) + c / 32 * u + r) * 32 + c % 32) (vx 0 g r) (CV (32 * CP h + c)) else m.entry tab ((m.RA (3 * k + j) + c / 32 * u + r) * 32 + c % 32) (3 * k + j) h g r c) = m.U ((m.RA (3 * k + j) + c / 32 * u + r) * 32 + c % 32)
  rw [if_neg b.1.ne'] at E
  --> E : m.entry tab ((m.RA (3 * k + j) + c / 32 * u + r) * 32 + c % 32) (3 * k + j) h g r c = m.U ((m.RA (3 * k + j) + c / 32 * u + r) * 32 + c % 32)
  exact ⟨tab, _, ok, hM, E⟩

theorem Run.flip (e : h / 40 + m.y = g / 40) (hr : r < SZ g) (hc : c < SZ h) : m.BB 1 g r h c = m.BB 0 h c g r := by
  rw [BB, BB, show pair m.y 1 g (h % 40) = pair m.y 0 h (g % 40) by simp [pair, up]; /-> ⊢ (g / 40 - m.y) * 40 + h % 40 = h -/ omega]
  --> ⊢ (if m.LV (pair m.y 0 h (g % 40)) = 0 then 0 else ↑(m.U (spot (m.RA (3 * pair m.y 0 h (g % 40) + 1 + 1)) (SZ h) c r)) - 9223372039002259456) = if m.LV (pair m.y 0 h (g % 40)) = 0 then 0 else ↑(m.U (spot (m.RA (3 * pair m.y 0 h (g % 40) + 1 + 0)) (SZ g) r c)) - 9223372039002259456
  split_ifs with l; /-> l : m.LV (pair m.y 0 h (g % 40)) = 0  ⊢ 0 = 0 -/ rfl
  --> l : ¬m.LV (pair m.y 0 h (g % 40)) = 0
  --> ⊢ ↑(m.U (spot (m.RA (3 * pair m.y 0 h (g % 40) + 1 + 1)) (SZ h) c r)) - 9223372039002259456 = ↑(m.U (spot (m.RA (3 * pair m.y 0 h (g % 40) + 1 + 0)) (SZ g) r c)) - 9223372039002259456
  obtain ⟨T, a, b, -⟩ := hm.laid ⟨l, e, rfl⟩
  --> T : m.Laid (pair m.y 0 h (g % 40)) h (SZ g);  a : h < 4841;  b : g < 4841
  obtain ⟨tab, i, -, hM, E⟩ := hm.tile ⟨l, e, rfl⟩ T.2.1 ⟨by omega, by omega, hc, hr, (nd_of a hc).2, (nd_of b hr).2⟩
  --> tab : ℕ → ℕ;  i : ℕ
  --> hM : m.U (spot (m.RA (3 * pair m.y 0 h (g % 40) + 2)) (SZ h) c r) ≤ 18446744073709551615
  --> E : m.entry tab i (3 * pair m.y 0 h (g % 40) + 2) h g c r = m.U (spot (m.RA (3 * pair m.y 0 h (g % 40) + 2)) (SZ h) c r)
  simp [entry, mode, hr] at E
  --> E : (if spot (m.RA (3 * pair m.y 0 h (g % 40) + 1)) (SZ g) r c < i then m.U (spot (m.RA (3 * pair m.y 0 h (g % 40) + 1)) (SZ g) r c) else 18446744073709551616) = …
  rw [← E] at hM ⊢; /-> hM : (if spot (m.RA (3 * pair m.y 0 h (g % 40) + 1)) (SZ g) r c < i then m.U (spot (m.RA (3 * pair m.y 0 h (g % 40) + 1)) (SZ g) r c) else 18446744073709551616) ≤ 18446744073709551615  ⊢ ↑(if spot (m.RA (3 * pair m.y 0 h (g % 40) + 1)) (SZ g) r c < i then m.U (spot (m.RA (3 * pair m.y 0 h (g % 40) + 1)) (SZ g) r c) else 18446744073709551616) - 9223372039002259456 = … -/ rw [if_pos (guard hM)]

theorem Run.full (p : m.Pr k h g) (hr : r < SZ g) (hc : c < SZ h) {x P Q} (hx : m.U (spot (m.RA (3 * k + 1)) (SZ g) r c) = x)
    (hP : Numerics.pos m.a m.y h = P) (hQ : Numerics.pos 38 0 g = Q) : x ≤ cM ∧ if k = m.ka then m.I h r c = x else
    letI μ := if P = Q then mult (if m.LV k = 3 then 1 else 2) h else 1
    |x - cB - μ * if P < Q then AV g r (m.BB 0 h c) else if Q < P then AV h c (m.BB 1 g r) else AV h c fun e i => AV g r (m.BB 0 e i)|
      ≤ μ / 2 * EH 1 h c * EH 0 g r ∨ 76 < m.a := by
  obtain ⟨T, a, b, -⟩ := hm.laid p
  --> T : m.Laid k h (SZ g);  a : h < 4841;  b : g < 4841
  obtain ⟨n, s⟩ := nd_of b hr; obtain ⟨n', s'⟩ := nd_of a hc
  --> n : Nd g r;  s : SZ g < 65536;  n' : Nd h c;  s' : SZ h < 65536
  obtain ⟨tab, i, ok, hM, E⟩ := hm.tile p T.1 ⟨by omega, by omega, hr, hc, s, s'⟩
  --> tab : ℕ → ℕ;  i : ℕ;  ok : Ok tab m.U i
  --> hM : m.U (spot (m.RA (3 * k + 1)) (SZ g) r c) ≤ 18446744073709551615
  --> E : m.entry tab i (3 * k + 1) h g r c = m.U (spot (m.RA (3 * k + 1)) (SZ g) r c)
  obtain ⟨-, hh, -, -, -, -, n3, n4, n5⟩ := ite_one n'.node
  --> hh : ∀ t < 3, header t h c = 1;  n3 : En h c ≤ EH 0 h c;  n4 : RE 0 h c ≤ EH 0 h c
  --> n5 : Dn h c * RE 1 h c + ∑ d ∈ range 40, load (key h c + rev d) (src h d) ≤ Dn h c * EH 1 h c
  obtain ⟨-, -, -, -, -, -, n1, n2, -⟩ := ite_one n.node
  --> n1 : En g r ≤ EH 0 g r;  n2 : RE 0 g r ≤ EH 0 g r
  have n6 := (H.out.2.2.2.2.2.2.1.2.2.2 h a).2.2 c hc
  --> n6 : EH 0 h c ≤ EH 1 h c
  replace T := T.2.2
  --> T : m.mode (3 * k + 1) ≠ 5 ∨ 13312 ≤ m.RA (3 * k) ∧ m.RA (3 * k) + SZ g * wd h < 67108864 ∧ wd h < 65536 ∧ ∀ r < SZ g, ∀ t < wd h, m.TD (m.RA (3 * k) + r * wd h + t) = 3 * k * 4294967296 + r * 65536 + t
  simp only [entry, mode, hx, show (3 * k + 1) / 3 = k by omega, show (3 * k + 1) % 3 = 1 by omega, (hm.laid p).2, hP, hQ, Nat.add_sub_cancel] at hM E T
  --> hM : x ≤ 18446744073709551615
  --> T : (if 1 = 0 then 0 else if 1 = 2 then 1 else if k = m.ka then 2 else if P < Q then 3 else if Q < P then 4 else 5) ≠ 5 ∨ …
  refine ⟨hM, ?_⟩
  --> ⊢ if k = m.ka then m.I h r c = x else |↑x - 9223372039002259456 - ↑(if P = Q then mult (if m.LV k = 3 then 1 else 2) h else 1) * if P < Q then AV g r (m.BB 0 h c) else if Q < P then AV h c (m.BB 1 g r) else AV h c fun e i => AV g r (m.BB 0 e i)| ≤ ↑(if P = Q then mult (if m.LV k = 3 then 1 else 2) h else 1) / 2 * ↑(EH 1 h c) * ↑(EH 0 g r) ∨ 76 < m.a
  obtain ⟨t, e, ht⟩ : ∃ t, (if m.LV k = 3 then 1 else 2) = t ∧ 0 < t ∧ t < 3 := ⟨_, rfl, by split <;> omega⟩
  rw [e] at E ⊢; clear e hx
  --> ⊢ if k = m.ka then m.I h r c = x else |↑x - 9223372039002259456 - ↑(if P = Q then mult t h else 1) * …| ≤ ↑(if P = Q then mult t h else 1) / 2 * ↑(EH 1 h c) * ↑(EH 0 g r) ∨ 76 < m.a
  by_cases c0 : k = m.ka; /-> c0 : k = m.ka -/ simpa [c0] using E
  --> c0 : ¬k = m.ka
  rw [if_neg c0]; refine (le_or_gt m.a 76).imp_left fun ha => ?_
  --> ha : m.a ≤ 76
  --> ⊢ |↑x - 9223372039002259456 - ↑(if P = Q then mult t h else 1) * if P < Q then AV g r (m.BB 0 h c) else if Q < P then AV h c (m.BB 1 g r) else AV h c fun e i => AV g r (m.BB 0 e i)| ≤ ↑(if P = Q then mult t h else 1) / 2 * ↑(EH 1 h c) * ↑(EH 0 g r)
  have R : (Q < P → (h - 1) / 40 + m.y = g / 40) ∧ (P < Q → h / 40 + m.y = (g - 1) / 40) := by
    have := p.2.1; clear E T n5; unfold Numerics.pos at hP hQ; /-> hP : (128 * (h / 40 + m.y) + if h % 40 = 0 then 0 else h % 40 + m.a) = P;  hQ : (128 * (g / 40 + 0) + if g % 40 = 0 then 0 else g % 40 + 38) = Q;  this : h / 40 + m.y = g / 40 -/ split_ifs at hP hQ <;> omega
  rcases lt_trichotomy P Q with l | rfl | l; rotate_left 2
  --> l : Q < P
  · grw [← n6, ← n4, ← n1]
    --> ⊢ … ≤ … * ↑(RE 0 h c) * ↑(En g r)
    simpa [l, l.not_gt, l.ne', div_eq_inv_mul, mul_assoc] using hm.row (s := 1) ok one_lt_two n' n (by simpa [c0, l, l.not_gt] using E) hM (.inr ⟨rfl, R.1 l⟩)
  --> l : P < Q
  · grw [← n6, ← n3, ← n2, mul_right_comm]
    --> ⊢ … ≤ … * ↑(RE 0 g r) * ↑(En h c)
    simpa [l, l.ne, div_eq_inv_mul, mul_assoc] using hm.row (s := 0) ok two_pos n n' (by simpa [c0, l] using E) hM (.inl ⟨rfl, R.2 l⟩)
  --> hQ : Numerics.pos 38 0 g = P
  --> T : (if 1 = 0 then 0 else if 1 = 2 then 1 else if k = m.ka then 2 else if P < P then 3 else if P < P then 4 else 5) ≠ 5 ∨ …
  --> R : (P < P → (h - 1) / 40 + m.y = g / 40) ∧ (P < P → h / 40 + m.y = (g - 1) / 40)
  --> ⊢ |↑x - 9223372039002259456 - ↑(if P = P then mult t h else 1) * if P < P then AV g r (m.BB 0 h c) else if P < P then AV h c (m.BB 1 g r) else …| ≤ ↑(if P = P then mult t h else 1) / 2 * ↑(EH 1 h c) * ↑(EH 0 g r)
  simp only [c0, lt_irrefl, ↓reduceIte, Nat.reduceEqDiff] at E T ⊢
  --> E : m.dot tab i (hp t h c) (vx 0 g r) (32 * (m.RA (3 * k) - 12288 + r * wd h)) 1 (hw t h c 43 - hw t h c 3) = x
  --> T : 5 ≠ 5 ∨ 13312 ≤ m.RA (3 * k) ∧ m.RA (3 * k) + SZ g * wd h < 67108864 ∧ wd h < 65536 ∧ ∀ r < SZ g, ∀ t < wd h, m.TD (m.RA (3 * k) + r * wd h + t) = 3 * k * 4294967296 + r * 65536 + t
  --> ⊢ |↑x - 9223372039002259456 - ↑(mult t h) * …| ≤ ↑(mult t h) / 2 * ↑(EH 1 h c) * ↑(EH 0 g r)
  obtain ⟨t1, t2, t3, t4⟩ := T.resolve_left (· rfl)
  --> t1 : 13312 ≤ m.RA (3 * k);  t2 : m.RA (3 * k) + SZ g * wd h < 67108864;  t3 : wd h < 65536
  --> t4 : ∀ r < SZ g, ∀ t < wd h, m.TD (m.RA (3 * k) + r * wd h + t) = 3 * k * 4294967296 + r * 65536 + t
  have row (d) (hd : d < 40) (_ : src h d < h) : src h d / 40 + m.y = (g - 1) / 40 := by
    have := p.2.1; clear E T t4 n5; unfold Numerics.pos src at *; /-> hP : (128 * (h / 40 + m.y) + if h % 40 = 0 then 0 else h % 40 + m.a) = P;  hQ : (128 * (g / 40 + 0) + if g % 40 = 0 then 0 else g % 40 + 38) = P;  x✝ : (h - 1) / 40 * 40 + d < h;  this : h / 40 + m.y = g / 40  ⊢ ((h - 1) / 40 * 40 + d) / 40 + m.y = (g - 1) / 40 -/ split_ifs at hP hQ <;> omega
  grw [← hr] at t2; clear T hP hQ n3 n4 n6
  --> t2 : m.RA (3 * k) + r * wd h < 67108864
  generalize hb : 32 * _ = b at E
  --> b : ℕ;  hb : 32 * (m.RA (3 * k) - 12288 + r * wd h) = b
  --> E : m.dot tab i (hp t h c) (vx 0 g r) b 1 (hw t h c 43 - hw t h c 3) = x
  have G := col E n' ok ht.2 hM rfl (by omega) rfl (n.ce (by omega))
  --> G : |↑x - 9223372039002259456 - ↑(mult t h) * ((∑ d ∈ range 40, SL (key h c + rev d) (rd m.U t b)) / ↑(Dn h c))| ≤ ↑(mult t h) * (↑(RE (min t 1) h c) * ↑(En g r) / 2)
  rw [min_eq_right ht.1] at G
  --> G : … ≤ ↑(mult t h) * (↑(RE 1 h c) * ↑(En g r) / 2)
  have C : |∑ d ∈ range 40, SL (key h c + rev d) (rd m.U t b) - ∑ d ∈ range 40, SX h c d fun i => AV g r (m.BB 0 (src h d) i)|
      ≤ (∑ d ∈ range 40, load (key h c + rev d) (src h d) : ℕ) * (RE 0 g r / 2) := by
    clear G E n5
    grw [← sum_sub_distrib, abs_sum_le_sum_abs, Nat.cast_sum, sum_mul]
    --> ⊢ ∑ i ∈ range 40, |SL (key h c + rev i) (rd m.U t b) - SX h c i fun i_1 => AV g r (m.BB 0 (src h i) i_1)| ≤ ∑ i ∈ range 40, ↑(load (key h c + rev i) (src h i)) * (↑(RE 0 g r) / 2)
    refine sum_le_sum fun d hd => ?_
    --> d : ℕ;  hd : d ∈ range 40
    --> ⊢ |SL (key h c + rev d) (rd m.U t b) - SX h c d fun i => AV g r (m.BB 0 (src h d) i)| ≤ ↑(load (key h c + rev d) (src h d)) * (↑(RE 0 g r) / 2)
    simp only [SX, SL, CS, load, ← sum_product']
    grw [← sum_sub_distrib, abs_sum_le_sum_abs, Nat.cast_sum, sum_mul]
    refine sum_le_sum fun ⟨p, u⟩ hp => ?_
    --> x✝ : ℕ × ℕ;  p u : ℕ;  hp : (p, u) ∈ range (fs (key h c + rev d)) ×ˢ range 7
    --> ⊢ |wq (FC (key h c + rev d) + (p, u).1) (p, u).2 * rd m.U t b (FC (key h c + rev d) + (p, u).1) (p, u).2 - wq (FC (key h c + rev d) + (p, u).1) (p, u).2 * AV g r (m.BB 0 (src h d) (ix (FC (key h c + rev d) + (p, u).1) (p, u).2))| ≤ ↑(Numerics.dist (qq (FC (key h c + rev d) + (p, u).1) (p, u).2) 402685952 * En (src h d) (ix (FC (key h c + rev d) + (p, u).1) (p, u).2)) * (↑(RE 0 g r) / 2)
    simp only [mem_product, mem_range] at hd hp
    --> hd : d < 40;  hp : p < fs (key h c + rev d) ∧ u < 7
    rw [← mul_sub, abs_mul, Nat.cast_mul, abs_wq, mul_assoc, ← mul_div_assoc, mul_comm (En .. : ℝ)]
    --> ⊢ |…| * |… - …| ≤ |wq (FC (key h c + rev d) + (p, u).1) (p, u).2| * (↑(RE 0 g r) * ↑(En (src h d) …) / 2)
    refine mul_le_mul_of_nonneg_left ?_ (abs_nonneg _)
    --> ⊢ |rd m.U t b (FC (key h c + rev d) + (p, u).1) (p, u).2 - AV g r (m.BB 0 (src h d) (ix (FC (key h c + rev d) + (p, u).1) (p, u).2))| ≤ ↑(RE 0 g r) * ↑(En (src h d) (ix (FC (key h c + rev d) + (p, u).1) (p, u).2)) / 2
    obtain ⟨s1, -, s2⟩ := n'.slot hd hp.1
    --> s1 : src h d < h
    --> s2 : ∀ u < 7, edge h c d (7 * p + u) (ix (FC (key h c + rev d) + p) u) (jx (FC (key h c + rev d) + p) u) (qq (FC (key h c + rev d) + p) u) = 1
    obtain ⟨e1, e2, e3, e4, -⟩ := ite_one (s2 u hp.2)
    --> e1 : ix (FC (key h c + rev d) + p) u < NZ (src h d);  e2 : ix (FC (key h c + rev d) + p) u < 65536
    --> e3 : SP h (rev d) ≤ jx (FC (key h c + rev d) + p) u ∧ jx (FC (key h c + rev d) + p) u < SP h (rev d + 1)
    --> e4 : CL (32 * CP h + jx (FC (key h c + rev d) + p) u) = (src h d * 65536 + ix (FC (key h c + rev d) + p) u) * 4 + if En (src h d) (ix (FC (key h c + rev d) + p) u) = 1 then 3 else 1
    dsimp only
    --> ⊢ |rd m.U t b (FC (key h c + rev d) + p) u - AV g r (m.BB 0 (src h d) (ix (FC (key h c + rev d) + p) u))| ≤ ↑(RE 0 g r) * ↑(En (src h d) (ix (FC (key h c + rev d) + p) u)) / 2
    generalize FC _ + p = s at e1 e2 e3 e4 ⊢
    --> s : ℕ;  e1 : ix s u < NZ (src h d);  e2 : ix s u < 65536
    --> e3 : SP h (rev d) ≤ jx s u ∧ jx s u < SP h (rev d + 1)
    --> e4 : CL (32 * CP h + jx s u) = (src h d * 65536 + ix s u) * 4 + if En (src h d) (ix s u) = 1 then 3 else 1
    --> ⊢ |rd m.U t b s u - AV g r (m.BB 0 (src h d) (ix s u))| ≤ ↑(RE 0 g r) * ↑(En (src h d) (ix s u)) / 2
    have : jx s u / 32 < wd h := by have := H.out.2.1.2 h a 40 (by omega) (rev d + 1) (by unfold rev; omega); unfold wd; /-> this : SP h (rev d + 1) ≤ SP h 40  ⊢ jx s u / 32 < (SP h 40 + 31) / 32 -/ omega
    obtain ⟨hM, tab, ok, E⟩ := hm.dec (j := 0) (i := b + cL + ox t s u) ‹_› (by rw [add_zero]; exact t4 r hr _ this) (by rw [ox, if_neg ht.1.ne']; omega) (by omega)
    --> ok✝ : Ok tab✝ m.U i;  hM : m.U (b + 393216 + ox t s u) ≤ 18446744073709551615
    --> ok : Ok tab m.U (b + 393216 + ox t s u)
    --> E : (if 0 = 0 then m.row tab (b + 393216 + ox t s u) (vx 0 g r) (CV (32 * CP h + jx s u)) else m.entry tab (b + 393216 + ox t s u) (3 * k + 0) h g r (jx s u)) = m.U (b + 393216 + ox t s u)
    replace e4 : CL (32 * CP h + jx s u) / 4 = src h d * 65536 + ix s u := by clear * - e4; split at e4 <;> omega
    rw [if_pos rfl, CV, e4, Nat.mul_add_mod_of_lt e2, show CL (32 * CP h + jx s u) / cS = src h d by clear * - e4 e2; omega] at E
    --> E : m.row tab (b + 393216 + ox t s u) (vx 0 g r) (vx 0 (src h d) (ix s u)) = m.U (b + 393216 + ox t s u)
    exact hm.row ok two_pos n ⟨by omega, e1⟩ E hM (.inl ⟨rfl, row d hd s1⟩)
  have hD := n'.pos
  --> hD : 0 < ↑(Dn h c)
  rw [AV]
  --> ⊢ |↑x - 9223372039002259456 - ↑(mult t h) * ((∑ d ∈ range 40, SX h c d fun i => AV g r (m.BB 0 (src h d) i)) / ↑(Dn h c))| ≤ …
  refine (abs_sub_le ..).trans ((add_le_add_left G _).trans ?_)
  --> ⊢ ↑(mult t h) * (↑(RE 1 h c) * ↑(En g r) / 2) + |↑(mult t h) * ((∑ d ∈ range 40, SL (key h c + rev d) (rd m.U t b)) / ↑(Dn h c)) - …| ≤ …
  grw [← mul_sub, ← sub_div, abs_mul, abs_div, C, Nat.abs_cast, Nat.abs_cast, n1, n2]
  --> ⊢ ↑(mult t h) * (↑(RE 1 h c) * ↑(EH 0 g r) / 2) + ↑(mult t h) * (↑(∑ d ∈ range 40, load (key h c + rev d) (src h d)) * (↑(EH 0 g r) / 2) / ↑(Dn h c)) ≤ …
  clear * - n5 hD
  generalize ∑ d ∈ range 40, load _ _ = l at *
  --> l : ℕ;  n5 : Dn h c * RE 1 h c + l ≤ Dn h c * EH 1 h c
  --> ⊢ … + ↑(mult t h) * (↑l * (↑(EH 0 g r) / 2) / ↑(Dn h c)) ≤ …
  rify at n5
  --> n5 : ↑(Dn h c) * ↑(RE 1 h c) + ↑l ≤ ↑(Dn h c) * ↑(EH 1 h c)
  grw [← (div_le_iff₀' hD).2 n5]; apply le_of_eq; /-> ⊢ … = ↑(mult t h) / 2 * ((↑(Dn h c) * ↑(RE 1 h c) + ↑l) / ↑(Dn h c)) * ↑(EH 0 g r) -/ field_simp

end Sl

end Tr
end
end

section -- L.Job


/-! What a successful `job` says about an overlap. -/
open Finset Numerics
noncomputable section
namespace Tr
open Dag Side

def pset (n : ℕ) : Finset Problem.Site := {psite (dJ 0 n), psite (dJ 1 n), psite (dJ 2 n), psite (dJ 3 n)}
theorem psite_inj {p q} : psite p = psite q ↔ p = q := by geo
theorem all_pset {n} {p : _ → Prop} (h : ∀ t < 4, p (psite (dJ t n))) : ∀ s ∈ pset n, p s := by simp [pset, h]
theorem m1_eq [Side] {n} (hp : pins = pset n) (a y p) : mean1 n p = m1 a y p := by simp [mean1, m1, hp, pset, psite_inj]
theorem lv_eq [Side] {n} (hp : pins = pset n) (a y g h) : lv n a y g h = mm a y (pos a y g) (pos 38 0 h) := by
  rw [lv, mean2, mm, m1_eq hp a y, m1_eq hp a y, show Numerics.pos = pos from rfl, m1]; split_ifs <;> trivial

notation "cO" => 13835058057429647360

theorem mulh_spec {u v : ℕ} (hu : u ≤ cM) (hv : v ≤ cM) : |(mulh u v - cO) * 2 ^ 64 - (u - cB : ℝ) * (v - cB)| ≤ 8 * 2 ^ 64 := by
  have e : u * v = 2 ^ 64 * (u / cW * (v / cW)) + cW * (u / cW * (v % cW) + u % cW * (v / cW)) + u % cW * (v % cW) := by
    conv_lhs => rw [← Nat.div_add_mod u cW, ← Nat.div_add_mod v cW]
    --> ⊢ (4294967296 * (u / 4294967296) + u % 4294967296) * (4294967296 * (v / 4294967296) + v % 4294967296) = …
    ring
  have := Nat.mul_le_mul (show u % cW ≤ cW by omega) (show v % cW ≤ cW by omega)
  --> this : u % 4294967296 * (v % 4294967296) ≤ 4294967296 * 4294967296
  have h (u) (hu : u ≤ cM) : ∃ x, (cM - u) / 2 + (cM - u) / 8589934592 = x ∧ 2 ^ 64 * x + cB * u ≤ cB * cM ∧ cB * cM ≤ 2 ^ 63 * (2 * x + 3) + cB * u :=
    ⟨_, rfl, by omega⟩
  obtain ⟨x, x1, x2, x3⟩ := h u hu; obtain ⟨y, y1, y2, y3⟩ := h v hv
  --> x : ℕ;  x1 : (18446744073709551615 - u) / 2 + (18446744073709551615 - u) / 8589934592 = x
  --> x2 : 2 ^ 64 * x + 9223372039002259456 * u ≤ 9223372039002259456 * 18446744073709551615
  --> x3 : 9223372039002259456 * 18446744073709551615 ≤ 2 ^ 63 * (2 * x + 3) + 9223372039002259456 * u
  --> y : ℕ;  y1 : (18446744073709551615 - v) / 2 + (18446744073709551615 - v) / 8589934592 = y
  --> y2 : 2 ^ 64 * y + 9223372039002259456 * v ≤ 9223372039002259456 * 18446744073709551615
  --> y3 : 9223372039002259456 * 18446744073709551615 ≤ 2 ^ 63 * (2 * y + 3) + 9223372039002259456 * v
  obtain ⟨z, z1, z2, z3⟩ : ∃ z, mulh u v = z + x + y ∧ 2 ^ 64 * z ≤ u * v ∧ u * v ≤ 2 ^ 64 * (z + 3) := by
    rw [mulh, e, ← x1, ← y1]; clear * - this
    exact ⟨u / cW * (v / cW) + u / cW * (v % cW) / cW + u % cW * (v / cW) / cW, by ring, by omega⟩
  rify at x2 x3 y2 y3 z1 z2 z3; rw [abs_le]; constructor <;> linarith only [x2, x3, y2, y3, z1, z2, z3]

def Mem.get (m : Mem) (h r c : ℕ) : ℕ := m.X (spot (m.GA h) (nr m.a m.y h) r c)

theorem Mem.run {m : Mem} {Z IL inj} (hT : job.T m.a m.y Z m.DD m.CA IL inj cL = m.X) (hZ : ∀ x, Z x x = 0)
    (hi : ∀ x t i, (if i < IL then inj x t i else x) = x + m.ad t i) (hD : ∀ c, ¬c < m.NC → m.DD c = 2) (h : m.X (32 * m.NC - 1) ≤ cM) (i) {d}
    (e : m.DD (i / 32) = d) (c : d ≠ 2 ∧ cL ≤ i) : i < 32 * m.NC ∧ m.X i ≤ cM ∧ ∃ tab, Ok tab m.X i ∧ m.X i = body tab i m.CA d + m.ad (d % 65536) i := by
  have T {i} := T_eq (i := i) hT hZ
  --> T : ∀ {i : ℕ}, ¬i < 393216 → ∃ tab, (∀ x ≤ i - 1, tab x = m.X x) ∧ ∃ x, x = body tab i m.CA (m.DD (i / 32)) ∧ m.X i = if i < IL then inj x (m.DD (i / 32) % 65536) i else x
  simp only [exists_eq_left, hi] at T
  --> T : ∀ {i : ℕ}, ¬i < 393216 → ∃ tab, (∀ x ≤ i - 1, tab x = m.X x) ∧ m.X i = body tab i m.CA (m.DD (i / 32)) + m.ad (m.DD (i / 32) % 65536) i
  have h (k) (hk : k ≤ 32 * m.NC - 1) : m.X k ≤ cM := by
    refine Nat.decreasingInduction (fun k _ h => ?_) h hk
    --> hk : k✝ ≤ 32 * m.NC - 1;  x✝ : k < 32 * m.NC - 1;  h : m.X (k + 1) ≤ 18446744073709551615
    by_cases c : k < cL
    --> c : k < 393216
    · exact ((congrFun hT k).symm.trans ((job.T.eq_def ..).trans (if_pos c))).trans_le (by omega)
    --> c : ¬k < 393216
    obtain ⟨tab, a, b⟩ := @T (k + 1) (by omega)
    --> tab : ℕ → ℕ;  a : ∀ x ≤ k + 1 - 1, tab x = m.X x
    --> b : m.X (k + 1) = body tab (k + 1) m.CA (m.DD ((k + 1) / 32)) + m.ad (m.DD ((k + 1) / 32) % 65536) (k + 1)
    rw [b, body, core] at h
    exact a k le_rfl ▸ fin_le (le_of_add_le_left h)
  have l : i < 32 * m.NC := by have := hD (i / 32); /-> this : ¬i / 32 < m.NC → m.DD (i / 32) = 2 -/ omega
  obtain ⟨tab, a, b⟩ := T c.2.not_gt
  --> tab : ℕ → ℕ;  a : ∀ x ≤ i - 1, tab x = m.X x
  --> b : m.X i = body tab i m.CA (m.DD (i / 32)) + m.ad (m.DD (i / 32) % 65536) i
  exact ⟨l, h i (by omega), tab, fun x hx => ⟨a x hx, a x hx ▸ h x (by omega)⟩, e ▸ b⟩

structure Fits (m : Mem) (s : Sl) (n : ℕ) : Prop where
  eq : s.a = m.a ∧ s.y = m.y ∧ s.ka = 1600 * dJ 7 n ∧ s.I = m.get
  lv k : s.LV k = if k < s.ka ∨ 1600 * dJ 8 n < k ∨ SZ (k / 40) = 0 ∨ SZ ((k / 40 / 40 + s.y) * 40 + k % 40) = 0 then 0
    else lv n m.a m.y (k / 40) ((k / 40 / 40 + s.y) * 40 + k % 40)
  run : s.Run

def Sl.GT (s : Sl) (n k r c : ℕ) := if k ≤ dJ 7 n then s.I (40 * k) r c else s.U (spot (s.RA (4800 * k + 1)) (SZ (40 * (k + s.y))) r c)

variable [H : Fact Facts]

theorem job_spec {a y z k x} (hk : top y z - y = k) (e : job a y z = x) (hx : 0 ≤ x) : ∃ m : Mem, m.a = a ∧ m.y = y ∧ m.z = z ∧ m.NG = 40 * k + 1 ∧ m.Run ∧
    (z = 0 ∨ ∀ g < 4841, ∀ r < SZ g, m.get g r r - cB ≤ NB z g r) ∧ (z = 0 → ∃ MR : ℕ → ℝ, x = 1000 + (∑ k ∈ range 4, ∑ j ∈ range (4 ^ k),
      if dJ 0 (rep (4 ^ k + j)) = 7700 + 128 * y + a then co k (4 ^ k + j) * mid y (dJ 8 (rep (4 ^ k + j))) (MR (rep (4 ^ k + j))) else 0) ∧
      ∀ n < 128, rep n = n ∧ dJ 0 n = 7700 + 128 * y + a → 0 < dJ 7 n ∧ dJ 8 n + y < 100 → ∃ s, Fits m s n ∧
      MR n = ∑ r ∈ range (SZ (40 * (dJ 8 n + y))), ∑ c ∈ range (SZ (40 * dJ 8 n)),
      (Dn (40 * dJ 8 n) c * Dn (40 * (dJ 8 n + y)) r * mulh (s.GT n (dJ 8 n) r c) (s.GT n (121 - (dJ 8 n + y)) c r) : ℝ)) := by
  delta job at e
  extract_lets -merge -underBinder +onlyGivenNames Z NG _ _ NC RY GA _ DD CA IL inj placed o1 mask masks at e
  --> Z : ℕ → ℕ → ℕ;  NG : ℕ;  NR✝ RW✝ : ℕ → ℕ;  NC : ℕ;  RY GA RD✝ DD CA : ℕ → ℕ;  IL : ℕ
  --> inj : ℕ → ℕ → ℕ → ℕ;  placed : ℕ → ℕ → ℕ → ℕ → ℕ;  o1 : ℕ;  mask masks : ℕ → ℝ
  clear_value NC RY GA
  have i (p : Prop) {_ : Decidable p} : (if p then 1 else 0) = 1 ↔ p := by simp
  have hZ (x) : Z x x = 0 := by simp [Z]
  have d {p v} {x : ℝ} {_ : Decidable p} (hx : 0 ≤ x) (e : ite p v (-1) = x) := (ite_eq_iff.1 e).resolve_right fun h => by linarith only [h.2, hx]
  --> d : ∀ {p : Prop} {v x : ℝ} {x_1 : Decidable p}, 0 ≤ x → (if p then v else -1) = x → p ∧ v = x
  have d' {w u v} {_ : Decidable (0 < Z w w)} (e : ite (0 < Z w w) u v = x) := (if_neg (by simp [hZ])).symm.trans e
  --> d' : ∀ {w : ℕ} {u v : ℝ} {x_1 : Decidable (0 < Z w w)}, (if 0 < Z w w then u else v) = x → v = x
  obtain ⟨h2, e⟩ := d hx e
  --> h2 : ∀ h < NG, on a h = 0 ∨ NZ h = 0 ∨ 12288 ≤ GA h ∧ GA h + NZ h / 32 * nr a y h < 67108864 ∧ 32 * CP h + SP h 40 < 1073741824 ∧ ∀ r < nr a y h, placed (mate a y h) h r (RY (job.RB NR✝ h + r)) = 1
  obtain ⟨⟨h1, h3⟩, e⟩ := d hx (d' (d' e))
  --> e : (if z = 0 then masks (7700 + 128 * y + a) else 0) = x
  --> h1 : job.T a y Z DD CA IL inj o1 (32 * NC - 1) ≤ 18446744073709551615
  --> h3 : z = 0 ∨ ∀ e < 4841, ∀ r < SZ e, job.T a y Z DD CA IL inj o1 (spot (GA e) (nr a y e) r r) - 9223372039002259456 ≤ NB z e r
  simp only [placed, i] at h2
  refine ⟨⟨a, y, z, NG, NC, DD, GA, job.T a y Z DD CA IL inj o1, fun h r => RY (job.RB _ h + r)⟩, rfl, rfl, rfl, by simp [NG, hk],
    ⟨Mem.run (IL := IL) (inj := inj) ?_ hZ (fun x t i => ?_) (fun _ h => if_neg h) h1, h2⟩, h3, ?_⟩ <;> clear * - H hZ e d hx i
  · simp only [o1, low_eq]; /-> ⊢ job.T a y Z DD { a := a, y := y, z := z, NG := NG, NC := NC, DD := DD, GA := GA, X := job.T a y Z DD CA IL inj 393216, W := fun h r => RY (job.RB NR✝ h + r) }.CA IL inj 393216 = job.T a y Z DD CA IL inj 393216 -/ rfl
  --> hx : 0 ≤ x✝;  e : (if z = 0 then masks (7700 + 128 * y + a) else 0) = x✝;  x t i : ℕ
  --> ⊢ (if i < IL then inj x t i else x) = x + { a := a, y := y, z := z, NG := NG, NC := NC, DD := DD, GA := GA, X := job.T a y Z DD CA IL inj o1, W := fun h r => RY (job.RB NR✝ h + r) }.ad t i
  · simp only [inj, IL, hZ, lt_irrefl, ↓reduceIte, Mem.ad, ite_and, ite_not]; split_ifs <;> rfl
  --> ⊢ z = 0 → ∃ MR, … ∧ ∀ n < 128, … → 0 < dJ 7 n ∧ dJ 8 n + y < 100 → ∃ s, Fits { a := a, y := y, z := z, NG := NG, NC := NC, DD := DD, GA := GA, X := job.T a y Z DD CA IL inj o1, W := fun h r => RY (job.RB NR✝ h + r) } s n ∧ …
  intro hz
  --> hz : z = 0
  rw [if_pos hz] at e
  --> e : masks (7700 + 128 * y + a) = x
  obtain ⟨p, e⟩ := d hx e
  --> p : ∀ n < 128, 0 ≤ (fun n => if rep n = n ∧ dJ 0 n = 7700 + 128 * y + a then mask n else 0) n
  --> e : (1000 + ∑ k ∈ range 4, ∑ j ∈ range (4 ^ k), if dJ 0 (rep (4 ^ k + j)) = 7700 + 128 * y + a then co k (4 ^ k + j) * mid y (dJ 8 (rep (4 ^ k + j))) ((fun n => if rep n = n ∧ dJ 0 n = 7700 + 128 * y + a then mask n else 0) (rep (4 ^ k + j))) else 0) = x
  refine ⟨fun n => if rep n = n ∧ dJ 0 n = 7700 + 128 * y + a then mask n else 0, e.symm, fun n hn c b => ?_⟩
  --> n : ℕ;  hn : n < 128;  c : rep n = n ∧ dJ 0 n = 7700 + 128 * y + a;  b : 0 < dJ 7 n ∧ dJ 8 n + y < 100
  --> ⊢ ∃ s, … ∧ (fun n => if rep n = n ∧ dJ 0 n = 7700 + 128 * y + a then mask n else 0) n = …
  replace p := (p n hn).trans_eq (if_pos c)
  --> p : 0 ≤ mask n
  clear * - H p c b d i hZ
  beta_reduce; rw [if_pos c]
  --> ⊢ ∃ s, … ∧ mask n = …
  generalize e : mask n = x at p ⊢
  --> e : mask n = x;  p : 0 ≤ x  ⊢ ∃ s, … ∧ x = …
  unfold mask at e
  extract_lets -merge -underBinder +onlyGivenNames ka LV _ LN LS mode wd dim RA N2 TD TW TJ CX DT I laid at e
  --> ka : ℕ;  LV LN : ℕ → ℕ;  LS : ℕ → ℕ → ℕ;  mode wd : ℕ → ℕ;  dim : ℕ → ℕ → ℕ;  RA : ℕ → ℕ;  N2 : ℕ
  --> TD TW TJ CX DT : ℕ → ℕ;  I laid : ℕ → ℕ → ℕ → ℕ
  clear_value LS LN N2
  obtain ⟨⟨h1, h2, h3⟩, e⟩ := d p e
  --> h1 : job.U y Z LV LN mode wd dim RA TD TW TJ CX DT I (32 * N2 - 1) ≤ 18446744073709551615
  --> h2 : ∀ k < 200000, LV k = 0 ∨ laid k (k / 40) (SZ (up y 0 (k / 40) (k % 40))) = 1
  --> h3 : ∀ e < 4841, ∀ s < 2, LN (2 * e + s) ≤ 26 ∧ (∀ k < LN (2 * e + s), LS (2 * e + s) k < 40) ∧ ∀ d < 40, (∑ k ∈ range (LN (2 * e + s)), if LS (2 * e + s) k = d then 1 else 0) = min 1 (LV (pair y s e d))
  simp only [laid, i] at h2
  refine ⟨⟨a, y, ka, LV, LN, RA, TD, job.U y Z LV LN mode wd dim RA TD TW TJ CX DT I, LS, I⟩,
    ⟨⟨rfl, rfl, rfl, rfl⟩, fun _ => rfl, Sl.U_eq (Z := Z) (dim := dim) (CX := CX) (N := N2) rfl (fun _ => ite_and ..) rfl hZ (fun _ h => if_neg h) h1, fun h => ?_, h2, h3⟩, e.symm⟩
  --> h : { a := a, y := y, ka := ka, LV := LV, LN := LN, RA := RA, TD := TD, U := job.U y Z LV LN mode wd dim RA TD TW TJ CX DT I, LS := LS, I := I }.LV k✝ ≠ 0
  --> ⊢ k✝ + 1600 * { a := a, y := y, ka := ka, LV := LV, LN := LN, RA := RA, TD := TD, U := job.U y Z LV LN mode wd dim RA TD TW TJ CX DT I, LS := LS, I := I }.y < 160000 ∧ 1600 ≤ k✝ ∧ k✝ / 40 ≠ 2420 ∧ (k✝ / 40 / 40 + { a := a, y := y, ka := ka, LV := LV, LN := LN, RA := RA, TD := TD, U := job.U y Z LV LN mode wd dim RA TD TW TJ CX DT I, LS := LS, I := I }.y) * 40 + k✝ % 40 ≠ 2420
  have := (ite_ne_left_iff.1 h).1
  --> this : ¬(k✝ < ka ∨ 1600 * dJ 8 n < k✝ ∨ SZ (k✝ / 40) = 0 ∨ SZ (up y 0 (k✝ / 40) (k✝ % 40)) = 0)
  simp only [not_or, up, if_true] at this
  --> this : ¬k✝ < ka ∧ ¬1600 * dJ 8 n < k✝ ∧ ¬SZ (k✝ / 40) = 0 ∧ ¬SZ ((k✝ / 40 / 40 + y) * 40 + k✝ % 40) = 0
  clear * - this b H; dsimp only
  --> ⊢ k✝ + 1600 * y < 160000 ∧ 1600 ≤ k✝ ∧ k✝ / 40 ≠ 2420 ∧ (k✝ / 40 / 40 + y) * 40 + k✝ % 40 ≠ 2420
  exact ⟨by omega, by omega, fun e => this.2.2.1 (e ▸ H.out.2.2.2.1.2.1), fun e => this.2.2.2 (e ▸ H.out.2.2.2.1.2.1)⟩

def AW (p q g r : ℕ) (f : ℕ → ℕ → ℝ) := if p < q then f g r else AV g r f

theorem Av_eq (v : Node) (p q f) (h : q ≤ p ∧ (v.g - 1) / 20 = 121 → ∀ i, f 2420 i = 0) : AW p q v.g v.r f = Av p q v fun w => f w.g w.r := by
  unfold AW Av AV
  --> ⊢ (if p < q then f v.g v.r else (∑ d ∈ range 40, SX v.g v.r d (f (src v.g d))) / ↑(Dn v.g v.r)) = if p < q then (fun w => f w.g w.r) v else (D v)⁻¹ • ∑ w, Q v w • (fun w => f w.g w.r) w
  split; /-> h✝ : p < q  ⊢ f v.g v.r = (fun w => f w.g w.r) v -/ rfl
  --> h✝ : ¬p < q
  --> ⊢ (∑ d ∈ range 40, SX v.g v.r d (f (src v.g d))) / ↑(Dn v.g v.r) = (D v)⁻¹ • ∑ w, Q v w • (fun w => f w.g w.r) w
  rw [@Node.SL_eq _ v f Dag.fin, div_eq_inv_mul]
  --> ⊢ (↑(Dn v.g v.r))⁻¹ * ∑ w, qn v.g v.r w.g w.r * Lf v.g f w.g w.r = (D v)⁻¹ • ∑ w, Q v w • (fun w => f w.g w.r) w
  exact congrArg _ (Q_congr (v := v) (A := ℝ) fun w hw => add_eq_left.2 (ite_eq_right_iff.2 fun _ => h (by simp only [grp_node] at hw; omega) _))

variable [Sd : Side] {a y k n : ℕ} {m : Mem} {v w : Node}

def eps (a y : ℕ) (s : Node × Node) : ℝ := mm a y (pos a y s.1.g) (pos 38 0 s.2.g) / 2 * EH 1 s.1.g s.1.r * EH 0 s.2.g s.2.r

theorem Op_eq (hr : v.g / 40 + y = w.g / 40) (f : ℕ → ℕ → ℕ → ℕ → ℝ)
    (z : ∀ e i g r, (2400 < w.g ∨ 2400 < v.g) ∧ e / 40 + y = g / 40 ∧ (e = 2420 ∨ g = 2420) → f e i g r = 0) :
    Op a y (fun v w : Node => f v.g v.r w.g w.r) v w = mm a y (pos a y v.g) (pos 38 0 w.g) *
      AW (pos a y v.g) (pos 38 0 w.g) v.g v.r fun e i => AW (pos 38 0 w.g) (pos a y v.g) w.g w.r (f e i) := by
  rw [Op, Av_eq, Av_congr (v := v) fun u hu => Av_eq _ _ _ _ fun _ _ => z _ _ _ _ (by clear z; simp only [grp_node, Nat.reduceDiv, or_true, and_true] at hu ⊢; /-> u : Node;  hu : pos a y v.g < pos 38 0 w.g ∧ u.g = v.g ∨ pos 38 0 w.g ≤ pos a y v.g ∧ u.g < v.g ∧ v.g ≤ u.g / 40 * 40 + 40;  x✝¹ : pos a y v.g ≤ pos 38 0 w.g ∧ (w.g - 1) / 20 = 121  ⊢ (2400 < w.g ∨ 2400 < v.g) ∧ u.g / 40 + y = 60 -/ geo)]
  --> ⊢ (↑(mm a y (pos a y (grp v)) (pos 38 0 (grp w))) * Av (pos 38 0 (grp w)) (pos a y (grp v)) w fun w' => Av (pos a y (grp v)) (pos 38 0 (grp w)) v fun x => f x.g x.r w'.g w'.r) = … * Av (pos a y v.g) (pos 38 0 w.g) v fun u => Av (pos 38 0 w.g) (pos a y v.g) w fun w => f u.g u.r w.g w.r
  · simp only [Av, grp_node]; split_ifs <;> try rfl
    --> h✝¹ : ¬pos 38 0 w.g < pos a y v.g;  h✝ : ¬pos a y v.g < pos 38 0 w.g
    --> ⊢ … * (D w)⁻¹ • ∑ x, Q w x • (D v)⁻¹ • ∑ x_1, Q v x_1 • f x_1.g x_1.r x.g x.r = ↑(mm a y (pos a y v.g) (pos 38 0 w.g)) * (D v)⁻¹ • ∑ x, Q v x • (D w)⁻¹ • ∑ x_1, Q w x_1 • f x.g x.r x_1.g x_1.r
    simp only [smul_sum]; rw [sum_comm]; congr! 3; simp only [smul_eq_mul]; /-> a✝¹ : x✝¹ ∈ univ;  a✝ : x✝ ∈ univ  ⊢ (D w)⁻¹ * (Q w x✝ * ((D v)⁻¹ * (Q v x✝¹ * f x✝¹.g x✝¹.r x✝.g x✝.r))) = (D v)⁻¹ * (Q v x✝¹ * ((D w)⁻¹ * (Q w x✝ * f x✝¹.g x✝¹.r x✝.g x✝.r))) -/ ring
  --> ⊢ pos 38 0 w.g ≤ pos a y v.g ∧ (v.g - 1) / 20 = 121 → ∀ (i : ℕ), AW (pos 38 0 w.g) (pos a y v.g) w.g w.r (f 2420 i) = 0
  · intro _ _
    --> a✝ : pos 38 0 w.g ≤ pos a y v.g ∧ (v.g - 1) / 20 = 121
    --> ⊢ AW (pos 38 0 w.g) (pos a y v.g) w.g w.r (f 2420 i✝) = 0
    rw [AW, AV]; split; refine z _ _ _ _ ?_; swap
    --> h✝ : ¬pos 38 0 w.g < pos a y v.g
    --> ⊢ (∑ d ∈ range 40, SX w.g w.r d (f 2420 i✝ (src w.g d))) / ↑(Dn w.g w.r) = 0
    refine div_eq_zero_iff.2 (.inl (sum_eq_zero fun d hd => SL_zero fun _ _ _ _ => z _ _ _ _ ?_))
    --> d : ℕ;  hd : d ∈ range 40;  x✝² : x✝³ < fs (key w.g w.r + rev d);  x✝ : x✝¹ < 7
    --> ⊢ (2400 < w.g ∨ 2400 < v.g) ∧ 2420 / 40 + y = src w.g d / 40 ∧ (2420 = 2420 ∨ src w.g d = 2420)
    all_goals clear z; simp only [mem_range, src, Nat.reduceDiv, true_or, and_true] at *; geo

theorem Op_congr (hr : v.g / 40 + y = w.g / 40) {G G' : Node → Node → ℝ} (h : ∀ v' w' : Node, v'.g / 40 + y = w'.g / 40 ∧ v'.g ≤ v.g ∧ w'.g ≤ w.g ∧
    (40 * v.g + w.g % 40 - 1) / 1600 ≤ v'.g / 40 → G v' w' = G' v' w') : Op a y G v w = Op a y G' v w :=
  congrArg _ (Av_congr fun w' hw => Av_congr fun v' hv => h _ _ (by clear h; simp only [grp_node] at *; /-> hw : pos 38 0 w.g < pos a y v.g ∧ w'.g = w.g ∨ pos a y v.g ≤ pos 38 0 w.g ∧ w'.g < w.g ∧ w.g ≤ w'.g / 40 * 40 + 40;  hv : pos a y v.g < pos 38 0 w.g ∧ v'.g = v.g ∨ pos 38 0 w.g ≤ pos a y v.g ∧ v'.g < v.g ∧ v.g ≤ v'.g / 40 * 40 + 40  ⊢ v'.g / 40 + y = w'.g / 40 ∧ v'.g ≤ v.g ∧ w'.g ≤ w.g ∧ (40 * v.g + w.g % 40 - 1) / 1600 ≤ v'.g / 40 -/ geo))

theorem Mem.Run.near (hm : m.Run) (hv : v.g < m.NG) (hr : v.g / 40 + m.y = w.g / 40) (ht : w.g ≤ 2400 ∧ v.g ≤ 2400 ∧ m.a ≤ 76 ∨ m.a = 38 ∧ m.y = 0)
    (hp : ∀ s ∈ pins, cur m.a m.y (v, w) % 128 = 0 ∨ s ≠ psite (cur m.a m.y (v, w))) :
    |m.GG w.g w.r v.g v.r - Op m.a m.y (fun v w : Node => m.GG w.g w.r v.g v.r) v w - (if Mt m.a m.y w.g v.g ∧ v.r = w.r then NU m.z v.g v.r else 0 : ℕ)|
      ≤ eps m.a m.y (v, w) := by
  have nv := v.ne
  --> nv : v.g ≠ 2420
  have e : Mt m.a m.y w.g v.g ↔ pos m.a m.y v.g = pos 38 0 w.g := by clear hp; unfold Mt; /-> ⊢ w.g / 40 = v.g / 40 + m.y ∧ (v.g % 40 = 0 ∧ w.g % 40 = 0 ∨ 0 < v.g % 40 ∧ 0 < w.g % 40 ∧ w.g % 40 + 38 = v.g % 40 + m.a ∧ (v.g ≠ 2420 ∨ m.a ≠ 38)) ↔ pos m.a m.y v.g = pos 38 0 w.g -/ geo
  have c : pos m.a m.y v.g % 128 = 0 ↔ v.g % 40 = 0 := by clear hp e; geo
  replace hp : m1 m.a m.y (max (pos m.a m.y v.g) (pos 38 0 w.g)) = _ := if_congr (or_iff_left_of_imp fun h => (hp _ h).resolve_right (· rfl)) rfl rfl
  --> hp : m1 m.a m.y (max (pos m.a m.y v.g) (pos 38 0 w.g)) = if max (pos m.a m.y v.g) (pos 38 0 w.g) % 128 = 0 then 1 else 0
  rw [Op_eq hr (fun e i g r => m.GG g r e i) fun _ _ _ _ _ => if_neg (by clear c e hp; unfold Mt; omega), eps, mm]
  by_cases mt : Mt m.a m.y w.g v.g
  --> mt : Mt m.a m.y w.g v.g  ⊢ (long)
  · simp only [← e.1 mt, max_self, c] at hp
    --> hp : m1 m.a m.y (pos m.a m.y v.g) = if v.g % 40 = 0 then 1 else 0  ⊢ (long)
    by_cases c : v.g % 40 = 0 <;> simpa [← e.1 mt, AW, hp, mt, mult, ver, c, nv, w.ne] using (hm.full mt hv w.nd v.nd).2
  --> mt : ¬Mt m.a m.y w.g v.g  ⊢ (long)
  · rw [if_neg (by clear hp c; rw [e] at mt; clear e; geo)] at hp
    --> hp : m1 m.a m.y (max (pos m.a m.y v.g) (pos 38 0 w.g)) = 0  ⊢ (long)
    simp [← e, mt, hp, GG]

def Sl.G (s : Sl) (m : Mem) (v w : Node) := if 40 * v.g + w.g % 40 ≤ s.ka then m.GG w.g w.r v.g v.r else s.BB 0 v.g v.r w.g w.r

theorem Fits.LV {s} (f : Fits m s n) (hp : pins = pset n) (h : v.g / 40 + m.y = w.g / 40 ∧ s.ka ≤ 40 * v.g + w.g % 40 ∧ 40 * v.g + w.g % 40 ≤ 1600 * dJ 8 n) :
    s.LV (40 * v.g + w.g % 40) = mm m.a m.y (pos m.a m.y v.g) (pos 38 0 w.g) := by
  have := v.hr; have := w.hr
  --> this✝ : v.r < SZ v.g;  this : w.r < SZ w.g
  rw [f.lv, f.eq.2.1, show (40 * v.g + w.g % 40) / 40 = v.g by omega, show (v.g / 40 + m.y) * 40 + (40 * v.g + w.g % 40) % 40 = w.g by omega, if_neg (by omega), lv_eq hp]

theorem Fits.near {s} (f : Fits m s n) (hm : m.Run) (hp : pins = pset n) (hz : m.z = 0) (b : 40 * dJ 7 n < m.NG ∧ m.a ≤ 76 ∧ m.y ≤ 40 ∧ dJ 7 n + m.y ≤ 60)
    (lo : ∀ s ∈ pins, dJ 7 n + m.y ≤ s.2 + 60) : Near m.a m.y (dJ 8 n) (fun s => if s = (st 0, st m.y) then S0 else 0) (eps m.a m.y) (s.G m) := by
  rintro ⟨v, w⟩ hs
  --> v w : Node;  hs : (v, w) ∈ dom Node m.y (dJ 8 n)
  --> ⊢ |s.G m (v, w).1 (v, w).2 - Op m.a m.y (s.G m) (v, w).1 (v, w).2 - … (v, w)| ≤ eps m.a m.y (v, w)
  simp only [mem_dom, grp_node] at hs
  --> hs : v.g / 40 + m.y = w.g / 40 ∧ v.g ≤ 40 * dJ 8 n ∧ w.g ≤ 40 * (dJ 8 n + m.y)
  obtain ⟨ea, ey, ek, eI⟩ := f.eq
  --> ea : s.a = m.a;  ey : s.y = m.y;  ek : s.ka = 1600 * dJ 7 n;  eI : s.I = m.get
  dsimp only; rw [Sl.G]
  --> ⊢ |(if 40 * v.g + w.g % 40 ≤ s.ka then m.GG w.g w.r v.g v.r else s.BB 0 v.g v.r w.g w.r) - Op m.a m.y (s.G m) v w - if (v, w) = (st 0, st m.y) then ↑S0 else 0| ≤ eps m.a m.y (v, w)
  by_cases c : 40 * v.g + w.g % 40 ≤ s.ka
  --> c : 40 * v.g + w.g % 40 ≤ s.ka
  · rw [if_pos c, Op_congr (G := s.G m) hs.1 fun _ _ _ => if_pos (by omega)]
    --> ⊢ |m.GG w.g w.r v.g v.r - Op m.a m.y (fun x x_1 => m.GG x_1.g x_1.r x.g x.r) v w - …| ≤ eps m.a m.y (v, w)
    refine le_trans (le_of_eq (congrArg _ (congrArg _ ?_))) (hm.near (by omega) hs.1 (by omega) fun s h => by
      --> f : Fits m s✝ n;  ea : s✝.a = m.a;  ey : s✝.y = m.y;  ek : s✝.ka = 1600 * dJ 7 n;  eI : s✝.I = m.get
      --> c : 40 * v.g + w.g % 40 ≤ s✝.ka;  s : Problem.Site;  h : s ∈ pins
      --> ⊢ cur m.a m.y (v, w) % 128 = 0 ∨ s ≠ psite (cur m.a m.y (v, w))
      have := lo s h; clear lo h; simp only [cur, grp_node]; /-> this : ↑(dJ 7 n) + ↑m.y ≤ s.2 + 60  ⊢ max (pos m.a m.y v.g) (pos 38 0 w.g) % 128 = 0 ∨ s ≠ psite (max (pos m.a m.y v.g) (pos 38 0 w.g)) -/ geo)
    --> ⊢ (if (v, w) = (st 0, st m.y) then ↑S0 else 0) = ↑(if Mt m.a m.y w.g v.g ∧ v.r = w.r then NU m.z v.g v.r else 0)
    clear lo c; rw [NU, if_pos hz, ← ite_and, Nat.cast_ite, Nat.cast_zero]
    --> ⊢ (if (v, w) = (st 0, st m.y) then ↑S0 else 0) = if (Mt m.a m.y w.g v.g ∧ v.r = w.r) ∧ v.g = 0 then ↑S0 else 0
    refine if_congr ⟨?_, fun ⟨⟨a, _⟩, e⟩ => ?_⟩ rfl rfl
    --> ⊢ (v, w) = (st 0, st m.y) → (Mt m.a m.y w.g v.g ∧ v.r = w.r) ∧ v.g = 0
    · rintro ⟨⟩; /-> hs : (st 0).g / 40 + m.y = (st m.y).g / 40 ∧ (st 0).g ≤ 40 * dJ 8 n ∧ (st m.y).g ≤ 40 * (dJ 8 n + m.y)  ⊢ (Mt m.a m.y (st m.y).g (st 0).g ∧ (st 0).r = (st m.y).r) ∧ (st 0).g = 0 -/ simp [Mt, st, Node.st, b]
    --> x✝ : (Mt m.a m.y w.g v.g ∧ v.r = w.r) ∧ v.g = 0;  a : Mt m.a m.y w.g v.g;  right✝ : v.r = w.r
    --> e : v.g = 0  ⊢ (v, w) = (st 0, st m.y)
    · rw [Prod.mk.injEq, eq_st_iff, eq_st_iff] <;> unfold Mt at a <;> omega
  --> c : ¬40 * v.g + w.g % 40 ≤ s.ka
  have L := f.LV hp ⟨hs.1, by omega⟩
  --> L : s.LV (40 * v.g + w.g % 40) = mm m.a m.y (pos m.a m.y v.g) (pos 38 0 w.g)
  rw [if_neg c, if_neg (by rintro ⟨⟩; simp [st, Node.st] at c), Op_congr (G' := fun v w => s.BB 0 v.g v.r w.g w.r) hs.1 fun v' w' h => ?_,
    Op_eq hs.1 (s.BB 0) fun e _ g _ h => if_pos (by_contra fun l => by have := (f.run.top l).2.2; rw [pair, if_pos rfl] at this; clear * - this h ey; omega), eps]
  swap
  --> v' w' : Node
  --> h : v'.g / 40 + m.y = w'.g / 40 ∧ v'.g ≤ v.g ∧ w'.g ≤ w.g ∧ (40 * v.g + w.g % 40 - 1) / 1600 ≤ v'.g / 40
  --> ⊢ s.G m v' w' = s.BB 0 v'.g v'.r w'.g w'.r
  · refine ite_eq_right_iff.2 fun c' => ?_
    --> c' : 40 * v'.g + w'.g % 40 ≤ s.ka  ⊢ m.GG w'.g w'.r v'.g v'.r = s.BB 0 v'.g v'.r w'.g w'.r
    have e : 40 * v'.g + w'.g % 40 = s.ka ∧ v'.g % 40 = 0 ∧ w'.g % 40 = 0 := by omega
    have mt : Mt m.a m.y w'.g v'.g := ⟨h.1.symm, .inl e.2⟩
    have l : s.LV (40 * v'.g + w'.g % 40) ≠ 0 := by rw [f.LV hp (by omega)]; /-> ⊢ mm m.a m.y (pos m.a m.y v'.g) (pos 38 0 w'.g) ≠ 0 -/ simp [mm, m1, pos, e.2, h.1]
    have := (f.run.full ⟨l, ey ▸ h.1, rfl⟩ w'.hr v'.hr rfl rfl rfl).2
    rw [if_pos e.1, eI, Mem.get, nr, (Mt_iff.1 mt).2] at this
    --> this : m.X (spot (m.GA v'.g) (NZ w'.g) w'.r v'.r) = s.U (spot (s.RA (3 * (40 * v'.g + w'.g % 40) + 1)) (SZ w'.g) w'.r v'.r)
    rw [Mem.GG, if_pos mt, this]; /-> ⊢ ↑(s.U (spot (s.RA (3 * (40 * v'.g + w'.g % 40) + 1)) (SZ w'.g) w'.r v'.r)) - 9223372039002259456 = s.BB 0 v'.g v'.r w'.g w'.r -/ exact (if_neg l).symm
  --> ⊢ |(s.BB 0 v.g v.r w.g w.r - ↑(mm m.a m.y (pos m.a m.y v.g) (pos 38 0 w.g)) * AW (pos m.a m.y v.g) (pos 38 0 w.g) v.g v.r fun e i => AW (pos 38 0 w.g) (pos m.a m.y v.g) w.g w.r (s.BB 0 e i)) - 0| ≤ ↑(mm m.a m.y (pos m.a m.y (v, w).1.g) (pos 38 0 (v, w).2.g)) / 2 * ↑(EH 1 (v, w).1.g (v, w).1.r) * ↑(EH 0 (v, w).2.g (v, w).2.r)
  dsimp only
  --> ⊢ … ≤ ↑(mm m.a m.y (pos m.a m.y v.g) (pos 38 0 w.g)) / 2 * ↑(EH 1 v.g v.r) * ↑(EH 0 w.g w.r)
  by_cases l : s.LV (40 * v.g + w.g % 40) = 0; /-> l : s.LV (40 * v.g + w.g % 40) = 0 -/ simp [← L, l, Sl.BB, pair]
  --> l : ¬s.LV (40 * v.g + w.g % 40) = 0
  have F := (f.run.full (P := pos m.a m.y v.g) (Q := pos 38 0 w.g) ⟨l, ey ▸ hs.1, rfl⟩ w.hr v.hr rfl (by rw [ea, ey]; rfl) rfl).2
  rw [if_neg (c ·.le), ea, or_iff_left b.2.1.not_gt, L] at F
  have fl (h : pos 38 0 w.g < pos m.a m.y v.g) : AV v.g v.r (s.BB 1 w.g w.r) = AV v.g v.r fun e i => s.BB 0 e i w.g w.r := by
    have : (v.g - 1) / 40 + s.y = w.g / 40 := by clear * - h hs ey; geo
    clear * - this f
    refine (Av_eq v 0 0 _ ?_).trans (.trans (Av_congr fun u hu => f.run.flip (by simp only [grp_node] at hu; omega) w.hr u.hr) (Av_eq v 0 0 (s.BB 0 · · w.g w.r) ?_).symm) <;>
      exact fun _ _ => if_pos (by_contra fun l => (f.run.top l).2.2.1 (by clear l; simp [pair, up]; omega))
  have z : pos m.a m.y v.g % 128 = 0 ↔ v.g % 40 = 0 := by clear * - b; geo
  rw [Sl.BB, pair, if_pos rfl, if_neg l]; rw [L] at l
  --> l : ¬mm m.a m.y (pos m.a m.y v.g) (pos 38 0 w.g) = 0
  --> ⊢ |(↑(s.U (spot (s.RA (3 * (40 * v.g + w.g % 40) + 1 + 0)) (SZ w.g) w.r v.r)) - 9223372039002259456 - …) - 0| ≤ …
  clear * - F fl z l
  generalize pos m.a m.y v.g = p, pos 38 0 w.g = q at *
  --> p q : ℕ;  l : ¬mm m.a m.y p q = 0
  --> fl : q < p → AV v.g v.r (s.BB 1 w.g w.r) = AV v.g v.r fun e i => s.BB 0 e i w.g w.r
  --> z : p % 128 = 0 ↔ v.g % 40 = 0
  --> ⊢ |(… - ↑(mm m.a m.y p q) * AW p q v.g v.r fun e i => AW q p w.g w.r (s.BB 0 e i)) - 0| ≤ ↑(mm m.a m.y p q) / 2 * ↑(EH 1 v.g v.r) * ↑(EH 0 w.g w.r)
  obtain e | e : m1 m.a m.y (max p q) = 1 ∨ m1 m.a m.y (max p q) = 0 ∧ max p q % 128 ≠ 0 := by unfold m1; /-> ⊢ (if max p q % 128 = 0 ∨ psite (max p q) ∈ pins then 1 else 0) = 1 ∨ (if max p q % 128 = 0 ∨ psite (max p q) ∈ pins then 1 else 0) = 0 ∧ max p q % 128 ≠ 0 -/ grind
  all_goals rcases lt_trichotomy p q with h | rfl | h
  --> h : p < q
  all_goals first
  | simp [mm, h.ne, h.ne', e] at l <;> simpa [mm, AW, h, h.ne, h.ne', h.not_gt, e, fl] using F
  | simp only [max_self, ne_eq, z] at e; simpa [mm, AW, e, mult, PIN, v.ne] using F

theorem Fits.get {s} (f : Fits m s n) (hm : m.Run) (hp : pins = pset n) (b : 40 * dJ 7 n < m.NG ∧ k ≤ dJ 8 n) (hv : v.g = 40 * k) (hw : w.g = 40 * (k + m.y)) :
    s.GT n k w.r v.r ≤ cM ∧ s.G m v w = s.GT n k w.r v.r - cB := by
  obtain ⟨ea, ey, ek, eI⟩ := f.eq
  --> ea : s.a = m.a;  ey : s.y = m.y;  ek : s.ka = 1600 * dJ 7 n;  eI : s.I = m.get
  have mt : Mt m.a m.y w.g v.g := by unfold Mt; /-> ⊢ w.g / 40 = v.g / 40 + m.y ∧ (v.g % 40 = 0 ∧ w.g % 40 = 0 ∨ 0 < v.g % 40 ∧ 0 < w.g % 40 ∧ w.g % 40 + 38 = v.g % 40 + m.a ∧ (v.g ≠ 2420 ∨ m.a ≠ 38)) -/ omega
  rw [Sl.G, Sl.GT, ey, ← hv, ← hw, show 4800 * k = 3 * (40 * v.g + w.g % 40) by omega]
  --> ⊢ (if k ≤ dJ 7 n then s.I v.g w.r v.r else s.U (spot (s.RA (3 * (40 * v.g + w.g % 40) + 1)) (SZ w.g) w.r v.r)) ≤ 18446744073709551615 ∧ (if 40 * v.g + w.g % 40 ≤ s.ka then m.GG w.g w.r v.g v.r else s.BB 0 v.g v.r w.g w.r) = ↑(if k ≤ dJ 7 n then s.I v.g w.r v.r else s.U (spot (s.RA (3 * (40 * v.g + w.g % 40) + 1)) (SZ w.g) w.r v.r)) - 9223372039002259456
  split_ifs <;> try omega
  --> h✝¹ : k ≤ dJ 7 n;  h✝ : 40 * v.g + w.g % 40 ≤ s.ka
  --> ⊢ s.I v.g w.r v.r ≤ 18446744073709551615 ∧ m.GG w.g w.r v.g v.r = ↑(s.I v.g w.r v.r) - 9223372039002259456
  · rw [eI, Mem.get, nr, (Mt_iff.1 mt).2]; /-> ⊢ m.X (spot (m.GA v.g) (NZ w.g) w.r v.r) ≤ 18446744073709551615 ∧ m.GG w.g w.r v.g v.r = ↑(m.X (spot (m.GA v.g) (NZ w.g) w.r v.r)) - 9223372039002259456 -/ exact ⟨(hm.full mt (by omega) w.nd v.nd).1, if_pos mt⟩
  --> h✝¹ : ¬k ≤ dJ 7 n;  h✝ : ¬40 * v.g + w.g % 40 ≤ s.ka
  --> ⊢ … ≤ 18446744073709551615 ∧ s.BB 0 v.g v.r w.g w.r = ↑(s.U …) - 9223372039002259456
  have l : s.LV (40 * v.g + w.g % 40) ≠ 0 := by rw [f.LV hp (by omega)]; /-> ⊢ mm m.a m.y (pos m.a m.y v.g) (pos 38 0 w.g) ≠ 0 -/ simp [mm, m1, pos, hv, hw]
  exact ⟨(f.run.full ⟨l, by omega, rfl⟩ w.hr v.hr rfl rfl rfl).1, if_neg l⟩

variable (hp : pins = pset n)

theorem esum_eq (hk : k + y ≤ 121) (z) (f : ℕ → ℕ → ℕ → ℝ) (hf : ∀ g j, ZZ g j z = ∑ r ∈ range (SZ g), f j g r) :
    esum n a y (k + y) z = ∑ s ∈ dom Node y k,
      (lv n a y s.1.g s.2.g / 2) ^ (if z = 0 then 1 else 2) * f 1 s.1.g s.1.r * f 0 s.2.g s.2.r := by
  let c (g h : ℕ) : ℝ := if Dm y k g h then (lv n a y g h / 2) ^ (if z = 0 then 1 else 2) else 0
  trans ∑ h ∈ range 4841, (∑ g ∈ range 4841, c g h * ZZ g 1 z) * ZZ h 0 z
  --> ⊢ esum n a y (k + y) z = ∑ h ∈ range 4841, (∑ g ∈ range 4841, c g h * ZZ g 1 z) * ZZ h 0 z
  · have z {g h} (e : ¬Dm y k g h) (x) : c g h * x = 0 := mul_eq_zero_of_left (if_neg e) _
    --> ⊢ esum n a y (k + y) z✝ = ∑ h ∈ range 4841, (∑ g ∈ range 4841, c g h * ZZ g 1 z✝) * ZZ h 0 z✝
    unfold Dm at z
    --> z : ∀ {g h : ℕ}, ¬(g / 40 + y = h / 40 ∧ g ≤ 40 * k ∧ h ≤ 40 * (k + y)) → ∀ (x : ℝ), c g h * x = 0
    rw [sum_part (40 * y) (40 * k + 1) (by omega) fun h hh => mul_eq_zero_of_left (sum_eq_zero fun g _ => z (by omega) _) _]
    --> ⊢ esum n a y (k + y) z✝ = ∑ d ∈ range (40 * k + 1), (∑ x ∈ range 4841, c x (40 * y + d) * ZZ x 1 z✝) * ZZ (40 * y + d) 0 z✝
    simp only [esum, Nat.add_sub_cancel, add_comm (40 * y)]
    --> ⊢ (∑ x ∈ range (40 * k + 1), if SZ (x + 40 * y) = 0 then 0 else ∑ x_1 ∈ range (if x = 40 * k then 1 else 40), if lv n a y (x / 40 * 40 + x_1) (x + 40 * y) = 0 then 0 else ((↑(lv n a y (x / 40 * 40 + x_1) (x + 40 * y)) / 2) ^ if z✝ = 0 then 1 else 2) * ZZ (x / 40 * 40 + x_1) 1 z✝ * ZZ (x + 40 * y) 0 z✝) = ∑ x ∈ range (40 * k + 1), (∑ x_1 ∈ range 4841, c x_1 (x + 40 * y) * ZZ x_1 1 z✝) * ZZ (x + 40 * y) 0 z✝
    refine sum_congr rfl fun h hh => ?_
    --> h : ℕ;  hh : h ∈ range (40 * k + 1)
    --> ⊢ (if SZ (h + 40 * y) = 0 then 0 else ∑ x ∈ range (if h = 40 * k then 1 else 40), if lv n a y (h / 40 * 40 + x) (h + 40 * y) = 0 then 0 else ((↑(lv n a y (h / 40 * 40 + x) (h + 40 * y)) / 2) ^ if z✝ = 0 then 1 else 2) * ZZ (h / 40 * 40 + x) 1 z✝ * ZZ (h + 40 * y) 0 z✝) = (∑ x ∈ range 4841, c x (h + 40 * y) * ZZ x 1 z✝) * ZZ (h + 40 * y) 0 z✝
    rw [mem_range] at hh
    --> hh : h < 40 * k + 1
    by_cases e : SZ (h + 40 * y) = 0
    --> e : SZ (h + 40 * y) = 0
    · rw [if_pos e, hf, e, sum_range_zero, mul_zero]
    --> e : ¬SZ (h + 40 * y) = 0
    rw [if_neg e, sum_part (N := 4841) (h / 40 * 40) (if h = 40 * k then 1 else 40) (by split <;> omega) fun g hg => z (by split at hg <;> omega) _, sum_mul]
    --> ⊢ (∑ x ∈ …, …) = ∑ i ∈ range (if h = 40 * k then 1 else 40), c (h / 40 * 40 + i) (h + 40 * y) * ZZ (h / 40 * 40 + i) 1 z✝ * ZZ (h + 40 * y) 0 z✝
    refine sum_congr rfl fun d hd => ?_
    --> d : ℕ;  hd : d ∈ range (if h = 40 * k then 1 else 40)
    --> ⊢ (if lv n a y (h / 40 * 40 + d) (h + 40 * y) = 0 then 0 else ((↑(lv n a y (h / 40 * 40 + d) (h + 40 * y)) / 2) ^ if z✝ = 0 then 1 else 2) * ZZ (h / 40 * 40 + d) 1 z✝ * ZZ (h + 40 * y) 0 z✝) = c (h / 40 * 40 + d) (h + 40 * y) * ZZ (h / 40 * 40 + d) 1 z✝ * ZZ (h + 40 * y) 0 z✝
    rw [mem_range] at hd
    --> hd : d < if h = 40 * k then 1 else 40
    rw [show c _ _ = _ from if_pos (by unfold Dm; /-> ⊢ (h / 40 * 40 + d) / 40 + y = (h + 40 * y) / 40 ∧ h / 40 * 40 + d ≤ 40 * k ∧ h + 40 * y ≤ 40 * (k + y) -/ split at hd <;> omega)]
    --> ⊢ … = ((↑(lv n a y (h / 40 * 40 + d) (h + 40 * y)) / 2) ^ if z✝ = 0 then 1 else 2) * ZZ (h / 40 * 40 + d) 1 z✝ * ZZ (h + 40 * y) 0 z✝
    exact ite_eq_right_iff.2 fun l => by simp [l]
  --> ⊢ ∑ h ∈ range 4841, (∑ g ∈ range 4841, c g h * ZZ g 1 z) * ZZ h 0 z = …
  · rw [dom, sum_filter, Fintype.sum_prod_type_right]
    --> ⊢ … = ∑ y_1, ∑ x, if Dm y k (grp (x, y_1).1) (grp (x, y_1).2) then ((↑(lv n a y (x, y_1).1.g (x, y_1).2.g) / 2) ^ if z = 0 then 1 else 2) * f 1 (x, y_1).1.g (x, y_1).1.r * f 0 (x, y_1).2.g (x, y_1).2.r else 0
    simp only [hf, mul_sum, ← @sum_node Dag.fin]
    --> ⊢ ∑ v, (∑ v_1, c v_1.g v.g * f 1 v_1.g v_1.r) * f 0 v.g v.r = ∑ x, ∑ x_1, if Dm y k (grp x_1) (grp x) then ((↑(lv n a y x_1.g x.g) / 2) ^ if z = 0 then 1 else 2) * f 1 x_1.g x_1.r * f 0 x.g x.r else 0
    simp only [sum_mul, c, ite_mul, zero_mul]; /-> ⊢ (∑ x, ∑ x_1, if Dm y k x_1.g x.g then … else 0) = ∑ x, ∑ x_1, if Dm y k (grp x_1) (grp x) then ((↑(lv n a y x_1.g x.g) / 2) ^ if z = 0 then 1 else 2) * f 1 x_1.g x_1.r * f 0 x.g x.r else 0 -/ rfl

include hp

theorem S2_eq (hk : k + y ≤ 121) {z} (hz : z ≠ 0) : esum n a y (k + y) z = S2 y k (eps a y) fun v => NU z v.g v.r := by
  rw [esum_eq hk z _ fun g j => by simp only [ZZ, hz, if_false]; rfl, if_neg hz]
  --> ⊢ ∑ s ∈ dom Node y k, (↑(lv n a y s.1.g s.2.g) / 2) ^ 2 * (↑(EH 1 s.1.g s.1.r) ^ 2 / ↑(NU z s.1.g s.1.r)) * (↑(EH 0 s.2.g s.2.r) ^ 2 / ↑(NU z s.2.g s.2.r)) = …
  exact sum_congr rfl fun s _ => by rw [eps, lv_eq hp]; /-> s : Node × Node;  x✝ : s ∈ dom Node y k  ⊢ (↑(mm a y (pos a y s.1.g) (pos 38 0 s.2.g)) / 2) ^ 2 * … * … = (↑(mm a y (pos a y s.1.g) (pos 38 0 s.2.g)) / 2 * ↑(EH 1 s.1.g s.1.r) * ↑(EH 0 s.2.g s.2.r)) ^ 2 / ((fun v => ↑(NU z v.g v.r)) s.1 * (fun v => ↑(NU z v.g v.r)) s.2) -/ ring

omit hp Sd

theorem NU_pos {z} (hz : z ≠ 0) (v : Node) : (0 : ℝ) < NU z v.g v.r := by rw [NU, if_neg hz]; /-> ⊢ 0 < ↑(NX z v.g v.r + 1) -/ positivity

theorem noise_spec {z} (hz : z ≠ 0) (h : 0 ≤ job 38 0 z) (hS : esum 1 38 0 (121 + 0) z ≤ 0.0005) (v : Node) :
    noise (fun v : Node => NU z v.g v.r) v ≤ 1.1 * NB z v.g v.r := by
  obtain ⟨m, a, y, rfl, n, d, hB, -⟩ := job_spec (y := 0) (z := z) (k := 121) (if_neg hz) rfl h
  --> m : Mem;  a : m.a = 38;  y : m.y = 0;  hz : m.z ≠ 0;  h : 0 ≤ job 38 0 m.z
  --> hS : esum 1 38 0 (121 + 0) m.z ≤ 5e-4;  n : m.NG = 40 * 121 + 1;  d : m.Run
  --> hB : m.z = 0 ∨ ∀ g < 4841, ∀ r < SZ g, m.get g r r - 9223372039002259456 ≤ NB m.z g r
  --> ⊢ noise (fun v => ↑(NU m.z v.g v.r)) v ≤ 1.1 * ↑(NB m.z v.g v.r)
  let : Side := ⟨pset 1, card_le_four⟩
  have p : pins = {0} := show pset 1 = _ by simp [pset, H.out.2.2.2.2.2.2.1.1, psite]
  have N {v w} := d.near (v := v) (w := w) (n ▸ v.hg)
  --> N : ∀ {v w : Node}, v.g / 40 + m.y = w.g / 40 → w.g ≤ 2400 ∧ v.g ≤ 2400 ∧ m.a ≤ 76 ∨ m.a = 38 ∧ m.y = 0 → (∀ s ∈ pins, cur m.a m.y (v, w) % 128 = 0 ∨ s ≠ psite (cur m.a m.y (v, w))) → |m.GG w.g w.r v.g v.r - Op m.a m.y (fun v w => m.GG w.g w.r v.g v.r) v w - ↑(if Mt m.a m.y w.g v.g ∧ v.r = w.r then NU m.z v.g v.r else 0)| ≤ eps m.a m.y (v, w)
  rw [S2_eq rfl le_rfl hz] at hS
  --> hS : (S2 0 121 (eps 38 0) fun v => ↑(NU m.z v.g v.r)) ≤ 5e-4
  rw [a, y] at N
  --> N : ∀ {v w : Node}, v.g / 40 + 0 = w.g / 40 → w.g ≤ 2400 ∧ v.g ≤ 2400 ∧ 38 ≤ 76 ∨ 38 = 38 ∧ 0 = 0 → (∀ s ∈ pins, cur 38 0 (v, w) % 128 = 0 ∨ s ≠ psite (cur 38 0 (v, w))) → |m.GG w.g w.r v.g v.r - Op 38 0 (fun v w => m.GG w.g w.r v.g v.r) v w - ↑(if Mt 38 0 w.g v.g ∧ v.r = w.r then NU m.z v.g v.r else 0)| ≤ eps 38 0 (v, w)
  refine (noise_le (G := fun v w : Node => m.GG w.g w.r v.g v.r) p (NU_pos hz) (fun ⟨v, w⟩ e => ?_) hS v).trans ?_
  swap
  --> x✝ : Node × Node;  w : Node;  e : (v, w) ∈ dom Node 0 121
  --> ⊢ |(fun v w => m.GG w.g w.r v.g v.r) (v, w).1 (v, w).2 - Op 38 0 (fun v w => m.GG w.g w.r v.g v.r) (v, w).1 (v, w).2 - (fun s => if s.1 = s.2 then ↑(NU m.z s.1.g s.1.r) else 0) (v, w)| ≤ eps 38 0 (v, w)
  · have := v.ne; have := w.ne
    --> this✝ : v.g ≠ 2420;  this : w.g ≠ 2420
    refine le_trans (le_of_eq (congrArg _ (congrArg _ ?_))) (N (mem_dom.1 e).1 (by simp) ?_) <;> clear N hB
    --> ⊢ … = ↑(if Mt 38 0 (v, w).2.g (v, w).1.g ∧ (v, w).1.r = (v, w).2.r then NU m.z (v, w).1.g (v, w).1.r else 0)
    · rw [Nat.cast_ite, Nat.cast_zero]; /-> ⊢ … = if … then ↑(NU m.z (v, w).1.g (v, w).1.r) else 0 -/ exact if_congr (by simp only [Node.ext_iff, Mt]; omega) rfl rfl
    --> ⊢ ∀ s ∈ pins, cur 38 0 ((v, w).1, (v, w).2) % 128 = 0 ∨ s ≠ psite (cur 38 0 ((v, w).1, (v, w).2))
    · simp only [p, mem_singleton, forall_eq, cur, grp_node]; /-> ⊢ max (pos 38 0 v.g) (pos 38 0 w.g) % 128 = 0 ∨ 0 ≠ psite (max (pos 38 0 v.g) (pos 38 0 w.g)) -/ geo
  --> ⊢ 1.1 * m.GG v.g v.r v.g v.r ≤ 1.1 * ↑(NB m.z v.g v.r)
  · have mt : Mt m.a m.y v.g v.g := by have := v.ne; unfold Mt; /-> this : v.g ≠ 2420  ⊢ v.g / 40 = v.g / 40 + m.y ∧ (v.g % 40 = 0 ∧ v.g % 40 = 0 ∨ 0 < v.g % 40 ∧ 0 < v.g % 40 ∧ v.g % 40 + 38 = v.g % 40 + m.a ∧ (v.g ≠ 2420 ∨ m.a ≠ 38)) -/ omega
    grw [show m.GG v.g v.r v.g v.r = m.get v.g v.r v.r - cB by rw [Mem.get, nr, (Mt_iff.1 mt).2]; exact if_pos mt, Nat.le_add_of_sub_le (hB.resolve_left hz _ v.hg _ v.hr)]
    --> ⊢ 1.1 * (↑(NB m.z v.g v.r + 9223372039002259456) - 9223372039002259456) ≤ 1.1 * ↑(NB m.z v.g v.r)
    rw [Nat.cast_add, Nat.cast_ofNat, add_sub_cancel_right]

theorem ov_spec (h1 : 0 ≤ job 38 0 1) (h2 : 0 ≤ job 38 0 2) {s x} (f : Fits m s n) (d : m.Run) (hz : m.z = 0) (hn : m.NG = 40 * (60 - y) + 1)
    (q : m.a = a ∧ m.y = y ∧ dJ 8 n = k) (sh : shape n a y k = 1) (e : x = ∑ r ∈ range (SZ (40 * (k + y))), ∑ c ∈ range (SZ (40 * k)),
      (Dn (40 * k) c * Dn (40 * (k + y)) r * mulh (s.GT n k r c) (s.GT n (121 - (k + y)) c r) : ℝ)) :
    |mid y k x - Ov Node (pset n) (off a y)| ≤ rad n a y := by
  let Sd : Side := ⟨pset n, card_le_four⟩
  have hp : pins = pset n := rfl
  obtain ⟨⟨-, -, -, ha, hy, p3, k3, k2, -⟩, -, P⟩ := ite_one sh
  --> ha : a ≤ 76;  hy : y ≤ 40;  p3 : dJ 3 n = 7738;  k3 : k + y < 100;  k2 : 121 ≤ 2 * k + y
  --> P : ∀ t < 4, dJ 7 n + y ≤ dJ t n / 128 ∧ (121 ≤ k + dJ t n / 128 ∧ dJ t n / 128 < k + y ∨ 0 < ∑ u ∈ range 4, if dJ t n % 128 + dJ u n % 128 = 78 + a ∧ dJ t n / 128 + dJ u n / 128 = 120 + y then 1 else 0) ∧ dJ t n % 128 ≠ 0
  have k1 : k + y < 121 := by omega
  have k0 := (P 3 (by omega)).1
  --> k0 : dJ 7 n + y ≤ dJ 3 n / 128
  obtain ⟨s0, s1, s2⟩ := H.out.2.2.2.2.2.1
  --> s0 : 0 < S0;  s1 : esum 1 38 0 121 1 ≤ 5e-4;  s2 : esum 1 38 0 121 2 ≤ 5e-4
  have N := f.near d hp hz (by omega) (all_pset fun t h => by have := (P t h).1; clear * - this q; /-> t : ℕ;  this : dJ 7 n + y ≤ dJ t n / 128  ⊢ ↑(dJ 7 n) + ↑m.y ≤ (psite (dJ t n)).2 + 60 -/ geo)
  --> N : Near m.a m.y (dJ 8 n) (fun s => if s = (st 0, st m.y) then ↑S0 else 0) (eps m.a m.y) (s.G m)
  simp only [q] at N
  --> N : Near a y k (fun s => if s = (st 0, st y) then ↑S0 else 0) (eps a y) (s.G m)
  have o := overlap ha hy k1 k2 (c := S0) (by simp) N (NU_pos two_ne_zero) (B := fun v => 1.1 * NB 1 v.g v.r / NU 1 0 0) (fun v => ?_)
    (noise_spec two_ne_zero h2 s2) (all_pset fun t h => (P t h).2.1.imp (fun h => by clear * - h; geo) fun h => ?_)
  rotate_left; swap
  --> t : ℕ;  h✝ : t < 4
  --> h : 0 < ∑ u ∈ range 4, if dJ t n % 128 + dJ u n % 128 = 78 + a ∧ dJ t n / 128 + dJ u n / 128 = 120 + y then 1 else 0
  --> ⊢ off a y - psite (dJ t n) ∈ pins
  · obtain ⟨u, hu, h⟩ := exists_ne_zero_of_sum_ne_zero h.ne'
    --> u : ℕ;  hu : u ∈ range 4
    --> h : (if dJ t n % 128 + dJ u n % 128 = 78 + a ∧ dJ t n / 128 + dJ u n / 128 = 120 + y then 1 else 0) ≠ 0
    rw [show off a y - psite (dJ t n) = psite (dJ u n) by clear * - h; geo]
    --> ⊢ psite (dJ u n) ∈ pins
    rw [mem_range] at hu; clear * - hu hp; /-> hu : u < 4 -/ interval_cases u <;> simp [hp, pset]
  --> v : Node  ⊢ nrm (M (XP {0} 0) v (st 0)) ≤ 1.1 * ↑(NB 1 v.g v.r) / ↑(NU 1 0 0)
  · exact (le_div_iff₀' (NU_pos one_ne_zero (st 0))).2 (le_trans
      (single_le_sum (fun u _ => mul_nonneg (NU_pos one_ne_zero u).le (Ex_sq (M _ v u))) (mem_univ (st 0))) (noise_spec one_ne_zero h1 s1 v))
  --> o : |Jn y k (s.G m) (s.G m) - ↑S0 ^ 2 * Ov Node pins (off a y)| ≤ 2 * ↑S0 * 3.2 * ∑ s ∈ dom Node y k, eps a y s * (rn (fun v => 1.1 * ↑(NB 1 v.g v.r) / ↑(NU 1 0 0)) s.1 * rn (fun v => 1.1 * ↑(NB 1 v.g v.r) / ↑(NU 1 0 0)) s.2) + (3.2 ^ 2 * S2 y k (eps a y) fun v => ↑(NU 2 v.g v.r)) * lam (fun v => 1.1 * ↑(NB 2 v.g v.r)) k * lam (fun v => 1.1 * ↑(NB 2 v.g v.r)) (k + y)
  have sd {k} (h : k < 121) : (SD k : ℝ) = ∑ v ∈ lev Node (40 * k), D v := by rw [SD, Nat.cast_sum]; /-> ⊢ ∑ x ∈ range (SZ (40 * k)), ↑(Dn (40 * k) x) = ∑ v ∈ lev Node (40 * k), D v -/ exact sum_lev (by omega) (Dn · ·)
  have la {k} (h : k < 121) : LAM k = lam (fun v : Node => 1.1 * NB 2 v.g v.r) k :=
    sum_lev (g := 40 * k) (by omega) fun g r => Dn g r * (√(1.1 * NB 2 g r) * √(1.1 * NB 2 (4840 - g) r))
  generalize hJ : Jn (V := Node) _ _ _ _ = J at o
  --> J : ℝ;  hJ : Jn y k (s.G m) (s.G m) = J;  o : |J - ↑S0 ^ 2 * Ov Node pins (off a y)| ≤ …
  have j : |(x - cO * (SD k * SD (k + y))) * 2 ^ 64 - J| ≤ (SD k * SD (k + y) : ℝ) * (8 * 2 ^ 64) := by
    have get {k v w} := f.get d hp (k := k) (v := v) (w := w)
    --> get : ∀ {k : ℕ} {v w : Node}, 40 * dJ 7 n < m.NG ∧ k ≤ dJ 8 n → v.g = 40 * k → w.g = 40 * (k + m.y) → s.GT n k w.r v.r ≤ 18446744073709551615 ∧ s.G m v w = ↑(s.GT n k w.r v.r) - 9223372039002259456
    let f (g r h c) : ℝ := Dn g r * Dn h c * mulh (s.GT n k c r) (s.GT n (121 - (k + y)) r c)
    replace e := ((e.trans sum_comm).trans (sum_congr rfl fun r _ => sum_lev (by omega) (f _ r))).trans
      (sum_lev (by omega) fun g r => ∑ w ∈ lev Node (40 * (k + y)), f g r w.g w.r)
    --> e : x = ∑ v ∈ lev Node (40 * k), ∑ w ∈ lev Node (40 * (k + y)), f v.g v.r w.g w.r
    rw [e, ← hJ, Jn, sd k1, sd (by omega), sum_mul_sum]
    --> ⊢ |(∑ v ∈ lev Node (40 * k), ∑ w ∈ lev Node (40 * (k + y)), f v.g v.r w.g w.r - 13835058057429647360 * ∑ i ∈ lev Node (40 * k), ∑ j ∈ lev Node (40 * (k + y)), D i * D j) * 2 ^ 64 - ∑ v ∈ lev Node (40 * k), ∑ w ∈ lev Node (40 * (k + y)), D v * D w * (s.G m v w * s.G m (mir w) (mir v))| ≤ (∑ i ∈ lev Node (40 * k), ∑ j ∈ lev Node (40 * (k + y)), D i * D j) * (8 * 2 ^ 64)
    simp only [← sum_product']
    --> ⊢ |(∑ x ∈ lev Node (40 * k) ×ˢ lev Node (40 * (k + y)), f x.1.g x.1.r x.2.g x.2.r - 13835058057429647360 * ∑ x ∈ lev Node (40 * k) ×ˢ lev Node (40 * (k + y)), D x.1 * D x.2) * 2 ^ 64 - ∑ x ∈ lev Node (40 * k) ×ˢ lev Node (40 * (k + y)), D x.1 * D x.2 * (s.G m x.1 x.2 * s.G m (mir x.2) (mir x.1))| ≤ (∑ x ∈ lev Node (40 * k) ×ˢ lev Node (40 * (k + y)), D x.1 * D x.2) * (8 * 2 ^ 64)
    grw [mul_sum, ← sum_sub_distrib, sum_mul, ← sum_sub_distrib, sum_mul, abs_sum_le_sum_abs]
    --> ⊢ ∑ i ∈ …, |(f i.1.g i.1.r i.2.g i.2.r - 13835058057429647360 * (D i.1 * D i.2)) * 2 ^ 64 - D i.1 * D i.2 * (s.G m i.1 i.2 * s.G m (mir i.2) (mir i.1))| ≤ ∑ i ∈ …, D i.1 * D i.2 * (8 * 2 ^ 64)
    refine sum_le_sum fun ⟨v, w⟩ hs => ?_
    --> x✝ : Node × Node;  v w : Node;  hs : (v, w) ∈ lev Node (40 * k) ×ˢ lev Node (40 * (k + y))
    --> ⊢ |(f (v, w).1.g (v, w).1.r (v, w).2.g (v, w).2.r - 13835058057429647360 * (D (v, w).1 * D (v, w).2)) * 2 ^ 64 - D (v, w).1 * D (v, w).2 * (s.G m (v, w).1 (v, w).2 * s.G m (mir (v, w).2) (mir (v, w).1))| ≤ D (v, w).1 * D (v, w).2 * (8 * 2 ^ 64)
    simp only [mem_product, mem_lev, grp_node] at hs
    --> hs : v.g = 40 * k ∧ w.g = 40 * (k + y)
    clear * - hs k1 k2 get hn q k0 p3
    have a1 := mir_g v; have a2 := mir_g w
    --> a1 : (mir v).g = 4840 - v.g;  a2 : (mir w).g = 4840 - w.g
    obtain ⟨l1, e1⟩ := @get k v w (by omega) hs.1 (by omega)
    --> l1 : s.GT n k w.r v.r ≤ 18446744073709551615
    --> e1 : s.G m v w = ↑(s.GT n k w.r v.r) - 9223372039002259456
    obtain ⟨l2, e2⟩ := @get (121 - (k + y)) (mir w) (mir v) (by omega) (by omega) (by omega)
    --> l2 : s.GT n (121 - (k + y)) (mir v).r (mir w).r ≤ 18446744073709551615
    --> e2 : s.G m (mir w) (mir v) = ↑(s.GT n (121 - (k + y)) (mir v).r (mir w).r) - 9223372039002259456
    simp only [f, e1, e2, D_node]
    --> ⊢ |(↑(Dn v.g v.r) * ↑(Dn w.g w.r) * ↑(mulh (s.GT n k w.r v.r) (s.GT n (121 - (k + y)) v.r w.r)) - 13835058057429647360 * (↑(Dn v.g v.r) * ↑(Dn w.g w.r))) * 2 ^ 64 - ↑(Dn v.g v.r) * ↑(Dn w.g w.r) * ((↑(s.GT n k w.r v.r) - 9223372039002259456) * (↑(s.GT n (121 - (k + y)) (mir v).r (mir w).r) - 9223372039002259456))| ≤ ↑(Dn v.g v.r) * ↑(Dn w.g w.r) * (8 * 2 ^ 64)
    have (c : ℝ) (hc : 0 ≤ c) (x z t) (h : |(x - cO) * 2 ^ 64 - z| ≤ t) : |(c * x - cO * c) * 2 ^ 64 - c * z| ≤ c * t := by
      rw [abs_le] at h ⊢; /-> h : -t ≤ (x - 13835058057429647360) * 2 ^ 64 - z ∧ (x - 13835058057429647360) * 2 ^ 64 - z ≤ t  ⊢ -(c * t) ≤ … ∧ (c * x - 13835058057429647360 * c) * 2 ^ 64 - c * z ≤ c * t -/ constructor <;> nlinarith only [hc, h.1, h.2]
    exact this _ (by positivity) _ _ _ (mulh_spec l1 l2)
  have es := esum_eq (a := a) (n := n) k1.le 0 (fun j g r => EH j g r * RN g r) fun g j => by simp only [ZZ, if_true]
  --> es : esum n a y (k + y) 0 = ∑ s ∈ dom Node y k, ((↑(lv n a y s.1.g s.2.g) / 2) ^ if 0 = 0 then 1 else 2) * (↑(EH 1 s.1.g s.1.r) * RN s.1.g s.1.r) * (↑(EH 0 s.2.g s.2.r) * RN s.2.g s.2.r)
  rw [hp, ← S2_eq hp k1.le two_ne_zero, ← la k1, ← la (by omega), show ∑ s ∈ dom Node y k, _ = esum n a y (k + y) 0 from
    .trans (sum_congr rfl fun s _ => ?_) es.symm] at o
  swap
  --> f : Fits m s✝ n
  --> e : x = ∑ r ∈ range (SZ (40 * (k + y))), ∑ c ∈ range (SZ (40 * k)), … * ↑(mulh (s✝.GT n k r c) (s✝.GT n (121 - (k + y)) c r))
  --> N : Near a y k (fun s => if s = (st 0, st y) then ↑S0 else 0) (eps a y) (s✝.G m)
  --> hJ : Jn y k (s✝.G m) (s✝.G m) = J
  --> o : |J - ↑S0 ^ 2 * Ov Node (pset n) (off a y)| ≤ … + 3.2 ^ 2 * esum n a y (k + y) 2 * LAM k * LAM (k + y)
  --> s : Node × Node;  x✝ : s ∈ dom Node y k
  --> ⊢ eps a y s * (rn (fun v => 1.1 * ↑(NB 1 v.g v.r) / ↑(NU 1 0 0)) s.1 * rn (fun v => 1.1 * ↑(NB 1 v.g v.r) / ↑(NU 1 0 0)) s.2) = ((↑(lv n a y s.1.g s.2.g) / 2) ^ if 0 = 0 then 1 else 2) * (↑(EH 1 s.1.g s.1.r) * RN s.1.g s.1.r) * (↑(EH 0 s.2.g s.2.r) * RN s.2.g s.2.r)
  · rw [show rn (fun v : Node => 1.1 * NB 1 v.g v.r / NU 1 0 0) = fun v : Node => RN v.g v.r from
      funext fun _ => by simp only [RN, Nat.cast_ite, Nat.cast_one, Nat.cast_ofNat]; rfl, eps, if_pos rfl, lv_eq hp]; /-> ⊢ ↑(mm a y (pos a y s.1.g) (pos 38 0 s.2.g)) / 2 * ↑(EH 1 s.1.g s.1.r) * ↑(EH 0 s.2.g s.2.r) * ((fun v => RN v.g v.r) s.1 * (fun v => RN v.g v.r) s.2) = (↑(mm a y (pos a y s.1.g) (pos 38 0 s.2.g)) / 2) ^ 1 * … * … -/ ring
  --> o : |J - ↑S0 ^ 2 * Ov Node (pset n) (off a y)| ≤ 2 * ↑S0 * 3.2 * esum n a y (k + y) 0 + 3.2 ^ 2 * esum n a y (k + y) 2 * LAM k * LAM (k + y)
  simp only [mid, rad, q.2.2, Nat.add_sub_cancel]
  --> ⊢ |(x - 13835058057429647360 * ↑(SD k) * ↑(SD (k + y))) * 18446744073709551616 / ↑S0 ^ 2 - Ov Node (pset n) (off a y)| ≤ (147573952589676412928 * ↑(SD k) * ↑(SD (k + y)) + 2 * ↑S0 * 3.2 * esum n a y (k + y) 0 + 3.2 ^ 2 * esum n a y (k + y) 2 * LAM k * LAM (k + y)) / ↑S0 ^ 2
  rw [div_sub' (by positivity), abs_div, abs_sq]
  --> ⊢ |… - ↑S0 ^ 2 * Ov Node (pset n) (off a y)| / ↑S0 ^ 2 ≤ …
  gcongr
  --> ⊢ |(x - 13835058057429647360 * ↑(SD k) * ↑(SD (k + y))) * 18446744073709551616 - ↑S0 ^ 2 * Ov Node (pset n) (off a y)| ≤ 147573952589676412928 * ↑(SD k) * ↑(SD (k + y)) + 2 * ↑S0 * 3.2 * esum n a y (k + y) 0 + 3.2 ^ 2 * esum n a y (k + y) 2 * LAM k * LAM (k + y)
  rw [abs_le] at o j ⊢; constructor <;> linarith only [o.1, o.2, j.1, j.2]

end Tr
end
end

section -- A.Walk

/-! The two variational principles. -/
open Problem Finset
noncomputable section
namespace Tr

def P : R →ₗ[ℝ] R := (1 / 4 : ℝ) • ∑ e, (sh (step e)).toLinearMap

theorem P_def (f : R) : P f = (1 / 4 : ℝ) • ∑ e, sh (step e) f := by simp [P]

theorem Ex_shP (f g : R) (x) : Ex (f * sh x (P g)) = (∑ e, Ex (f * sh (x + step e) g)) / 4 := by
  simp only [P_def, map_smul, map_sum, sh_sh, mul_smul_comm, mul_sum]; /-> ⊢ (1 / 4) • ∑ x_1, Ex (f * (sh (x + step x_1)) g) = (∑ e, Ex (f * (sh (x + step e)) g)) / 4 -/ simp [div_eq_inv_mul]

theorem Ex_P (f g : R) : Ex (f * P g) =
    (Ex (f * sh (1, 0) g) + Ex (g * sh (1, 0) f) + Ex (f * sh (0, 1) g) + Ex (g * sh (0, 1) f)) / 4 := by
  rw [← sh_zero (P g), Ex_shP, Fin.sum_univ_four, Ex_mul_sh _ g, Ex_mul_sh _ g]; /-> ⊢ (Ex (f * (sh (0 + step 0)) g) + Ex (f * (sh (0 + step 1)) g) + Ex (f * (sh (0 + step 2)) g) + Ex (f * (sh (0 + step 3)) g)) / 4 = (Ex (f * (sh (1, 0)) g) + Ex (f * (sh (-(1, 0))) g) + Ex (f * (sh (0, 1)) g) + Ex (f * (sh (-(0, 1))) g)) / 4 -/ rfl

theorem P_symm (f g : R) : Ex (f * P g) = Ex (g * P f) := by simp only [Ex_P]; /-> ⊢ (Ex (f * (sh (1, 0)) g) + Ex (g * (sh (1, 0)) f) + Ex (f * (sh (0, 1)) g) + Ex (g * (sh (0, 1)) f)) / 4 = (Ex (g * (sh (1, 0)) f) + Ex (f * (sh (1, 0)) g) + Ex (g * (sh (0, 1)) f) + Ex (f * (sh (0, 1)) g)) / 4 -/ ring

theorem P_le (f g : R) : 2 * Ex (f * P g) ≤ Ex (f * f) + Ex (g * g) := by
  have h (f g : R) (x) : 2 * Ex (f * sh x g) ≤ Ex (f * f) + Ex (g * g) := by
    have := Ex_sq (f - sh x g)
    --> this : 0 ≤ Ex ((f - (sh x) g) * (f - (sh x) g))
    simp only [sub_mul, mul_sub, map_sub, ← map_mul, Ex_sh, mul_comm _ f] at this
    --> this : 0 ≤ Ex (f * f) - Ex (f * (sh x) g) - (Ex (f * (sh x) g) - Ex (g * g))
    linarith
  linarith [Ex_P f g, h f g (1, 0), h f g (0, 1), h g f (1, 0), h g f (0, 1)]

theorem P_le2 (f g : R) : 2 * Ex (f * (g - P g)) ≤ Ex (f * (f - P f)) + Ex (g * (g - P g)) := by
  have := P_le (f - g) (f - g)
  --> this : 2 * Ex ((f - g) * P (f - g)) ≤ Ex ((f - g) * (f - g)) + Ex ((f - g) * (f - g))
  simp only [sub_mul, mul_sub, map_sub, mul_comm g f] at this ⊢
  --> this : 2 * Ex (f * P f) - 2 * Ex (g * P f) - (2 * Ex (f * P g) - 2 * Ex (g * P g)) ≤ Ex (f * f) - Ex (f * g) - (Ex (f * g) - Ex (g * g)) + (Ex (f * f) - Ex (f * g) - (Ex (f * g) - Ex (g * g)))
  --> ⊢ 2 * Ex (f * g) - 2 * Ex (f * P g) ≤ Ex (f * f) - Ex (f * P f) + (Ex (g * g) - Ex (g * P g))
  linarith [P_symm f g]

def sv : ℕ → R
  | 0 => free 0
  | n + 1 => free 0 * P (sv n)

theorem free_sv (n) : free 0 * sv n = sv n := by cases n <;> simp [sv, ← mul_assoc, site_mul]

theorem sv_nonneg (n ω) : 0 ≤ sv n ω := by
  have h (ω) : 0 ≤ free 0 ω := by rw [site_apply]; /-> ⊢ 0 ≤ if ω 0 = true then 0 else 1 -/ positivity
  induction n generalizing ω with
  --> ⊢ 0 ≤ (sv 0) ω
  | zero => exact h ω
  --> ih : ∀ (ω : Ω), 0 ≤ (sv n) ω  ⊢ 0 ≤ (sv (n + 1)) ω
  | succ n ih => exact mul_nonneg (h ω) (by simpa [P_def, ren_apply] using sum_nonneg fun _ _ => ih _)

def frs (S : Finset Site) : R := ∏ s ∈ S, free s

theorem frs_mul (S x) : frs S * free x = frs (insert x S) := by
  by_cases h : x ∈ S
  --> h : x ∈ S
  · simp [frs, h, ← prod_erase_mul _ _ h, mul_assoc, site_mul]
  --> h : x ∉ S
  · simp [frs, h, mul_comm]

theorem Ex_frs (S) : Ex (frs S) = (3 / 4) ^ #S := by
  unfold frs
  --> ⊢ Ex (∏ s ∈ S, free s) = (3 / 4) ^ #S
  induction S using Finset.induction with
  --> ⊢ Ex (∏ s ∈ ∅, free s) = (3 / 4) ^ #∅
  | empty => simp
  | insert x S h ih =>
    --> x : Site;  h : x ∉ S;  ih : Ex (∏ s ∈ S, free s) = (3 / 4) ^ #S
    --> ⊢ Ex (∏ s ∈ insert x S, free s) = (3 / 4) ^ #(insert x S)
    rw [prod_insert h, Ex_site_mul (prod_mem fun s hs => Dep.site (by grind)), ih, card_insert_of_notMem h]; /-> ⊢ (0 + 3 * 1) / 4 * (3 / 4) ^ #S = (3 / 4) ^ (#S + 1) -/ ring

def W (n S x) := Ex (frs S * sh x (sv n))

theorem W_zero (S x) : W 0 S x = (3 / 4) ^ #(insert x S) := by simp [W, sv, frs_mul, Ex_frs]

theorem W_succ (n S x) : W (n + 1) S x = (∑ e, W n (insert x S) (x + step e)) / 4 := by
  simp [W, sv, ← mul_assoc, frs_mul, Ex_shP]

theorem visited_cons {n} (e) (w : Fin n → Fin 4) :
    visited (Fin.cons e w) = insert 0 ((visited w).image (step e + ·)) := by
  ext x
  --> x : Site  ⊢ x ∈ visited (Fin.cons e w) ↔ x ∈ insert 0 (image (fun x => step e + x) (visited w))
  simp only [visited, mem_image, mem_range, mem_insert, sum_filter]
  --> ⊢ (∃ a < n + 1 + 1, (∑ a_1, if ↑a_1 < a then step (Fin.cons e w a_1) else 0) = x) ↔ x = 0 ∨ ∃ a, (∃ a_1 < n + 1, (∑ a, if ↑a < a_1 then step (w a) else 0) = a) ∧ step e + a = x
  rw [Nat.exists_lt_succ_left]
  --> ⊢ ((∑ a, if ↑a < 0 then step (Fin.cons e w a) else 0) = x ∨ ∃ m < n + 1, (∑ a, if ↑a < m + 1 then step (Fin.cons e w a) else 0) = x) ↔ …
  simp [Fin.sum_univ_succ, eq_comm (a := x), -Prod.exists]

theorem W_eq (n S x) : W n S x = (∑ w : Fin n → Fin 4, (3 / 4 : ℝ) ^ #(S ∪ (visited w).image (x + ·))) / 4 ^ n := by
  induction n generalizing S x with
  --> ⊢ W 0 S x = (∑ w, (3 / 4) ^ #(S ∪ image (fun x_1 => x + x_1) (visited w))) / 4 ^ 0
  | zero => simp [W_zero, visited]
  | succ n ih =>
    --> ih : ∀ (S : Finset Site) (x : Site), W n S x = (∑ w, (3 / 4) ^ #(S ∪ image (fun x_1 => x + x_1) (visited w))) / 4 ^ n
    --> ⊢ W (n + 1) S x = (∑ w, (3 / 4) ^ #(S ∪ image (fun x_1 => x + x_1) (visited w))) / 4 ^ (n + 1)
    rw [W_succ, ← (Fin.consEquiv fun _ => Fin 4).sum_comp, Fintype.sum_prod_type]
    --> ⊢ (∑ e, W n (insert x S) (x + step e)) / 4 = (∑ x_1, ∑ y, (3 / 4) ^ #(S ∪ image (fun x_2 => x + x_2) (visited ((Fin.consEquiv fun x => Fin 4) (x_1, y))))) / 4 ^ (n + 1)
    simp only [ih, ← sum_div, div_div, pow_succ, Fin.consEquiv, Equiv.coe_fn_mk, visited_cons, image_insert, add_zero,
      image_image, Function.comp_def, add_assoc, insert_union, union_insert]

theorem surv_eq (n) : survival n = Ex (sv n) := by simpa [W, frs, survival] using (W_eq n ∅ 0).symm

theorem W_le (n) (S : Finset Site) (x : Site) (L : ℕ) (c : ℝ) (hc : 0 ≤ c) (hL : L ≤ #S)
    (hS : ∀ s ∈ S, |s.1 + s.2| < L) (hx : |x.1 + x.2| ≤ L) :
    ∑ k ∈ range n, (k + 1 + c) * W k S x ≤ (3 / 4) ^ L * (L ^ 4 + 12 * L ^ 3 + 126 * L ^ 2 + 876 * L + 3045
      + (L ^ 2 + 6 * L + 21) * (c - (x.1 + x.2) ^ 2) - c * (x.1 + x.2) ^ 2) := by
  induction n generalizing S x L c with
  | zero =>
    --> ⊢ ∑ k ∈ range 0, (↑k + 1 + c) * W k S x ≤ …
    have : 0 ≤ (L : ℝ) ^ 2 - (x.1 + x.2) ^ 2 := sub_nonneg.2 (by exact_mod_cast sq_le_sq' (abs_le.1 hx).1 (abs_le.1 hx).2)
    refine mul_nonneg (by positivity) (le_of_le_of_eq (b := (L ^ 2 + 6 * L + 21 + c) * ((L : ℝ) ^ 2 - (x.1 + x.2) ^ 2)
      + 6 * L ^ 3 + 105 * L ^ 2 + 876 * L + 3045 + (6 * L + 21) * c) (by positivity) (by ring))
  | succ n ih =>
    --> ih : ∀ (S : Finset Site) (x : Site) (L : ℕ) (c : ℝ), 0 ≤ c → L ≤ #S → (∀ s ∈ S, |s.1 + s.2| < ↑L) → |x.1 + x.2| ≤ ↑L → ∑ k ∈ range n, (↑k + 1 + c) * W k S x ≤ (3 / 4) ^ L * (↑L ^ 4 + 12 * ↑L ^ 3 + 126 * ↑L ^ 2 + 876 * ↑L + 3045 + (↑L ^ 2 + 6 * ↑L + 21) * (c - (↑x.1 + ↑x.2) ^ 2) - c * (↑x.1 + ↑x.2) ^ 2)
    --> ⊢ ∑ k ∈ range (n + 1), (↑k + 1 + c) * W k S x ≤ …
    wlog h : L ≤ #(insert x S) ∧ |x.1 + x.2| < L generalizing L S with H
    --> H : ∀ (S : Finset Site), ∀ L ≤ #S, (∀ s ∈ S, |s.1 + s.2| < ↑L) → |x.1 + x.2| ≤ ↑L → L ≤ #(insert x S) ∧ |x.1 + x.2| < ↑L → ∑ k ∈ range (n + 1), (↑k + 1 + c) * W k S x ≤ (3 / 4) ^ L * (↑L ^ 4 + 12 * ↑L ^ 3 + 126 * ↑L ^ 2 + 876 * ↑L + 3045 + (↑L ^ 2 + 6 * ↑L + 21) * (c - (↑x.1 + ↑x.2) ^ 2) - c * (↑x.1 + ↑x.2) ^ 2)
    --> h : ¬(L ≤ #(insert x S) ∧ |x.1 + x.2| < ↑L)
    · have e : |x.1 + x.2| = L := by grind [card_le_card (subset_insert x S)]
      have hn : #(insert x S) = #S + 1 := card_insert_of_notMem fun h => (hS x h).ne e
      have := H (insert x S) (L + 1) (by omega) (by grind) (by omega) (by rw [insert_idem]; /-> ⊢ L + 1 ≤ #(insert x S) ∧ |x.1 + x.2| < ↑(L + 1) -/ omega)
      --> this : ∑ k ∈ range (n + 1), (↑k + 1 + c) * W k (insert x S) x ≤ (3 / 4) ^ (L + 1) * (↑(L + 1) ^ 4 + 12 * ↑(L + 1) ^ 3 + 126 * ↑(L + 1) ^ 2 + 876 * ↑(L + 1) + 3045 + (↑(L + 1) ^ 2 + 6 * ↑(L + 1) + 21) * (c - (↑x.1 + ↑x.2) ^ 2) - c * (↑x.1 + ↑x.2) ^ 2)
      have e : (x.1 + x.2 : ℝ) ^ 2 = L ^ 2 := by rw [← sq_abs]; /-> ⊢ |↑x.1 + ↑x.2| ^ 2 = ↑L ^ 2 -/ exact_mod_cast congrArg (fun t : ℤ => t ^ (2 : ℕ)) e
      rw [e] at this ⊢
      --> this : … ≤ (3 / 4) ^ (L + 1) * (… + (↑(L + 1) ^ 2 + 6 * ↑(L + 1) + 21) * (c - ↑L ^ 2) - c * ↑L ^ 2)
      --> ⊢ … ≤ (3 / 4) ^ L * (… + (↑L ^ 2 + 6 * ↑L + 21) * (c - ↑L ^ 2) - c * ↑L ^ 2)
      refine le_trans (sum_le_sum fun k _ => ?_) (this.trans (le_of_eq (by push_cast; /-> ⊢ (3 / 4) ^ (L + 1) * ((↑L + 1) ^ 4 + 12 * (↑L + 1) ^ 3 + 126 * (↑L + 1) ^ 2 + 876 * (↑L + 1) + 3045 + ((↑L + 1) ^ 2 + 6 * (↑L + 1) + 21) * (c - ↑L ^ 2) - c * ↑L ^ 2) = … -/ ring)))
      --> k : ℕ;  x✝ : k ∈ range (n + 1)  ⊢ (↑k + 1 + c) * W k S x ≤ (↑k + 1 + c) * W k (insert x S) x
      cases k <;> simp [W_zero, W_succ]
    --> h : L ≤ #(insert x S) ∧ |x.1 + x.2| < ↑L
    have := sum_le_sum (s := univ) fun e _ => ih (insert x S) (x + step e) L (c + 1) (by linarith) h.1 (by grind)
      (by have := abs_lt.1 h.2; /-> e : Fin 4;  x✝ : e ∈ univ;  this : -↑L < x.1 + x.2 ∧ x.1 + x.2 < ↑L  ⊢ |(x + step e).1 + (x + step e).2| ≤ ↑L -/ fin_cases e <;> simp [step, abs_le] <;> omega)
    --> this : ∑ i, ∑ k ∈ range n, (↑k + 1 + (c + 1)) * W k (insert x S) (x + step i) ≤ ∑ i, (3 / 4) ^ L * (↑L ^ 4 + 12 * ↑L ^ 3 + 126 * ↑L ^ 2 + 876 * ↑L + 3045 + (↑L ^ 2 + 6 * ↑L + 21) * (c + 1 - (↑(x + step i).1 + ↑(x + step i).2) ^ 2) - (c + 1) * (↑(x + step i).1 + ↑(x + step i).2) ^ 2)
    have h0 := pow_le_pow_of_le_one (a := (3 / 4 : ℝ)) (by norm_num) (by norm_num) h.1
    --> h0 : (3 / 4) ^ #(insert x S) ≤ (3 / 4) ^ L
    have e (k : ℕ) : ((k + 1 : ℕ) + 1 + c) * W (k + 1) S x = (∑ e, (k + 1 + (c + 1)) * W k (insert x S) (x + step e)) / 4 := by
      rw [W_succ, ← mul_sum]; push_cast; /-> ⊢ (↑k + 1 + 1 + c) * ((∑ e, W k (insert x S) (x + step e)) / 4) = ((↑k + 1 + (c + 1)) * ∑ e, W k (insert x S) (x + step e)) / 4 -/ ring
    simp only [sum_range_succ', e, ← sum_div, W_zero]
    --> ⊢ (∑ i ∈ range n, ∑ e, (↑i + 1 + (c + 1)) * W i (insert x S) (x + step e)) / 4 + (↑0 + 1 + c) * (3 / 4) ^ #(insert x S) ≤ …
    grw [sum_comm, this, h0]
    --> ⊢ (∑ i, (3 / 4) ^ L * (… + (↑L ^ 2 + 6 * ↑L + 21) * (c + 1 - (↑(x + step i).1 + ↑(x + step i).2) ^ 2) - (c + 1) * (↑(x + step i).1 + ↑(x + step i).2) ^ 2)) / 4 + (↑0 + 1 + c) * (3 / 4) ^ L ≤ (3 / 4) ^ L * (↑L ^ 4 + 12 * ↑L ^ 3 + 126 * ↑L ^ 2 + 876 * ↑L + 3045 + … - c * (↑x.1 + ↑x.2) ^ 2)
    have : 0 ≤ (3 / 4 : ℝ) ^ L * (x.1 + x.2) ^ 2 := by positivity
    simp [Fin.sum_univ_four, step]; linarith

theorem surv_le (n) : ∑ k ∈ range n, (k + 1) * Ex (sv k) ≤ 3045 := by
  simpa [W, frs] using W_le n ∅ 0 0 0 le_rfl (by simp) (by simp) (by simp)

theorem surv_sum : HasSum (fun n => Ex (sv n)) value := by
  simp only [value, surv_eq]
  --> ⊢ HasSum (fun n => Ex (sv n)) (∑' (n : ℕ), Ex (sv n))
  exact (summable_of_sum_range_le (fun n => Ex_nonneg (sv_nonneg n)) fun n =>
    (sum_le_sum fun k _ => le_mul_of_one_le_left (Ex_nonneg (sv_nonneg k)) (by simp)).trans (surv_le n)).hasSum

theorem sv_mul (k l) : Ex (sv k * sv l) = Ex (sv (k + l)) := by
  induction k generalizing l with
  --> ⊢ Ex (sv 0 * sv l) = Ex (sv (0 + l))
  | zero => simp [sv, free_sv]
  --> ih : ∀ (l : ℕ), Ex (sv k * sv l) = Ex (sv (k + l))  ⊢ Ex (sv (k + 1) * sv l) = Ex (sv (k + 1 + l))
  | succ k ih => rw [add_right_comm, add_assoc, ← ih, sv, sv, mul_right_comm, free_sv, P_symm, mul_left_comm, ← mul_assoc, free_sv]

def life (n : ℕ) : R := ∑ k ∈ range n, sv k

theorem life_eq {f : R} (hf : free 0 * f = f) (n) : f * (life n - P (life n)) = f - f * sv n := by
  unfold life
  --> ⊢ f * (∑ k ∈ range n, sv k - P (∑ k ∈ range n, sv k)) = f - f * sv n
  induction n with
  --> ⊢ f * (∑ k ∈ range 0, sv k - P (∑ k ∈ range 0, sv k)) = f - f * sv 0
  | zero => simp [sv, mul_comm f, hf]
  --> ih : f * (∑ k ∈ range n, sv k - P (∑ k ∈ range n, sv k)) = f - f * sv n
  --> ⊢ f * (∑ k ∈ range (n + 1), sv k - P (∑ k ∈ range (n + 1), sv k)) = f - f * sv (n + 1)
  | succ n ih => rw [sum_range_succ, map_add, sv]; /-> ⊢ f * (∑ x ∈ range n, sv x + sv n - (P (∑ x ∈ range n, sv x) + P (sv n))) = f - f * (free 0 * P (sv n)) -/ linear_combination ih + P (sv n) * hf

theorem free_life (n) : free 0 * life n = life n := by simp [life, mul_sum, free_sv]

theorem life_le (n) : Ex (life n * (life n - P (life n))) ≤ Ex (life n) := by
  rw [life_eq (free_life n)]
  --> ⊢ Ex (life n - life n * sv n) ≤ Ex (life n)
  simpa [life, sum_mul, sv_mul] using sum_nonneg fun _ _ => Ex_nonneg (sv_nonneg _)

theorem lower_var {f : R} (hf : free 0 * f = f) : 2 * Ex f - Ex (f * (f - P f)) ≤ value := by
  have := surv_sum.tendsto_sum_nat.add (surv_sum.summable.tendsto_atTop_zero.const_mul (2 * ‖f‖))
  --> this : Filter.Tendsto (fun x => ∑ i ∈ range x, Ex (sv i) + 2 * ‖f‖ * Ex (sv x)) Filter.atTop (nhds (value + 2 * ‖f‖ * 0))
  rw [mul_zero, add_zero] at this
  --> this : Filter.Tendsto (fun x => ∑ i ∈ range x, Ex (sv i) + 2 * ‖f‖ * Ex (sv x)) Filter.atTop (nhds value)
  refine ge_of_tendsto' this fun n => ?_
  --> n : ℕ  ⊢ 2 * Ex f - Ex (f * (f - P f)) ≤ ∑ i ∈ range n, Ex (sv i) + 2 * ‖f‖ * Ex (sv n)
  have h := P_le2 f (life n)
  --> h : 2 * Ex (f * (life n - P (life n))) ≤ Ex (f * (f - P f)) + Ex (life n * (life n - P (life n)))
  rw [life_eq hf, map_sub] at h
  --> h : 2 * (Ex f - Ex (f * sv n)) ≤ Ex (f * (f - P f)) + Ex (life n * (life n - P (life n)))
  have h1 := life_le n
  --> h1 : Ex (life n * (life n - P (life n))) ≤ Ex (life n)
  have h2 : Ex (f * sv n) ≤ Ex (‖f‖ • sv n) := Ex_mono fun ω => mul_le_mul_of_nonneg_right (f.apply_le_norm ω) (sv_nonneg n ω)
  rw [map_smul, smul_eq_mul] at h2
  --> h2 : Ex (f * sv n) ≤ ‖f‖ * Ex (sv n)
  rw [← map_sum, ← life]; /-> ⊢ 2 * Ex f - Ex (f * (f - P f)) ≤ Ex (life n) + 2 * ‖f‖ * Ex (sv n) -/ linarith


end Tr
end
end

section -- L.Main


/-! The lower bound, from the trial function after one Richardson step. -/
open Problem Finset Numerics
noncomputable section
namespace Tr
open Dag Side

theorem Ex_frs_mul {S} {f : R} (hf : f ∈ Dep (· ∉ S)) : Ex (frs S * f) = (3 / 4) ^ #S * Ex f := by
  rw [← Ex_frs]; /-> ⊢ Ex (frs S * f) = Ex (frs S) * Ex f -/ exact Ex_mul (S := (· ∈ S)) (prod_mem fun _ => Dep.site) hf fun _ => not_not_intro

theorem wt_eq (k n) : wt k n = (1 / 4) ^ k * (3 / 4) ^ #(pset n) := by
  simp only [wt, pset, card_insert_eq_ite, mem_insert, mem_singleton, psite_inj, card_singleton, one_div_pow]
  split_ifs <;> norm_num <;> ring

def TT : R →ₗ[ℝ] R := LinearMap.mulLeft ℝ (free 0) ∘ₗ P ∘ₗ LinearMap.mulLeft ℝ (free 0)
theorem TT_def (f) : TT f = free 0 * P (free 0 * f) := rfl
theorem TT_symm (f g : R) : Ex (TT f * g) = Ex (f * TT g) := by rw [TT_def, TT_def, mul_right_comm, P_symm, mul_left_comm, mul_assoc]
theorem free2 (f : R) : free 0 * (free 0 * f) = free 0 * f := by simp [← mul_assoc, site_mul]

def Mo (k : ℕ) (f g : R) := Ex (free 0 * f * TT^[k] (free 0 * g))

theorem smooth (f : R) : ∑ k ∈ range 4, (((if k = 0 then 0 else tau (k - 1)) - tau k) * unit ^ 2 * Mo k f f
    + if k = 3 then 0 else 2 * tau k * unit * Mo k f 1 + (tau (k + 1) + tau (k + 2)) * Mo k 1 1) ≤ value := by
  have v (g) (h : free 0 * g = g) : 2 * Ex (free 0 * 1 * g) - (Ex (g * g) - Ex (g * TT g)) ≤ value := by
    rw [mul_one, TT_def, ← mul_assoc, mul_comm g (free 0), h, ← map_sub, ← mul_sub]; /-> ⊢ 2 * Ex g - Ex (g * (g - P g)) ≤ value -/ exact lower_var h
  refine le_trans ?_ (v (((1 - om) * unit) • (free 0 * f) + om • (free 0 * 1) + (om * unit) • TT (free 0 * f))
    (by simp only [mul_add, mul_smul_comm, TT_def, free2]))
  unfold Mo
  generalize free 0 * f = f, free 0 * 1 = u
  --> u : R  ⊢ (long)
  have a := congrArg Ex (mul_comm u (TT f)); have b := congrArg Ex (mul_comm u (TT (TT f)))
  --> a : Ex (u * TT f) = Ex (TT f * u);  b : Ex (u * TT (TT f)) = Ex (TT (TT f) * u)  ⊢ (long)
  simp [sum_range_succ, tau, mul_add, add_mul, TT_symm, a, b, mul_comm u f]; linarith only

variable [H : Fact Facts] {n k : ℕ} {S S' : Finset Site} {x : Site}

theorem expand (hk : k < 4) (g : R) : TT^[k] (free 0 * g) = ∑ j ∈ range (4 ^ k), (1 / 4 : ℝ) ^ k • (frs (pset (4 ^ k + j)) * sh (psite (dJ 0 (4 ^ k + j))) g) := by
  obtain ⟨a, b, -⟩ := H.out.2.2.2.2.2.2.1
  --> a : ∀ t < 4, dJ t 1 = 7738
  --> b : ∀ k < 3, ∀ j < 4 ^ k, ∀ e < 4, child (4 ^ k + j) (4 * (4 ^ k + j) + e) e = 1
  induction k generalizing g with
  --> hk : 0 < 4
  --> ⊢ (⇑TT)^[0] (free 0 * g) = ∑ j ∈ range (4 ^ 0), (1 / 4) ^ 0 • (frs (pset (4 ^ 0 + j)) * (sh (psite (dJ 0 (4 ^ 0 + j)))) g)
  | zero => simp [pset, a, frs, show psite 7738 = 0 from rfl]
  | succ k ih =>
    --> ih : k < 4 → ∀ (g : R), (⇑TT)^[k] (free 0 * g) = ∑ j ∈ range (4 ^ k), (1 / 4) ^ k • (frs (pset (4 ^ k + j)) * (sh (psite (dJ 0 (4 ^ k + j)))) g)
    --> hk : k + 1 < 4
    --> ⊢ (⇑TT)^[k + 1] (free 0 * g) = ∑ j ∈ range (4 ^ (k + 1)), (1 / 4) ^ (k + 1) • (frs (pset (4 ^ (k + 1) + j)) * (sh (psite (dJ 0 (4 ^ (k + 1) + j)))) g)
    rw [Function.iterate_succ_apply, TT_def, free2, ih (by omega), pow_succ 4, sum_range, sum_range, ← finProdFinEquiv.sum_comp, Fintype.sum_prod_type]
    --> ⊢ ∑ i, (1 / 4) ^ k • (frs (pset (4 ^ k + ↑i)) * (sh (psite (dJ 0 (4 ^ k + ↑i)))) (P (free 0 * g))) = ∑ x, ∑ y, (1 / 4) ^ (k + 1) • (frs (pset (4 ^ k * 4 + ↑(finProdFinEquiv (x, y)))) * (sh (psite (dJ 0 (4 ^ k * 4 + ↑(finProdFinEquiv (x, y)))))) g)
    simp only [P_def, map_smul, map_sum, mul_smul_comm, mul_sum, smul_sum, smul_smul, finProdFinEquiv_apply_val, sh_sh]
    --> ⊢ ∑ x, ∑ x_1, ((1 / 4) ^ k * (1 / 4)) • (frs (pset (4 ^ k + ↑x)) * (sh (psite (dJ 0 (4 ^ k + ↑x)) + step x_1)) (free 0 * g)) = ∑ x, ∑ x_1, (1 / 4) ^ (k + 1) • (frs (pset (4 ^ k * 4 + (↑x_1 + 4 * ↑x))) * (sh (psite (dJ 0 (4 ^ k * 4 + (↑x_1 + 4 * ↑x))))) g)
    refine sum_congr rfl fun j _ => sum_congr rfl fun e _ => ?_
    --> j : Fin (4 ^ k);  x✝¹ : j ∈ univ;  e : Fin 4;  x✝ : e ∈ univ
    --> ⊢ ((1 / 4) ^ k * (1 / 4)) • (frs (pset (4 ^ k + ↑j)) * (sh (psite (dJ 0 (4 ^ k + ↑j)) + step e)) (free 0 * g)) = (1 / 4) ^ (k + 1) • (frs (pset (4 ^ k * 4 + (↑e + 4 * ↑j))) * (sh (psite (dJ 0 (4 ^ k * 4 + (↑e + 4 * ↑j))))) g)
    obtain ⟨c, d⟩ := ite_one (b k (by omega) j j.2 e e.2)
    --> c : dJ 1 (4 * (4 ^ k + ↑j) + ↑e) = dJ 0 (4 ^ k + ↑j) ∧ dJ 2 (4 * (4 ^ k + ↑j) + ↑e) = dJ 1 (4 ^ k + ↑j) ∧ dJ 3 (4 * (4 ^ k + ↑j) + ↑e) = dJ 2 (4 ^ k + ↑j) ∧ dJ 3 (4 ^ k + ↑j) = dJ 2 (4 ^ k + ↑j)
    --> d : ((dJ 0 (4 * (4 ^ k + ↑j) + ↑e) % 128 + if ↑e = 1 then 1 else 0) = dJ 0 (4 ^ k + ↑j) % 128 + if ↑e = 0 then 1 else 0) ∧ (dJ 0 (4 * (4 ^ k + ↑j) + ↑e) / 128 + if ↑e = 3 then 1 else 0) = dJ 0 (4 ^ k + ↑j) / 128 + if ↑e = 2 then 1 else 0
    rw [show 4 ^ k * 4 + (e.1 + 4 * j.1) = 4 * (4 ^ k + j.1) + e.1 by ring]
    --> ⊢ … = (1 / 4) ^ (k + 1) • (frs (pset (4 * (4 ^ k + ↑j) + ↑e)) * (sh (psite (dJ 0 (4 * (4 ^ k + ↑j) + ↑e)))) g)
    clear * - c d
    generalize 4 * (4 ^ k + j.1) + e.1 = m at *
    --> m : ℕ;  c : dJ 1 m = dJ 0 (4 ^ k + ↑j) ∧ dJ 2 m = dJ 1 (4 ^ k + ↑j) ∧ dJ 3 m = dJ 2 (4 ^ k + ↑j) ∧ …
    --> d : ((dJ 0 m % 128 + if ↑e = 1 then 1 else 0) = …) ∧ (dJ 0 m / 128 + if ↑e = 3 then 1 else 0) = …
    --> ⊢ … = (1 / 4) ^ (k + 1) • (frs (pset m) * (sh (psite (dJ 0 m))) g)
    rw [show _ + step e = psite (dJ 0 m) by fin_cases e <;> simp [step] at d ⊢ <;> geo, map_mul, ren_site, add_zero, ← mul_assoc, frs_mul, pow_succ]
    --> ⊢ ((1 / 4) ^ k * (1 / 4)) • (frs (insert (psite (dJ 0 m)) (pset (4 ^ k + ↑j))) * (sh (psite (dJ 0 m))) g) = ((1 / 4) ^ k * (1 / 4)) • …
    simp [pset, c]

theorem F_mem : F Node (XP S x) ∈ Dep (· ∉ S) := K_mem fun _ _ _ => XP_mem fun _ => id

theorem F_pin (h : x ∈ S) : frs S * sh x (F Node (XP {0} 0)) = frs S * F Node (XP S x) := by
  ext ω
  --> ω : Ω  ⊢ (frs S * (sh x) (F Node (XP {0} 0))) ω = (frs S * F Node (XP S x)) ω
  refine mul_eq_mul_left_iff.2 (or_iff_not_imp_right.2 fun z => ?_)
  --> z : ¬(frs S) ω = 0  ⊢ ((sh x) (F Node (XP {0} 0))) ω = (F Node (XP S x)) ω
  have (s) (h : s ∈ S) : ω s = false := by
    rw [frs, ContinuousMap.prod_apply] at z; /-> z : ¬∏ i ∈ S, (free i) ω = 0 -/ simpa [site_apply] using prod_ne_zero_iff.1 z s h
  simp only [F, ← ContinuousMap.evalAlgHom_apply ℝ, K_map]
  --> ⊢ K (fun g => (ContinuousMap.evalAlgHom ℝ ℝ ω) ((sh x) (XP {0} 0 g))) (mir (st 0)) (st 0) = K (fun g => (ContinuousMap.evalAlgHom ℝ ℝ ω) (XP S x g)) (mir (st 0)) (st 0)
  congr! 2 with g
  --> g : ℕ
  --> ⊢ (ContinuousMap.evalAlgHom ℝ ℝ ω) ((sh x) (XP {0} 0 g)) = (ContinuousMap.evalAlgHom ℝ ℝ ω) (XP S x g)
  simp only [XP, val, zero_add, mem_singleton]
  --> ⊢ (ContinuousMap.evalAlgHom ℝ ℝ ω) ((sh x) (if g % 40 = 0 then 1 else if loc g = 0 then 1 else xi (loc g))) = (ContinuousMap.evalAlgHom ℝ ℝ ω) (if g % 40 = 0 then 1 else if x + loc g ∈ S then 1 else xi (x + loc g))
  split_ifs <;> simp [xi, site_apply] <;> grind

theorem F_ren {φ : Site → Site} (c) (e : φ = (c + ·) ∨ φ = (c - ·)) (h : ∀ s, φ s ∈ S' ↔ s ∈ S) : ren φ (F Node (XP S x)) = F Node (XP S' (φ x)) := by
  rw [F, F, K_map]
  --> ⊢ K (fun g => (ren φ) (XP S x g)) (mir (st 0)) (st 0) = K (XP S' (φ x)) (mir (st 0)) (st 0)
  rcases e with rfl | rfl
  --> h : ∀ (s : Site), (fun x => c + x) s ∈ S' ↔ s ∈ S
  --> ⊢ K (fun g => (ren fun x => c + x) (XP S x g)) (mir (st 0)) (st 0) = K (XP S' ((fun x => c + x) x)) (mir (st 0)) (st 0)
  · congr! 2; /-> x✝ : ℕ  ⊢ (ren fun x => c + x) (XP S x x✝) = XP S' ((fun x => c + x) x) x✝ -/ simp [XP, val, apply_ite (ren _), add_assoc, h, xi]
  --> h : ∀ (s : Site), (fun x => c - x) s ∈ S' ↔ s ∈ S
  --> ⊢ K (fun g => (ren fun x => c - x) (XP S x g)) (mir (st 0)) (st 0) = K (XP S' ((fun x => c - x) x)) (mir (st 0)) (st 0)
  · rw [← K_mir (fun _ _ e => XP_mir c x e (h _)) (mir (st 0)), mir_mir]

theorem Ov_rep {m} (h : walk n m = 1) : Ov Node (pset n) (psite (dJ 0 n)) = Ov Node (pset m) (psite (dJ 0 m)) := by
  obtain ⟨-, -, a, b⟩ := ite_one h
  --> a : maps n 7738 7738 = 1 ∧ maps n (dJ 0 n) (dJ 0 m) = 1 ∨ maps n 7738 (dJ 0 m) = 1 ∧ maps n (dJ 0 n) 7738 = 1
  --> b : ∀ t < 4, (0 < ∑ u ∈ range 4, if maps n (dJ t n) (dJ u m) = 1 then 1 else 0) ∧ 0 < ∑ u ∈ range 4, if maps n (dJ u n) (dJ t m) = 1 then 1 else 0
  obtain ⟨φ, c, e, i, p⟩ : ∃ (φ : Site → Site) (c : Site), (φ = (c + ·) ∨ φ = (c - ·)) ∧ φ.Injective ∧ ∀ {p q}, maps n p q = 1 → φ (psite p) = psite q := by
    clear a b
    by_cases c : dJ 5 n = 0
    on_goal 2 => refine ⟨_, psite (dJ 6 n), .inr rfl, sub_right_injective, fun h => ?_⟩
    --> c : dJ 5 n = 0
    refine ⟨_, -psite (dJ 6 n), .inl rfl, add_right_injective _, fun h => ?_⟩
    --> h : maps n p✝ q✝ = 1  ⊢ -psite (dJ 6 n) + psite p✝ = psite q✝
    all_goals replace h := ite_one h; simp [c] at h; geo
  have ex {p : ℕ → Prop} {_ : DecidablePred p} (h : 0 < ∑ u ∈ range 4, if p u then 1 else 0) (n) : ∃ u, p u ∧ psite (dJ u n) ∈ pset n := by
    obtain ⟨u, hu, h⟩ := exists_ne_zero_of_sum_ne_zero h.ne'
    --> u : ℕ;  hu : u ∈ range 4;  h : (if p u then 1 else 0) ≠ 0
    exact ⟨u, (ite_ne_right_iff.1 h).1, by rw [mem_range] at hu; /-> hu : u < 4  ⊢ psite (dJ u n) ∈ pset n -/ interval_cases u <;> simp [pset]⟩
  have : (pset n).image φ = pset m := subset_antisymm
    (image_subset_iff.2 (all_pset fun t h => have ⟨_, x, y⟩ := ex (b t h).1 m; p x ▸ y))
    (all_pset fun t h => have ⟨_, x, y⟩ := ex (b t h).2 n; mem_image.2 ⟨_, y, p x⟩)
  have r {x} := F_ren (x := x) (S := pset n) (S' := pset m) c e fun s => this ▸ i.mem_finset_image
  --> r : ∀ {x : Site}, (ren φ) (F Node (XP (pset n) x)) = F Node (XP (pset m) (φ x))
  rw [Ov, Ov, ← Ex_ren i, map_mul, r, r, ← show psite 7738 = 0 from rfl]
  --> ⊢ Ex (F Node (XP (pset m) (φ (psite (dJ 0 n)))) * F Node (XP (pset m) (φ (psite 7738)))) = Ex (F Node (XP (pset m) (psite (dJ 0 m))) * F Node (XP (pset m) (psite 7738)))
  rcases a with a | a <;> rw [p a.1, p a.2]
  --> a : maps n 7738 (dJ 0 m) = 1 ∧ maps n (dJ 0 n) 7738 = 1
  --> ⊢ Ex (F Node (XP (pset m) (psite 7738)) * …) = Ex (F Node (XP (pset m) (psite (dJ 0 m))) * F Node (XP (pset m) (psite 7738)))
  rw [mul_comm]

theorem mean_eq : Ex (F Node (XP (pset n) 0)) = mean n := by
  let : Side := ⟨pset n, card_le_four⟩
  have e (v : Node) : Ex (M (XP (pset n) 0) v (st 0)) = mean.M2 n v.g v.r := by
    induction v using ind with | h v ih =>
    --> ih : ∀ (w : Node), grp w < grp v → Ex (M (XP (pset n) 0) w (st 0)) = mean.M2 n w.g w.r
    have x : Ex (XP (pset n) 0 v.g) = if mean1 n (Numerics.pos 38 0 v.g) = 0 then 0 else 1 := by
      rw [show XP (pset n) 0 v.g = _ from XP_pos (a := 0) (y := 0) (a' := 38) (y' := 0) (by omega) (by omega), m1_eq rfl 0 0, ZP, show Numerics.pos = pos from rfl, m1]
      --> ⊢ Ex (if (if pos 38 0 v.g % 128 = 0 ∨ psite (pos 38 0 v.g) ∈ pins then 1 else 0) = 0 then xi (psite (pos 38 0 v.g)) else ↑(if pos 38 0 v.g % 128 = 0 ∨ psite (pos 38 0 v.g) ∈ pins then 1 else 0) • 1) = if (if pos 38 0 v.g % 128 = 0 ∨ psite (pos 38 0 v.g) ∈ pins then 1 else 0) = 0 then 0 else 1
      split <;> simp [Ex_xi]
    rw [M, map_add, map_smul, Ex_mul (S := (· = loc (grp v))) (XP_mem (by simp)) (K_mem fun _ _ _ => XP_mem fun _ _ => by clear x ih; geo) fun _ => not_not_intro,
      mean.M2, grp_node, x]
    simp only [v.hr.not_ge, false_or, eq_st_iff v (Nat.zero_le _)]
    by_cases z : v.g = 0
    --> z : v.g = 0  ⊢ (long)
    · simp [K_zero (v := v) (z.trans_le (Nat.zero_le _)), z, mean1, Numerics.pos]
    --> z : ¬v.g = 0  ⊢ (long)
    by_cases c : mean1 n (Numerics.pos 38 0 v.g) = 0; /-> c : mean1 n (Numerics.pos 38 0 v.g) = 0  ⊢ (long) -/ simp [z, c]
    --> c : ¬mean1 n (Numerics.pos 38 0 v.g) = 0  ⊢ (long)
    simp only [z, c, if_false, map_zero, zero_add, one_mul, K_eq _ v, map_sum, map_smul]
    --> ⊢ (D v)⁻¹ • ∑ x, Q v x • Ex (M (XP (pset n) 0) x (st 0)) = (∑ x ∈ range 40, if src v.g x < v.g ∧ src v.g x ≠ 2420 ∧ mean1 n (Numerics.pos 38 0 (src v.g x)) ≠ 0 then ∑ p ∈ range (fs (key v.g v.r + rev x)), ∑ u ∈ range 7, (↑(qq (FC (key v.g v.r + rev x) + p) u) - 402685952) * mean.M2 n (src v.g x) (ix (FC (key v.g v.r + rev x) + p) u) else 0) / ↑(Dn v.g v.r)
    refine .trans (congrArg _ (Q_congr fun w hw => (ih w hw.1).trans ?_))
      ((Av_eq v 0 0 (fun h i => if h ≠ 2420 ∧ mean1 n (Numerics.pos 38 0 h) ≠ 0 then mean.M2 n h i else 0) (by simp)).symm.trans
      (congrArg (· / _) (sum_congr rfl fun d hd => ?_)))
    --> w : Node;  hw : grp w < grp v ∧ grp v ≤ grp w / 40 * 40 + 40
    --> ⊢ mean.M2 n w.g w.r = if w.g ≠ 2420 ∧ mean1 n (Numerics.pos 38 0 w.g) ≠ 0 then mean.M2 n w.g w.r else 0
    · exact (ite_eq_left_iff.2 fun h => by rw [mean.M2, if_pos (.inr (by simpa [w.ne] using h))]).symm
    --> d : ℕ;  hd : d ∈ range 40
    --> ⊢ SX v.g v.r d ((fun h i => if h ≠ 2420 ∧ mean1 n (Numerics.pos 38 0 h) ≠ 0 then mean.M2 n h i else 0) (src v.g d)) = if src v.g d < v.g ∧ src v.g d ≠ 2420 ∧ mean1 n (Numerics.pos 38 0 (src v.g d)) ≠ 0 then ∑ p ∈ range (fs (key v.g v.r + rev d)), ∑ u ∈ range 7, (↑(qq (FC (key v.g v.r + rev d) + p) u) - 402685952) * mean.M2 n (src v.g d) (ix (FC (key v.g v.r + rev d) + p) u) else 0
    · beta_reduce; split_ifs <;> first | omega | rfl | skip
      --> h✝¹ : src v.g d ≠ 2420 ∧ mean1 n (Numerics.pos 38 0 (src v.g d)) ≠ 0
      --> h✝ : ¬(src v.g d < v.g ∧ src v.g d ≠ 2420 ∧ mean1 n (Numerics.pos 38 0 (src v.g d)) ≠ 0)
      --> ⊢ (SX v.g v.r d fun i => mean.M2 n (src v.g d) i) = 0
      exacts [SL_zero fun p hp => by have := (v.nd.slot (mem_range.1 hd) hp).1; omega, SL_zero (by simp)]
  replace e := congrArg (D (mir (st 0 : Node)) • ·) (e (mir (st 0)))
  --> e : D (mir (st 0)) • Ex (M (XP (pset n) 0) (mir (st 0)) (st 0)) = D (mir (st 0)) • mean.M2 n (mir (st 0)).g (mir (st 0)).r
  rwa [M_high (Nat.succ_pos _) (XP_cut _ _ 121), map_smul, smul_inv_smul₀ (D_pos _).ne'] at e

theorem lower_le : ∑ j ∈ range 13, (RES j - 1000) + ∑ k ∈ range 4, ∑ j ∈ range (4 ^ k), REST k j ≤ value := by
  obtain ⟨⟨-, -, W, -⟩, p, -⟩ := H.out.2.2.2.2.2.2
  --> W : ∀ k < 4, ∀ j < 4 ^ k, walk (4 ^ k + j) (rep (4 ^ k + j)) = 1;  p : ∀ k < 15, 0 ≤ RES k
  have e (i) (hi : i ∈ range 13) : RES i - 1000 ≤ ∑ k ∈ range 4, ∑ j ∈ range (4 ^ k), letI n := 4 ^ k + j
      (if dJ 0 (rep n) = 7700 + 128 * dJ 10 i + dJ 9 i % 77 then 1 else 0) • (co k n * Ov Node (pset n) (psite (dJ 0 n)) + |co k n| * rad (rep n) (WA (rep n)) (WY (rep n))) := by
    rw [mem_range] at hi
    --> hi : i < 13
    obtain ⟨m, ea, ey, hz, hn, d, -, e⟩ := job_spec (z := 0) (x := RES i) rfl (if_pos hi).symm (p i (by omega))
    --> m : Mem;  ea : m.a = dJ 9 i % 77;  ey : m.y = dJ 10 i;  hz : m.z = 0
    --> hn : m.NG = 40 * (top (dJ 10 i) 0 - dJ 10 i) + 1;  d : m.Run
    obtain ⟨MR, e, f⟩ := e rfl
    --> MR : ℕ → ℝ
    --> e : RES i = 1000 + ∑ k ∈ range 4, ∑ j ∈ range (4 ^ k), if dJ 0 (rep (4 ^ k + j)) = 7700 + 128 * dJ 10 i + dJ 9 i % 77 then co k (4 ^ k + j) * mid (dJ 10 i) (dJ 8 (rep (4 ^ k + j))) (MR (rep (4 ^ k + j))) else 0
    --> f : ∀ n < 128, rep n = n ∧ dJ 0 n = 7700 + 128 * dJ 10 i + dJ 9 i % 77 → 0 < dJ 7 n ∧ dJ 8 n + dJ 10 i < 100 → ∃ s, Fits m s n ∧ MR n = ∑ r ∈ range (SZ (40 * (dJ 8 n + dJ 10 i))), ∑ c ∈ range (SZ (40 * dJ 8 n)), ↑(Dn (40 * dJ 8 n) c) * ↑(Dn (40 * (dJ 8 n + dJ 10 i)) r) * ↑(mulh (s.GT n (dJ 8 n) r c) (s.GT n (121 - (dJ 8 n + dJ 10 i)) c r))
    rw [e, add_sub_cancel_left]
    --> ⊢ (∑ k ∈ range 4, ∑ j ∈ range (4 ^ k), if … then co k (4 ^ k + j) * mid (dJ 10 i) (dJ 8 (rep (4 ^ k + j))) (MR (rep (4 ^ k + j))) else 0) ≤ ∑ k ∈ range 4, ∑ j ∈ range (4 ^ k), (if dJ 0 (rep (4 ^ k + j)) = 7700 + 128 * dJ 10 i + dJ 9 i % 77 then 1 else 0) • …
    refine sum_le_sum fun k hk => sum_le_sum fun j hj => ?_
    --> k : ℕ;  hk : k ∈ range 4;  j : ℕ;  hj : j ∈ range (4 ^ k)  ⊢ (if … then … else 0) ≤ …
    specialize W k (mem_range.1 hk) j (mem_range.1 hj)
    --> W : walk (4 ^ k + j) (rep (4 ^ k + j)) = 1
    split; swap; /-> h✝ : ¬dJ 0 (rep (4 ^ k + j)) = 7700 + 128 * dJ 10 i + dJ 9 i % 77  ⊢ 0 ≤ 0 • (co k (4 ^ k + j) * Ov Node (pset (4 ^ k + j)) (psite (dJ 0 (4 ^ k + j))) + |co k (4 ^ k + j)| * rad (rep (4 ^ k + j)) (WA (rep (4 ^ k + j))) (WY (rep (4 ^ k + j)))) -/ simp
    --> h✝ : dJ 0 (rep (4 ^ k + j)) = 7700 + 128 * dJ 10 i + dJ 9 i % 77
    --> ⊢ co k (4 ^ k + j) * mid (dJ 10 i) (dJ 8 (rep (4 ^ k + j))) (MR (rep (4 ^ k + j))) ≤ 1 • (co k (4 ^ k + j) * Ov Node (pset (4 ^ k + j)) (psite (dJ 0 (4 ^ k + j))) + |co k (4 ^ k + j)| * rad (rep (4 ^ k + j)) (WA (rep (4 ^ k + j))) (WY (rep (4 ^ k + j))))
    rw [one_smul, Ov_rep W, ← sub_le_iff_le_add', ← mul_sub]
    --> ⊢ co k (4 ^ k + j) * (… - Ov Node (pset (rep (4 ^ k + j))) (psite (dJ 0 (rep (4 ^ k + j))))) ≤ …
    replace W := (ite_one W).1
    --> W : shape (rep (4 ^ k + j)) (WA (rep (4 ^ k + j))) (WY (rep (4 ^ k + j))) (dJ 8 (rep (4 ^ k + j))) = 1
    obtain ⟨a1, a2, a3, a4⟩ := (ite_one W).1
    --> a1 : rep (4 ^ k + j) < 128;  a2 : rep (rep (4 ^ k + j)) = rep (4 ^ k + j)
    --> a3 : dJ 0 (rep (4 ^ k + j)) = 7700 + 128 * WY (rep (4 ^ k + j)) + WA (rep (4 ^ k + j))
    --> a4 : WA (rep (4 ^ k + j)) ≤ 76 ∧ WY (rep (4 ^ k + j)) ≤ 40 ∧ dJ 3 (rep (4 ^ k + j)) = 7738 ∧ dJ 8 (rep (4 ^ k + j)) + WY (rep (4 ^ k + j)) < 100 ∧ 121 ≤ 2 * dJ 8 (rep (4 ^ k + j)) + WY (rep (4 ^ k + j)) ∧ 0 < dJ 7 (rep (4 ^ k + j))
    generalize rep (4 ^ k + j) = n at *
    --> n : ℕ;  h✝ : dJ 0 n = 7700 + 128 * dJ 10 i + dJ 9 i % 77;  W : shape n (WA n) (WY n) (dJ 8 n) = 1
    --> a1 : n < 128;  a2 : rep n = n;  a3 : dJ 0 n = 7700 + 128 * WY n + WA n
    --> a4 : WA n ≤ 76 ∧ WY n ≤ 40 ∧ dJ 3 n = 7738 ∧ dJ 8 n + WY n < 100 ∧ 121 ≤ 2 * dJ 8 n + WY n ∧ 0 < dJ 7 n
    --> ⊢ co k (4 ^ k + j) * (mid (dJ 10 i) (dJ 8 n) (MR n) - Ov Node (pset n) (psite (dJ 0 n))) ≤ |co k (4 ^ k + j)| * rad n (WA n) (WY n)
    have q : dJ 9 i % 77 = WA n ∧ dJ 10 i = WY n := by omega
    simp only [q] at f ea ey hn ⊢
    --> f : ∀ n_1 < 128, rep n_1 = n_1 ∧ dJ 0 n_1 = 7700 + 128 * WY n + WA n → 0 < dJ 7 n_1 ∧ dJ 8 n_1 + WY n < 100 → ∃ s, Fits m s n_1 ∧ MR n_1 = ∑ x ∈ range (SZ (40 * (dJ 8 n_1 + WY n))), ∑ x_1 ∈ range (SZ (40 * dJ 8 n_1)), ↑(Dn (40 * dJ 8 n_1) x_1) * ↑(Dn (40 * (dJ 8 n_1 + WY n)) x) * ↑(mulh (s.GT n_1 (dJ 8 n_1) x x_1) (s.GT n_1 (121 - (dJ 8 n_1 + WY n)) x_1 x))
    --> ea : m.a = WA n;  ey : m.y = WY n;  hn : m.NG = 40 * (top (WY n) 0 - WY n) + 1
    --> ⊢ co k (4 ^ k + j) * (mid (WY n) (dJ 8 n) (MR n) - Ov Node (pset n) (psite (dJ 0 n))) ≤ …
    obtain ⟨s, f, e⟩ := f n a1 ⟨a2, a3⟩ (by omega)
    --> s : Sl;  f : Fits m s n
    --> e : MR n = ∑ x ∈ range (SZ (40 * (dJ 8 n + WY n))), ∑ x_1 ∈ range (SZ (40 * dJ 8 n)), ↑(Dn (40 * dJ 8 n) x_1) * ↑(Dn (40 * (dJ 8 n + WY n)) x) * ↑(mulh (s.GT n (dJ 8 n) x x_1) (s.GT n (121 - (dJ 8 n + WY n)) x_1 x))
    grw [← ov_spec ((p 13 (by omega)).trans_eq (if_neg (by omega))) ((p 14 (by omega)).trans_eq (if_neg (by omega))) f d hz hn ⟨ea, ey, rfl⟩ W e, ← abs_mul, ← le_abs_self,
      show psite (dJ 0 n) = off (WA n) (WY n) by clear * - a3 a4; geo]
  grw [sum_le_sum e, sum_comm, ← sum_add_distrib, ← smooth (F Node (XP {0} 0))]
  refine sum_le_sum fun k hk => ?_
  --> k : ℕ;  hk : k ∈ range 4  ⊢ (long)
  rw [mem_range] at hk; clear e p
  --> hk : k < 4  ⊢ (long)
  rw [sum_comm, ← sum_add_distrib, ← ite_not (k = 3), ← boole_mul (¬k = 3)]
  simp only [Mo, expand hk, mul_sum, map_sum, ← sum_add_distrib]
  refine sum_le_sum fun j hj => ?_
  --> j : ℕ;  hj : j ∈ range (4 ^ k)  ⊢ (long)
  rw [mem_range] at hj
  --> hj : j < 4 ^ k  ⊢ (long)
  obtain ⟨a, b, -⟩ := ite_one (W k hk j hj)
  --> a : shape (rep (4 ^ k + j)) (WA (rep (4 ^ k + j))) (WY (rep (4 ^ k + j))) (dJ 8 (rep (4 ^ k + j))) = 1
  --> b : dJ 3 (4 ^ k + j) = 7738  ⊢ (long)
  rw [← sum_smul, (ite_one a).2.1, one_smul, REST, if_pos hj, rest]
  generalize 4 ^ k + j = n at *
  --> n : ℕ;  a : shape (rep n) (WA (rep n)) (WY (rep n)) (dJ 8 (rep n)) = 1;  b : dJ 3 n = 7738  ⊢ (long)
  have z : 0 ∈ pset n := by simp [pset, b, show psite 7738 = 0 from rfl]
  have e (f g : R) : free 0 * f * (frs (pset n) * g) = frs (pset n) * g * sh 0 f := by
    conv_rhs => rw [← insert_eq_of_mem z, ← frs_mul, sh_zero]
    --> ⊢ free 0 * f * (frs (pset n) * g) = frs (pset n) * free 0 * g * f
    ring
  simp only [mul_smul_comm, map_smul, e]
  rw [map_one, map_one, mul_one, mul_one, F_pin (by simp [pset]), mul_right_comm (frs _), F_pin z, mul_right_comm (frs _), mul_assoc (frs _),
    Ex_frs_mul (mul_mem F_mem F_mem), Ex_frs_mul F_mem, Ex_frs, mean_eq, ← Ov]
  generalize |co k n| = c
  --> c : ℝ  ⊢ (long)
  rw [co, wt_eq]; simp only [smul_eq_mul]; split_ifs <;> linarith only

end Tr

theorem main : Facts → Lower (4.292525691562241) :=
  fun h => le_trans h.2.2.2.2.2.2.2.2.1 (@Tr.lower_le ⟨h⟩)

end
end
```

## Numerical facts for the upper bound

The proof assumes some finite numerical facts, as the proposition `Facts`, with their definitions in the namespace `Numerics`. They were checked in ball arithmetic by a generated program, which isn't shown.

## Proof for the upper bound

What is the same as in the lower bound's proof, or nearly so, is left out.

```lean
section -- A.Body

/-! The table `T` of the program, without the dead code that steers the compiler. -/
open Finset Numerics
noncomputable section
namespace Tr

notation "cS" => 262144
notation "cM" => 18446744073709551615
notation "cB" => 9223372039002259456
notation "cW" => 4294967296
notation "cQ" => 402685952
notation "cL" => 393216
notation "cC" => 8388608
notation "eP" => 75505536
notation "eK" => 75505600
notation "eT" => 109060064

-- Left out here: 14 repetitive declarations (sb, nx, seven, …, body).
variable {A : Type} [AddCommMonoid A] (tab : ℕ → ℕ) (i : ℕ)

def farS (g : ℕ → ℕ → ℕ) : ℕ → ℕ → ℕ → ℕ := fun f w b => if w % 4096 ≤ 49 then
    if tab (i - 1) ≤ cM then nest 37 7 (leaf (md (g b))) (f % cC) (w % 4096) else cM + 1 else far tab i g f w b

def finS (j cw dt y x : ℕ) (one two : (ℕ → ℕ → ℕ) → ℕ) : ℕ :=
  let sa := y + E (j + eK) + x
  let s := dt / cW % cS * 70368744177664
  if cw < c63 ∧ dt < E (j + eT) then if tab (i - 1) ≤ cM ∧ sa ≤ cM ∧ s ≤ sa then (sa - s) * (E (j + eT) % cW) else cM + 1
  else wide (one (knW tab i (· / cW))) (two (knW tab i (· / cW))) (one (knW tab i (· % cW))) (two (knW tab i (· % cW))) (dt / cW) (j + eP + 32)

def coreS (F : ℕ → ℕ → ℕ → ℕ) (cw pv p0 p1 gap b : ℕ) : ℕ :=
  let p2 := pv % 33554432 + eP
  let f := E (p2 - p0)
  let df := E (p2 - p0 - p1) - f
  let f2 := if gap = 0 then 0 else E p2
  let dg := if gap = 0 then 0 else E (p2 - 32) - f2
  finS tab i (pv % 33554432) cw (if gap = 0 then df else df + dg) (if gap = 0 then 0 else F f2 dg (b % cW + gap % cW)) (if 7 < df % cW then F f df b else leaf (md (knF tab i b)) f (df % cW))
    (far tab i · f df b) fun g => if gap = 0 then 0 else far tab i g f2 dg (b % cW + gap % cW)

def bodyS (F : ℕ → ℕ → ℕ → ℕ) (CA : ℕ → ℕ) (d : ℕ) : ℕ :=
  let s (x y) := if d % 2 = 0 then x else y
  coreS tab i F (s (CA (d % cW / 2 + i % 32)) d) (s (d / cW) (d % 65536 / 2 * 1440 + i % 32))
    (s (s (CA (d % cW / 2 + i % 32)) d / cW % 2048) (d / 65536 % 64 * 32)) (s 32 (d / 4194304 % 64 * 32)) (s 0 (d / 268435456 % 1024 * 32))
    (s (s (CA (d % cW / 2 + i % 32)) d % cW) (d / 274877906944 % 33554432 * 32))

variable {tab i}

theorem guard {p} {_ : Decidable p} {a} (h : (if p then a else cM + 1) ≤ cM) : p := by split at h <;> trivial

theorem fin_le {j cw dt x f w b two} (h : fin tab i j cw dt x (far tab i · f w b) two ≤ cM) : tab (i - 1) ≤ cM := …  -- left out, as it's much like another proof

theorem low_eq : cL - (min (min NT NF) NS - min (min NS NF) NT) = cL := by omega

/-- Short lists skip the two outer loops. -/
theorem far_short (tab i g) : far tab i g = farS tab i g := by
  have z (a b) (g : ℕ → ℕ → ℕ) (c) : nest a b g c 0 = 0 := by
    delta nest; rewrite [Nat.zero_mod, zero_mul]; /-> ⊢ ∑ p ∈ range (min ((0 + 255) / 256) 7 % 8), g (c % 17179869184 + b * (p % 8)) (0 - b * (p % 8)) = 0 -/ exact sum_range_zero _
  have e (a b) (g : ℕ → ℕ → ℕ) (c k) (h : k ≤ b ∧ k ≤ 49 ∧ 0 < a) (z : ∀ c, g c 0 = 0) : nest a b g c k = g (c % 17179869184) k := by
    delta nest; rewrite [sum_eq_single 0]
    --> ⊢ g (c % 17179869184 + b * (0 % 8)) (k - b * (0 % 8)) = g (c % 17179869184) k
    · rewrite [Nat.zero_mod, mul_zero, add_zero, Nat.sub_zero]; /-> ⊢ g (c % 17179869184) k = g (c % 17179869184) k -/ rfl
    --> ⊢ ∀ b_1 ∈ range (min ((k % 4294967296 * a + 255) / 256) 7 % 8), b_1 ≠ 0 → g (c % 17179869184 + b * (b_1 % 8)) (k - b * (b_1 % 8)) = 0
    · intro p hp h0; have := (mem_range.1 hp).trans (Nat.mod_lt _ (by decide))
      --> p : ℕ;  hp : p ∈ range (min ((k % 4294967296 * a + 255) / 256) 7 % 8);  h0 : p ≠ 0;  this : p < 8
      --> ⊢ g (c % 17179869184 + b * (p % 8)) (k - b * (p % 8)) = 0
      rewrite [Nat.sub_eq_zero_of_le (h.1.trans (Nat.le_mul_of_pos_right _ (by omega)))]; /-> ⊢ g (c % 17179869184 + b * (p % 8)) 0 = 0 -/ exact z _
    --> ⊢ 0 ∉ range (min ((k % 4294967296 * a + 255) / 256) 7 % 8) → g (c % 17179869184 + b * (0 % 8)) (k - b * (0 % 8)) = 0
    · intro hp; rewrite [mem_range] at hp; have := Nat.le_mul_of_pos_right (k % cW) h.2.2
      --> hp : ¬0 < min ((k % 4294967296 * a + 255) / 256) 7 % 8;  this : k % 4294967296 ≤ k % 4294967296 * a
      generalize k % cW * a = m at hp this
      --> m : ℕ;  hp : ¬0 < min ((m + 255) / 256) 7 % 8;  this : k % 4294967296 ≤ m
      rewrite [show k = 0 by omega, Nat.zero_sub]; /-> ⊢ g (c % 17179869184 + b * (0 % 8)) 0 = 0 -/ exact z _
  ext f w b; delta farS; by_cases h : w % 4096 ≤ 49
  --> f w b : ℕ;  h : w % 4096 ≤ 49
  --> ⊢ far tab i g f w b = if w % 4096 ≤ 49 then if tab (i - 1) ≤ 18446744073709551615 then nest 37 7 (leaf (md (g b))) (f % 8388608) (w % 4096) else 18446744073709551615 + 1 else far tab i g f w b
  · rewrite [if_pos h]; delta far loop
    --> ⊢ (if tab (i - 1) ≤ 18446744073709551615 then nest 1 343 (nest 6 49 (nest 37 7 (leaf (md (g b))))) (f % 8388608) (w % 4096) else 18446744073709551615 + 1) = …
    rewrite [e 1 _ _ _ _ (by omega) (z _ _ _), e 6 _ _ _ _ (by omega) (z _ _ _)]; delta nest; rw [Nat.mod_mod, Nat.mod_mod]
  --> f w b : ℕ;  h : ¬w % 4096 ≤ 49
  --> ⊢ far tab i g f w b = if w % 4096 ≤ 49 then if tab (i - 1) ≤ 18446744073709551615 then nest 37 7 (leaf (md (g b))) (f % 8388608) (w % 4096) else 18446744073709551615 + 1 else far tab i g f w b
  · exact (if_neg h).symm

theorem body_short (tab i CA d) : bodyS tab i (farS tab i (knF tab i)) CA d = body tab i CA d := by
  rewrite [← far_short]; delta body bodyS core coreS fin finS; with_reducible_and_instances rfl

theorem T_eq {a y Z DD CA IL inj} {T : ℕ → ℕ} (hT : job.T a y Z DD CA IL inj cL = T) (hZ : ∀ x, Z x x = 0) (hi : ¬i < cL) :
    ∃ tab, (∀ x ≤ i - 1, tab x = T x) ∧ ∃ x, x = body tab i CA (DD (i / 32)) ∧ T i = if i < IL then inj x (DD (i / 32) % 65536) i else x := …  -- left out, as it's much like another proof

-- Left out here: 104 repetitive declarations (ite_one, Sums, nest, …, Xc).
end Tr
end
end
section
open Problem Finset Function
noncomputable section
namespace Tr
open Dag

class Side where
  sg : ℝ
  pin : ℕ
  sg_sq : sg ^ 2 = 1
  pin_ok : 0 < pin ∧ pin ≤ 3
open Side
variable [Side] {V : Type} [Dag V] {u v : V} {a y a' y' g h : ℕ}

def loc (g : ℕ) : Site := (g % 40 - 20, g / 40 - 60)
def psite (p : ℕ) : Site := (p % 128 - 58, p / 128 - 60)
def off (a y : ℕ) : Site := (a - 38, y)
def pos (a y g : ℕ) : ℕ := 128 * (g / 40 + y) + if g % 40 = 0 then 0 else g % 40 + a

macro "geo" : tactic => `(tactic| ((try simp only [loc, psite, off, pos, ne_eq, Prod.ext_iff, Prod.fst_add, Prod.snd_add,
  Prod.fst_sub, Prod.snd_sub, Prod.fst_neg, Prod.snd_neg, Prod.fst_zero, Prod.snd_zero] at *); (try split_ifs at *) <;> omega))

omit [Side] in
theorem pos_lt (ha : a ≤ 76) : pos a y g < pos a y h ↔ g < h := by geo

def xi (s : Site) : R := site (-3 * sg) sg s
def val (o s : Site) : R := if s = 0 ∨ s = o then (pin : ℝ) • 1 else xi s
/-- The multipliers of the copy at `x`, when the sites `0` and `o` are pinned. -/
def XP (o x : Site) (g : ℕ) : R := if g % 40 = 0 then 1 else val o (x + loc g)

theorem XP_cut (o x k) : XP o x (40 * k) = 1 := by simp [XP]

theorem XP_mem {S o x} (h : g % 40 ≠ 0 → ¬(x + loc g = 0 ∨ x + loc g = o) → S (x + loc g)) : XP o x g ∈ Dep S := by
  unfold XP val; split_ifs with a b
  --> a : g % 40 = 0  ⊢ 1 ∈ Dep S
  exacts [one_mem _, Subalgebra.smul_mem _ (one_mem _) _, Dep.site (h a b)]

theorem XP_mir (o x) (e : g + h = 4840) : ren (o - ·) (XP o x g) = XP o (o - x) h := by
  simp only [XP, show h % 40 = 0 ↔ g % 40 = 0 by omega]
  --> ⊢ (ren fun x => o - x) (if g % 40 = 0 then 1 else val o (x + loc g)) = if g % 40 = 0 then 1 else val o (o - x + loc h)
  split_ifs; /-> h✝ : g % 40 = 0  ⊢ (ren fun x => o - x) 1 = 1 -/ simp
  --> h✝ : ¬g % 40 = 0  ⊢ (ren fun x => o - x) (val o (x + loc g)) = val o (o - x + loc h)
  rw [show o - x + loc h = o - (x + loc g) by geo]
  --> ⊢ (ren fun x => o - x) (val o (x + loc g)) = val o (o - (x + loc g))
  simp only [val, sub_eq_zero, sub_eq_self, eq_comm (a := o), or_comm]
  --> ⊢ (ren fun x => o - x) (if x + loc g = o ∨ x + loc g = 0 then ↑pin • 1 else xi (x + loc g)) = if x + loc g = o ∨ x + loc g = 0 then ↑pin • 1 else xi (o - (x + loc g))
  split_ifs <;> simp [xi]

theorem Ex_xi (s) : Ex (xi s) = 0 := by simp [xi, Ex_site]
theorem Ex_xi2 (s) : Ex (xi s * xi s) = 3 := by rw [xi, site_mul, Ex_site]; /-> ⊢ (-3 * sg * (-3 * sg) + 3 * (sg * sg)) / 4 = 3 -/ linear_combination 3 * sg_sq

def nrm (f : R) : ℝ := Ex (f * f)
omit [Side] in
theorem nrm_smul (c : ℝ) (f : R) : nrm (c • f) = c ^ 2 * nrm f := by simp [nrm]; ring

theorem nrm_xi {s} {f g : R} (hf : f ∈ Dep (· ≠ s)) (hg : g ∈ Dep (· ≠ s)) : nrm (f + xi s * g) = nrm f + 3 * nrm g := …  -- left out, as it's much like another proof

theorem hybrid (S : Finset ℕ) (hS : ∀ g ∈ S, g % 40 ≠ 0 ∧ g ≠ 2420) (k : ℕ → ℝ) (v u : V) :
    nrm (M (S.piecewise (k · • 1) (XP 0 0)) v u) ≤ (∏ g ∈ S, (1 + k g ^ 2 / 3)) * nrm (M (XP 0 0) v u) := …  -- left out, as it's much like another proof

def amp (a y : ℕ) : ℕ := if 18 < a ∧ a < 58 ∧ y ≤ 20 then 4 else 1

def XM (a y a' y' t g : ℕ) : R := if t < pos a' y' g then XP (off a y) (off a' y') g else 0

theorem nrm_XM {t} (hc : a' = a ∧ y' = y ∨ a' = 38 ∧ y' = 0) (ht : t / 128 ≤ grp u / 40 + y') (v : V) :
    nrm (M (XM a y a' y' t) v u) ≤ amp a y * nrm (M (XP 0 0) v u) := by
  let p (g) := off a' y' + loc g = 0 ∨ off a' y' + loc g = off a y
  have := hybrid {g ∈ Ioo 1600 3240 | (g % 40 ≠ 0 ∧ g ≠ 2420) ∧ (t < pos a' y' g → p g)} (by simp +contextual)
    (fun g => if t < pos a' y' g then pin else 0) v u
  --> this : nrm (M ({g ∈ Ioo 1600 3240 | (g % 40 ≠ 0 ∧ g ≠ 2420) ∧ (t < pos a' y' g → p g)}.piecewise (fun x => (if t < pos a' y' x then ↑pin else 0) • 1) (XP 0 0)) v u) ≤ (∏ g ∈ Ioo 1600 3240 with (g % 40 ≠ 0 ∧ g ≠ 2420) ∧ (t < pos a' y' g → p g), (1 + (if t < pos a' y' g then ↑pin else 0) ^ 2 / 3)) * nrm (M (XP 0 0) v u)
  refine le_trans (le_of_eq ?_) (this.trans (mul_le_mul_of_nonneg_right ?_ (Ex_sq _))) <;> clear this
  --> ⊢ nrm (M (XM a y a' y' t) v u) = nrm (M ({g ∈ Ioo 1600 3240 | (g % 40 ≠ 0 ∧ g ≠ 2420) ∧ (t < pos a' y' g → p g)}.piecewise (fun x => (if t < pos a' y' x then ↑pin else 0) • 1) (XP 0 0)) v u)
  · have e (X) : M (fun g => sh (off a' y') (X g)) v u = sh (off a' y') (M X v u) := by simp [M, K_map]
    symm; rw [nrm, ← Ex_sh (off a' y'), map_mul, ← nrm, ← e]
    --> ⊢ nrm (M (fun g => (sh (off a' y')) (… … (XP 0 0) g)) v u) = nrm (M (XM a y a' y' t) v u)
    refine congrArg _ (M_congr fun w hw _ => ?_)
    --> w : V;  hw : grp u < grp w;  x✝ : grp w ≤ grp v
    --> ⊢ (sh (off a' y')) (… … (XP 0 0) (grp w)) = XM a y a' y' t (grp w)
    clear e
    obtain ⟨-, h1, h2⟩ := grp_ok w
    --> h1 : grp w ≠ 2420;  h2 : grp w % 40 = 0 ∨ 1600 < grp w ∧ grp w < 3240
    by_cases h : grp w % 40 = 0
    --> h : grp w % 40 = 0
    · simp [XM, XP, h, show t < pos a' y' (grp w) by geo]
    --> h : ¬grp w % 40 = 0
    · by_cases l : t < pos a' y' (grp w) <;> simp [piecewise, XM, XP, val, h, h1, h2.resolve_left h, l, p, show loc (grp w) ≠ 0 by geo]
      --> l : t < pos a' y' (grp w)
      --> ⊢ (sh (off a' y')) (if off a' y' + loc (grp w) = 0 ∨ off a' y' + loc (grp w) = off a y then ↑pin • 1 else xi (loc (grp w))) = if off a' y' + loc (grp w) = 0 ∨ off a' y' + loc (grp w) = off a y then ↑pin • 1 else xi (off a' y' + loc (grp w))
      split <;> simp [xi]
  --> ⊢ ∏ g ∈ Ioo 1600 3240 with (g % 40 ≠ 0 ∧ g ≠ 2420) ∧ (t < pos a' y' g → p g), (1 + (if t < pos a' y' g then ↑pin else 0) ^ 2 / 3) ≤ ↑(amp a y)
  · refine (prod_le_prod (g := fun g => if g = 2458 + a + 40 * y - 2 * a' - 80 * y' then (amp a y : ℝ) else 1)
      (fun _ _ => by positivity) fun g hg => ?_).trans ?_
    --> g : ℕ;  hg : g ∈ {g ∈ Ioo 1600 3240 | (g % 40 ≠ 0 ∧ g ≠ 2420) ∧ (t < pos a' y' g → p g)}
    --> ⊢ 1 + … ≤ if g = 2458 + a + 40 * y - 2 * a' - 80 * y' then ↑(amp a y) else 1
    · simp only [mem_filter, mem_Ioo, p] at hg
      --> hg : (1600 < g ∧ g < 3240) ∧ (g % 40 ≠ 0 ∧ g ≠ 2420) ∧ (t < pos a' y' g → off a' y' + loc g = 0 ∨ off a' y' + loc g = off a y)
      by_cases l : t < pos a' y' g
      --> l : t < pos a' y' g
      · simp only [l, true_implies, if_true] at hg ⊢; clear l
        --> hg : (1600 < g ∧ g < 3240) ∧ (g % 40 ≠ 0 ∧ g ≠ 2420) ∧ (off a' y' + loc g = 0 ∨ off a' y' + loc g = off a y)
        --> ⊢ 1 + ↑pin ^ 2 / 3 ≤ if g = 2458 + a + 40 * y - 2 * a' - 80 * y' then ↑(amp a y) else 1
        rw [if_pos (by geo), amp, if_pos (by geo)]; grw [pin_ok.2]; /-> ⊢ 1 + ↑3 ^ 2 / 3 ≤ ↑4 -/ norm_num
      --> l : ¬t < pos a' y' g
      · rw [if_neg l, amp]; /-> ⊢ 1 + 0 ^ 2 / 3 ≤ if … then ↑(if 18 < a ∧ a < 58 ∧ y ≤ 20 then 4 else 1) else 1 -/ split_ifs <;> norm_num
    --> ⊢ (∏ i ∈ Ioo 1600 3240 with (i % 40 ≠ 0 ∧ i ≠ 2420) ∧ (t < pos a' y' i → p i), if i = 2458 + a + 40 * y - 2 * a' - 80 * y' then ↑(amp a y) else 1) ≤ ↑(amp a y)
    · rw [prod_ite_eq', amp]; /-> ⊢ (if … ∈ {g ∈ Ioo 1600 3240 | (g % 40 ≠ 0 ∧ g ≠ 2420) ∧ (t < pos a' y' g → p g)} then ↑(if 18 < a ∧ a < 58 ∧ y ≤ 20 then 4 else 1) else 1) ≤ ↑(if 18 < a ∧ a < 58 ∧ y ≤ 20 then 4 else 1) -/ split_ifs <;> norm_num

def m1 (a y p : ℕ) : ℕ := if p % 128 = 0 then 1 else if p = 7738 ∨ p = 7700 + 128 * y + a then pin else 0
def mm (a y p q : ℕ) : ℕ := if p = q then (if m1 a y p = 0 then 3 else m1 a y p * m1 a y p) else m1 a y (max p q)
def ZP (a y p : ℕ) : R := if m1 a y p = 0 then xi (psite p) else (m1 a y p : ℝ) • 1

theorem XP_pos (ha : a ≤ 76) (ha' : a' ≤ 76) : XP (off a y) (off a' y') g = ZP a y (pos a' y' g) := by
  by_cases h : g % 40 = 0
  --> h : g % 40 = 0
  · simp [XP, ZP, m1, pos, h]
  --> h : ¬g % 40 = 0
  have e (p) : (psite p = 0 ∨ psite p = off a y) ↔ (p = 7738 ∨ p = 7700 + 128 * y + a) := by geo
  simp only [XP, ZP, m1, h, show pos a' y' g % 128 ≠ 0 by geo, show off a' y' + loc g = psite (pos a' y' g) by geo, if_false, val, e]
  --> ⊢ (if pos a' y' g = 7738 ∨ pos a' y' g = 7700 + 128 * y + a then ↑pin • 1 else xi (psite (pos a' y' g))) = if (if pos a' y' g = 7738 ∨ pos a' y' g = 7700 + 128 * y + a then pin else 0) = 0 then xi (psite (pos a' y' g)) else ↑(if pos a' y' g = 7738 ∨ pos a' y' g = 7700 + 128 * y + a then pin else 0) • 1
  split <;> simp [pin_ok.1.ne']

theorem ZP_mem {S p} (h : S (psite p)) : ZP a y p ∈ Dep S := by
  unfold ZP; split; exacts [Dep.site h, Subalgebra.smul_mem _ (one_mem _) _]

/-- One step along the edges into `v`, unless `v` has to wait for the other copy. -/
def Av {A} [AddCommGroup A] [Module ℝ A] (p q : ℕ) (v : V) (f : V → A) : A := if p < q then f v else (D v)⁻¹ • ∑ w, Q v w • f w

def Op (a y : ℕ) (G : V → V → ℝ) (v w : V) : ℝ :=
  mm a y (pos a y (grp v)) (pos 38 0 (grp w)) *
    Av (pos 38 0 (grp w)) (pos a y (grp v)) w fun w' => Av (pos a y (grp v)) (pos 38 0 (grp w)) v (G · w')

def cur (a y : ℕ) (p : V × V) : ℕ := max (pos a y (grp p.1)) (pos 38 0 (grp p.2))

def Γ (a y : ℕ) (p : V × V) (v w : V) : ℝ := Ex (M (XM a y a y (cur a y p)) v p.1 * M (XM a y 38 0 (cur a y p)) w p.2)

theorem M_step (ha : a ≤ 76) (ha' : a' ≤ 76) (y t q) (u : V) (hu : pos a' y' (grp u) ≤ t) {p n} (hp : pos a' y' (grp v) = p) (hn : max p q = n) {f : R}
    (hf : Av p q v (M (XM a y a' y' t) · u) = f) : f ∈ Dep (· ≠ psite n) ∧
    (t < n → M (XM a y a' y' t) v u = (if p < q then 1 else ZP a y n) * f) ∧
    (n ≤ t → M (XM a y a' y' t) v u = if v = u then 1 else 0) ∧ (n ≤ pos a' y' (grp u) → f = 0) := …  -- left out, as it's much like another proof

theorem Γ_eq (ha : a ≤ 76) (s : V × V) (v w : V) : Γ a y s v w = (if (v, w) = s then 1 else 0) + Op a y (Γ a y s) v w := …  -- left out, as it's much like another proof

def Dm (y k g h : ℕ) : Prop := g / 40 + y = h / 40 ∧ g ≤ 40 * k ∧ h ≤ 40 * (k + y) deriving Decidable
def dom (V) [Dag V] (y k : ℕ) : Finset (V × V) := {p | Dm y k (grp p.1) (grp p.2)}
omit [Side] in
theorem mem_dom {k} {p : V × V} : p ∈ dom V y k ↔ grp p.1 / 40 + y = grp p.2 / 40 ∧ grp p.1 ≤ 40 * k ∧ grp p.2 ≤ 40 * (k + y) := by
  rw [dom, mem_filter_univ, Dm]

omit [Side] in
theorem Av_congr {p q} {f g : V → ℝ} (h : ∀ w, p < q ∧ grp w = grp v ∨ q ≤ p ∧ grp w < grp v ∧ grp v ≤ grp w / 40 * 40 + 40 → f w = g w) :
    Av p q v f = Av p q v g := by
  unfold Av; split; exact h _ (by omega); rw [Q_congr fun w _ => h w (by omega)]

theorem repr (ha : a ≤ 76) {k} (G : V → V → ℝ) {v w} (h : (v, w) ∈ dom V y k) :
    G v w = ∑ s ∈ dom V y k, (G s.1 s.2 - Op a y G s.1 s.2) * Γ a y s v w := …  -- left out, as it's much like another proof

end Tr
end
end

section -- A.Err

/-! How rounding errors in the recursion affect the overlap computed by joining two halves. -/
open Problem Finset Function
noncomputable section
namespace Tr
open Dag Side
variable [Side] {V : Type} [Dag V] {a y k k' : ℕ} {ε Δ : V × V → ℝ} {ν B : V → ℝ} {G : V → V → ℝ}

def Near (a y k : ℕ) (ι ε : V × V → ℝ) (G : V → V → ℝ) : Prop := ∀ s ∈ dom V y k, |G s.1 s.2 - Op a y G s.1 s.2 - ι s| ≤ ε s
def noise (ν : V → ℝ) (v : V) : ℝ := ∑ u, ν u * nrm (M (XP 0 0) v u)
def S2 (y k : ℕ) (ε : V × V → ℝ) (ν : V → ℝ) : ℝ := ∑ s ∈ dom V y k, ε s ^ 2 / (ν s.1 * ν s.2)
def Er (a y k : ℕ) (Δ : V × V → ℝ) (v w : V) : ℝ := ∑ s ∈ dom V y k, Δ s * Γ a y s v w

theorem Γ_sq {s} (hs : s ∈ dom V y k) (v w) : Γ a y s v w ^ 2 ≤ amp a y * nrm (M (XP 0 0) v s.1) * (amp a y * nrm (M (XP 0 0) w s.2)) ∨ 76 < a := by
  rw [mem_dom] at hs
  --> hs : grp s.1 / 40 + y = grp s.2 / 40 ∧ grp s.1 ≤ 40 * k ∧ grp s.2 ≤ 40 * (k + y)
  refine (le_or_gt a 76).imp_left fun ha => (Ex_cs ..).trans (mul_le_mul (nrm_XM (by simp) ?_ _) (nrm_XM (by simp) ?_ _) (Ex_sq _)
    (mul_nonneg (by simp) (Ex_sq _))) <;> unfold cur <;> geo

theorem noise_nonneg (hν : ∀ v, 0 < ν v) (v) : 0 ≤ noise ν v := sum_nonneg fun u _ => mul_nonneg (hν u).le (Ex_sq _)
omit [Side] in
theorem S2_nonneg (hν : ∀ v, 0 < ν v) : 0 ≤ S2 y k ε ν := sum_nonneg fun s _ => by positivity [hν s.1, hν s.2]

theorem Er_sq (ha : a ≤ 76) (hν : ∀ v, 0 < ν v) (h : ∀ s ∈ dom V y k, |Δ s| ≤ ε s) (v w) :
    Er a y k Δ v w ^ 2 ≤ S2 y k ε ν * (amp a y ^ 2 * (noise ν v * noise ν w)) := …  -- left out, as it's much like another proof

theorem noise_le (hν : ∀ v, 0 < ν v) (h : Near 38 0 121 (fun s => if s.1 = s.2 then ν s.1 else 0) ε G)
    (hS : S2 0 121 ε ν ≤ 0.0005) (v) : noise ν v ≤ 1.1 * G v v := …  -- left out, as it's much like another proof

def Jn (y k : ℕ) (G G' : V → V → ℝ) : ℝ :=
  ∑ v ∈ lev V (40 * k), ∑ w ∈ lev V (40 * (k + y)), D v * D w * (G v w * G' (mir w) (mir v))

omit [Side] in
theorem Jn_comm (h : k + k' + y = 121) (G G' : V → V → ℝ) : Jn y k G G' = Jn y k' G' G := …  -- left out, as it's much like another proof

theorem M_high {X : ℕ → R} {v u : V} (h : grp u < grp v) (hX : X (grp v) = 1) : M X v u = (D v)⁻¹ • K X v u := by
  rw [M, if_neg (by grind), hX]; simp

theorem Γ_cut (ha : a ≤ 76) {s} (hs : s ∈ dom V y k) {v w} (hk : k < k') (hv : grp v = 40 * k') (hw : grp w = 40 * (k' + y)) :
    D v * D w * Γ a y s v w = Ex (K (XM a y a y (cur a y s)) v s.1 * K (XM a y 38 0 (cur a y s)) w s.2) := …  -- left out, as it's much like another proof

theorem Γ_st (ha : a ≤ 76) (hy : y ≤ 40) {v w : V} (hk : 0 < k) (hv : grp v = 40 * k) (hw : grp w = 40 * (k + y)) :
    D v * D w * Γ a y (st 0, st y) v w = Ex (K (XP (off a y) (off a y)) v (st 0) * K (XP (off a y) 0) w (st y)) := …  -- left out, as it's much like another proof

theorem Jn_Γ (ha : a ≤ 76) (hy : y ≤ 40) (hk : k + y < 121) {s} (hs : s ∈ dom V y k) :
    Jn y k (Γ a y s) (Γ a y (st 0, st y)) = D (mir (st y : V)) * D (mir (st 0 : V)) * Γ a y s (mir (st y)) (mir (st 0)) := by
  have h0 := grp_mir (st 0 : V); have h1 := grp_mir (st y : V); have h2 := mem_dom.1 hs
  --> h0 : grp (mir (st 0)) + grp (st 0) = 4840;  h1 : grp (mir (st y)) + grp (st y) = 4840
  --> h2 : grp s.1 / 40 + y = grp s.2 / 40 ∧ grp s.1 ≤ 40 * k ∧ grp s.2 ≤ 40 * (k + y)
  rw [grp_st (by omega)] at h0 h1
  --> h0 : grp (mir (st 0)) + 40 * 0 = 4840;  h1 : grp (mir (st y)) + 40 * y = 4840
  rw [Γ_cut ha hs (k' := 121 - y), K_cut h2.2.1, K_cut h2.2.2, sum_mul_sum] <;> try omega
  --> ⊢ … = Ex (∑ i ∈ lev V (40 * k), ∑ j ∈ lev V (40 * (k + y)), K (XM a y a y (cur a y s)) (mir (st y)) i * M (XM a y a y (cur a y s)) i s.1 * (K (XM a y 38 0 (cur a y s)) (mir (st 0)) j * M (XM a y 38 0 (cur a y s)) j s.2))
  simp only [map_sum]
  --> ⊢ … = ∑ x ∈ lev V (40 * k), ∑ x_1 ∈ lev V (40 * (k + y)), Ex (K (XM a y a y (cur a y s)) (mir (st y)) x * M (XM a y a y (cur a y s)) x s.1 * (K (XM a y 38 0 (cur a y s)) (mir (st 0)) x_1 * M (XM a y 38 0 (cur a y s)) x_1 s.2))
  refine sum_congr rfl fun v hv => sum_congr rfl fun w hw => ?_
  --> v : V;  hv : v ∈ lev V (40 * k);  w : V;  hw : w ∈ lev V (40 * (k + y))
  --> ⊢ D v * D w * (Γ a y s v w * Γ a y (st 0, st y) (mir w) (mir v)) = Ex (K (XM a y a y (cur a y s)) (mir (st y)) v * M (XM a y a y (cur a y s)) v s.1 * (K (XM a y 38 0 (cur a y s)) (mir (st 0)) w * M (XM a y 38 0 (cur a y s)) w s.2))
  rw [mem_lev] at hv hw
  --> hv : grp v = 40 * k;  hw : grp w = 40 * (k + y)
  have h3 := grp_mir v; have h4 := grp_mir w
  --> h3 : grp (mir v) + grp v = 4840;  h4 : grp (mir w) + grp w = 4840
  have e (x) (v u : V) : ren (off a y - ·) (K (XP (off a y) x) (mir v) u) = K (XP (off a y) (off a y - x)) (mir u) v := by
    rw [K_map, ← K_mir (fun _ _ => XP_mir _ _) (mir u), mir_mir]
  have m (a' y' t) (v u : V) (h : grp v + 40 * y' = 40 * (k + y)) : M (XM a y a' y' t) v u ∈ Dep (·.2 + 60 < k + y) :=
    M_mem fun g _ => by unfold XM; split; /-> hv : grp v✝ = 40 * k;  h3 : grp (mir v✝) + grp v✝ = 4840;  a' y' t : ℕ;  u : V;  h : grp v + 40 * y' = 40 * (k + y);  g : ℕ;  x✝ : g ≤ grp v;  h✝ : t < pos a' y' g  ⊢ XP (off a y) (off a' y') g ∈ Dep fun x => x.2 + 60 < ↑k + ↑y -/ exacts [XP_mem fun _ _ => by simp [off, loc]; omega, zero_mem _]
  have m' (x : Site) (v u : V) (h : grp v + 40 * x.2 = 40 * (k + y)) : K (XP (off a y) x) u v ∈ Dep (k + y ≤ ·.2 + 60) :=
    K_mem fun _ _ _ => XP_mem fun _ _ => by simp [loc]; /-> hv : grp v✝ = 40 * k;  h3 : grp (mir v✝) + grp v✝ = 4840;  x : Site;  u : V;  h : ↑(grp v) + 40 * x.2 = 40 * (↑k + ↑y);  x✝³ : grp v < grp x✝⁴;  x✝² : grp x✝⁴ < grp u;  x✝¹ : grp x✝⁴ % 40 ≠ 0;  x✝ : ¬(x + loc (grp x✝⁴) = 0 ∨ x + loc (grp x✝⁴) = off a y)  ⊢ ↑k + ↑y ≤ x.2 + (↑(grp x✝⁴) / 40 - 60) + 60 -/ omega
  rw [mul_left_comm, ← D_mir v, ← D_mir w, mul_comm (D _), Γ_st ha hy (k := 121 - y - k) (by omega) (by omega) (by omega),
    ← Ex_ren (sub_right_injective (b := off a y)), map_mul, e, e, sub_self, sub_zero, Γ,
    ← Ex_mul (mul_mem (m _ _ _ _ _ (by omega)) (m _ _ _ _ _ (by omega))) (mul_mem (m' _ _ _ (by simp [hw])) (m' _ _ _ (by simp [off]; omega))) (by simp)]
  --> ⊢ Ex (M (XM a y a y (cur a y s)) v s.1 * M (XM a y 38 0 (cur a y s)) w s.2 * (K (XP (off a y) 0) (mir (st 0)) w * K (XP (off a y) (off a y)) (mir (st y)) v)) = …
  clear e m m'
  rw [K_congr (X := XM a y a y _) (X' := XP (off a y) (off a y)), K_congr (X := XM a y 38 0 _) (X' := XP (off a y) 0)]
  --> ⊢ … = Ex (K (XP (off a y) (off a y)) (mir (st y)) v * M (XM a y a y (cur a y s)) v s.1 * (K (XP (off a y) 0) (mir (st 0)) w * M (XM a y 38 0 (cur a y s)) w s.2))
  · congr 1; /-> ⊢ M (XM a y a y (cur a y s)) v s.1 * M (XM a y 38 0 (cur a y s)) w s.2 * (K (XP (off a y) 0) (mir (st 0)) w * K (XP (off a y) (off a y)) (mir (st y)) v) = K (XP (off a y) (off a y)) (mir (st y)) v * M (XM a y a y (cur a y s)) v s.1 * (K (XP (off a y) 0) (mir (st 0)) w * M (XM a y 38 0 (cur a y s)) w s.2) -/ ring
  --> ⊢ ∀ (w_1 : V), grp w < grp w_1 → grp w_1 < grp (mir (st 0)) → XM a y 38 0 (cur a y s) (grp w_1) = XP (off a y) 0 (grp w_1)
  all_goals exact fun _ _ _ => if_pos (by unfold cur; geo)

omit [Side] in
theorem Jn_sum (S : Finset (V × V)) (f : V × V → V → V → ℝ) : Jn y k (fun v w => ∑ s ∈ S, Δ s * f s v w) G = ∑ s ∈ S, Δ s * Jn y k (f s) G := by
  simp only [Jn, sum_mul, mul_sum, sum_comm (t := S)]; congr! 3; ring

def rn (B : V → ℝ) (v : V) : ℝ := D v * √(B (mir v) / if grp v % 40 = 0 then 1 else 3)

theorem rn_ge (hB : ∀ v, nrm (M (XP 0 0) v (st 0)) ≤ B v) (hy : y ≤ 40) (u) :
    D (mir (st y : V)) ^ 2 * nrm (M (XP 0 0) (mir (st y)) u) ≤ rn B u ^ 2 ∨ 4840 ≤ grp u + 40 * y := by
  refine (lt_or_ge _ _).imp_left fun h => ?_
  --> h : grp u + 40 * y < 4840  ⊢ D (mir (st y)) ^ 2 * nrm (M (XP 0 0) (mir (st y)) u) ≤ rn B u ^ 2
  have h1 := grp_mir (st y : V); have h2 := grp_mir u; have h3 := grp_ne (mir u); have h0 := grp_st (V := V) (Nat.zero_le _)
  --> h1 : grp (mir (st y)) + grp (st y) = 4840;  h2 : grp (mir u) + grp u = 4840;  h3 : grp (mir u) ≠ 2420
  --> h0 : grp (st 0) = 40 * 0
  rw [grp_st hy] at h1
  --> h1 : grp (mir (st y)) + 40 * y = 4840
  have hb := hB (mir u); have := (Ex_sq _).trans hb; have := D_pos u
  --> hb : nrm (M (XP 0 0) (mir u) (st 0)) ≤ B (mir u);  this✝ : 0 ≤ B (mir u);  this : 0 < D u
  have e : nrm (M (XP 0 0) (mir u) (st 0)) = (if grp u % 40 = 0 then 1 else 3) * nrm (K (XP 0 0) (mir u) (st 0)) / D u ^ 2 := by
    rw [M, if_neg (by grind), zero_add, nrm_smul, D_mir, inv_pow, inv_mul_eq_div, XP]
    --> ⊢ nrm ((if grp (mir u) % 40 = 0 then 1 else val 0 (0 + loc (grp (mir u)))) * K (XP 0 0) (mir u) (st 0)) / D u ^ 2 = …
    simp only [show grp u % 40 = 0 ↔ grp (mir u) % 40 = 0 by omega]
    --> ⊢ … = (if grp (mir u) % 40 = 0 then 1 else 3) * nrm (K (XP 0 0) (mir u) (st 0)) / D u ^ 2
    split; /-> h✝ : grp (mir u) % 40 = 0  ⊢ nrm (1 * K (XP 0 0) (mir u) (st 0)) / D u ^ 2 = 1 * nrm (K (XP 0 0) (mir u) (st 0)) / D u ^ 2 -/ simp
    --> h✝ : ¬grp (mir u) % 40 = 0
    --> ⊢ nrm (val 0 (0 + loc (grp (mir u))) * K (XP 0 0) (mir u) (st 0)) / D u ^ 2 = 3 * nrm (K (XP 0 0) (mir u) (st 0)) / D u ^ 2
    rw [val, if_neg (by geo), ← zero_add (xi _ * _), nrm_xi (zero_mem _) (K_mem fun _ _ _ => XP_mem fun _ _ => by geo)]
    --> ⊢ (nrm 0 + 3 * nrm (K (XP 0 0) (mir u) (st 0))) / D u ^ 2 = 3 * nrm (K (XP 0 0) (mir u) (st 0)) / D u ^ 2
    simp [nrm]
  rw [← nrm_smul, M_high (by omega) (if_pos (by omega)), smul_inv_smul₀ (D_pos _).ne',
    ← K_mir (X := XP 0 0) (X' := fun g => ren (0 - ·) (XP 0 0 g)) fun _ _ h => XP_mir 0 0 h, ← K_map, nrm, ← map_mul, Ex_ren sub_right_injective,
    mir_mir, K_st (XP_cut 0 0) hy (by omega), ← nrm, rn, mul_pow, Real.sq_sqrt (by positivity)]
  --> ⊢ nrm (K (XP 0 0) (mir u) (st 0)) ≤ D u ^ 2 * (B (mir u) / if grp u % 40 = 0 then 1 else 3)
  grw [← hb, e]; apply le_of_eq; /-> ⊢ nrm (K (XP 0 0) (mir u) (st 0)) = D u ^ 2 * ((if grp u % 40 = 0 then 1 else 3) * nrm (K (XP 0 0) (mir u) (st 0)) / D u ^ 2 / if grp u % 40 = 0 then 1 else 3) -/ field_simp

def lam (B : V → ℝ) (k : ℕ) : ℝ := ∑ v ∈ lev V (40 * k), D v * (√(B v) * √(B (mir v)))
/-- The overlap of the trial function with its shift by `o`, with both origins pinned. -/
def Ov (V) [Dag V] (o : Site) : ℝ := Ex (F V (XP o o) * F V (XP o 0))

theorem overlap (ha : a ≤ 76) (hy : y ≤ 40) (hk : k + y < 121) (hk' : 121 ≤ 2 * k + y) {c : ℝ} (hc : 0 ≤ c)
    (h : Near a y k (fun s => if s = (st 0, st y) then c else 0) ε G) (hν : ∀ v, 0 < ν v) {B' : V → ℝ}
    (hB : ∀ v, nrm (M (XP 0 0) v (st 0)) ≤ B v) (hB' : ∀ v, noise ν v ≤ B' v) :
    |Jn y k G G - c ^ 2 * Ov V (off a y)| ≤ 2 * c * amp a y * (∑ s ∈ dom V y k, ε s * (rn B s.1 * rn B s.2))
      + amp a y ^ 2 * S2 y k ε ν * lam B' k * lam B' (k + y) := by
  obtain ⟨k', e⟩ : ∃ k', k + k' + y = 121 := ⟨121 - k - y, by omega⟩
  have h0 := grp_st (V := V) (Nat.zero_le _); have h1 := grp_st (V := V) hy
  --> h0 : grp (st 0) = 40 * 0;  h1 : grp (st y) = 40 * y
  have h2 := grp_mir (st 0 : V); have h3 := grp_mir (st y : V)
  --> h2 : grp (mir (st 0)) + grp (st 0) = 4840;  h3 : grp (mir (st y)) + grp (st y) = 4840
  have m (k) : (st 0, st y) ∈ dom V y k := by simp [mem_dom, h0, h1]
  obtain ⟨Δ, hΔ, hG⟩ : ∃ Δ : V × V → ℝ, (∀ s ∈ dom V y k, |Δ s| ≤ ε s) ∧
      ∀ j v w, (v, w) ∈ dom V y j → G v w = c * Γ a y (st 0, st y) v w + Er a y j Δ v w :=
    ⟨_, h, fun j v w hj => by simp [Er, sub_mul _ (ite ..), ← repr ha G hj, m]⟩
  have sub {j} (hj : j ≤ k) : dom V y j ⊆ dom V y k := fun s => by simp only [mem_dom]; /-> j : ℕ;  hj : j ≤ k;  s : V × V  ⊢ grp s.1 / 40 + y = grp s.2 / 40 ∧ grp s.1 ≤ 40 * j ∧ grp s.2 ≤ 40 * (j + y) → grp s.1 / 40 + y = grp s.2 / 40 ∧ grp s.1 ≤ 40 * k ∧ grp s.2 ≤ 40 * (k + y) -/ omega
  have p (v) : 0 ≤ rn B v := mul_nonneg (D_pos v).le (Real.sqrt_nonneg _)
  have t1 {j} (hj : j ≤ k) : |Jn y j (Er a y j Δ) (Γ a y (st 0, st y))| ≤ amp a y * ∑ s ∈ dom V y k, ε s * (rn B s.1 * rn B s.2) := by
    unfold Er
    --> ⊢ |Jn y j (fun v w => ∑ s ∈ dom V y j, Δ s * Γ a y s v w) (Γ a y (st 0, st y))| ≤ …
    grw [Jn_sum, abs_sum_le_sum_abs, ← sum_le_sum_of_subset_of_nonneg (sub hj) fun s hs _ =>
      mul_nonneg ((abs_nonneg _).trans (hΔ s hs)) (mul_nonneg (p _) (p _)), mul_sum]
    --> ⊢ ∑ i ∈ dom V y j, |Δ i * Jn y j (Γ a y i) (Γ a y (st 0, st y))| ≤ ∑ i ∈ dom V y j, ↑(amp a y) * (ε i * (rn B i.1 * rn B i.2))
    refine sum_le_sum fun s hs => ?_
    --> s : V × V;  hs : s ∈ dom V y j
    --> ⊢ |Δ s * Jn y j (Γ a y s) (Γ a y (st 0, st y))| ≤ ↑(amp a y) * (ε s * (rn B s.1 * rn B s.2))
    rw [abs_mul, mul_left_comm, Jn_Γ ha hy (by omega) hs]
    --> ⊢ |Δ s| * |D (mir (st y)) * D (mir (st 0)) * Γ a y s (mir (st y)) (mir (st 0))| ≤ ε s * (↑(amp a y) * (rn B s.1 * rn B s.2))
    have q : 0 ≤ amp a y * (rn B s.1 * rn B s.2) := by positivity [p s.1, p s.2]
    refine mul_le_mul_of_nonneg (hΔ s (sub hj hs)) (abs_le_of_sq_le_sq ?_ q) (abs_nonneg _) q
    --> ⊢ (D (mir (st y)) * D (mir (st 0)) * Γ a y s (mir (st y)) (mir (st 0))) ^ 2 ≤ … ^ 2
    have := mem_dom.1 hs
    --> this : grp s.1 / 40 + y = grp s.2 / 40 ∧ grp s.1 ≤ 40 * j ∧ grp s.2 ≤ 40 * (j + y)
    have : 0 ≤ nrm (M (XP 0 0) (mir (st y)) s.1) := Ex_sq _
    simp only [mul_pow]
    --> ⊢ D (mir (st y)) ^ 2 * D (mir (st 0)) ^ 2 * Γ a y s (mir (st y)) (mir (st 0)) ^ 2 ≤ ↑(amp a y) ^ 2 * (rn B s.1 ^ 2 * rn B s.2 ^ 2)
    grw [(Γ_sq hs _ _).resolve_right ha.not_gt, ← (rn_ge hB hy s.1).resolve_right (by omega), ← (rn_ge hB (Nat.zero_le _) s.2).resolve_right (by omega)]
    --> ⊢ … * (↑(amp a y) * nrm (M (XP 0 0) (mir (st y)) s.1) * (↑(amp a y) * nrm (M (XP 0 0) (mir (st 0)) s.2))) ≤ ↑(amp a y) ^ 2 * (D (mir (st y)) ^ 2 * nrm (M (XP 0 0) (mir (st y)) s.1) * (D (mir (st 0)) ^ 2 * nrm (M (XP 0 0) (mir (st 0)) s.2)))
    linarith
  have := S2_nonneg (y := y) (k := k) (ε := ε) hν
  --> this : 0 ≤ S2 y k ε ν
  have t2 {j} (hj : j ≤ k) (v w) : |Er a y j Δ v w| ≤ √(S2 y k ε ν) * (amp a y * (√(B' v) * √(B' w))) := by
    have n := noise_nonneg hν
    --> n : ∀ (v : V), 0 ≤ noise ν v
    grw [← hB', ← hB']
    --> ⊢ |Er a y j Δ v w| ≤ √(S2 y k ε ν) * (↑(amp a y) * (√(noise ν v) * √(noise ν w)))
    refine abs_le_of_sq_le_sq ((Er_sq ha hν (fun s hs => hΔ s (sub hj hs)) v w).trans ?_) (by positivity)
    --> ⊢ S2 y j ε ν * (↑(amp a y) ^ 2 * (noise ν v * noise ν w)) ≤ (√(S2 y k ε ν) * …) ^ 2
    simp only [mul_pow, Real.sq_sqrt, n, this]
    --> ⊢ … ≤ S2 y k ε ν * (↑(amp a y) ^ 2 * (noise ν v * noise ν w))
    exact mul_le_mul_of_nonneg_right (sum_le_sum_of_subset_of_nonneg (sub hj) fun s _ _ => by positivity [hν s.1, hν s.2]) (by positivity [n v, n w])
  have t3 : |Jn y k (Er a y k Δ) (Er a y k' Δ)| ≤ amp a y ^ 2 * √(S2 y k ε ν) ^ 2 * (lam B' k * lam B' (k + y)) := by
    grw [Jn, lam, lam, sum_mul_sum, ← sum_product', ← sum_product', mul_sum, abs_sum_le_sum_abs]
    --> ⊢ ∑ i ∈ lev V (40 * k) ×ˢ lev V (40 * (k + y)), |D i.1 * D i.2 * (Er a y k Δ i.1 i.2 * Er a y k' Δ (mir i.2) (mir i.1))| ≤ ∑ i ∈ lev V (40 * k) ×ˢ lev V (40 * (k + y)), ↑(amp a y) ^ 2 * √(S2 y k ε ν) ^ 2 * (D i.1 * (√(B' i.1) * √(B' (mir i.1))) * (D i.2 * (√(B' i.2) * √(B' (mir i.2)))))
    refine sum_le_sum fun s _ => ?_
    --> s : V × V;  x✝ : s ∈ lev V (40 * k) ×ˢ lev V (40 * (k + y))
    --> ⊢ |D s.1 * D s.2 * (Er a y k Δ s.1 s.2 * Er a y k' Δ (mir s.2) (mir s.1))| ≤ ↑(amp a y) ^ 2 * √(S2 y k ε ν) ^ 2 * (D s.1 * (√(B' s.1) * √(B' (mir s.1))) * (D s.2 * (√(B' s.2) * √(B' (mir s.2)))))
    have := D_pos s.1; have := D_pos s.2
    --> this✝ : 0 < D s.1;  this : 0 < D s.2
    simp only [abs_mul, abs_of_pos (D_pos _)]
    --> ⊢ D s.1 * D s.2 * (|Er a y k Δ s.1 s.2| * |Er a y k' Δ (mir s.2) (mir s.1)|) ≤ …
    grw [t2 le_rfl, t2 (by omega)]; /-> ⊢ D s.1 * D s.2 * (√(S2 y k ε ν) * (↑(amp a y) * (√(B' s.1) * √(B' s.2))) * (√(S2 y k ε ν) * (↑(amp a y) * (√(B' (mir s.2)) * √(B' (mir s.1)))))) ≤ … -/ linarith
  have t0 := Jn_Γ ha hy hk (m k)
  --> t0 : Jn y k (Γ a y (st 0, st y)) (Γ a y (st 0, st y)) = D (mir (st y)) * D (mir (st 0)) * Γ a y (st 0, st y) (mir (st y)) (mir (st 0))
  rw [Γ_st ha hy (k := 121 - y) (by omega) (by omega) (by omega), K_F (XP_cut _ _) hy (by omega), K_F (XP_cut _ _) (by omega) hy, ← Ov] at t0
  --> t0 : Jn y k (Γ a y (st 0, st y)) (Γ a y (st 0, st y)) = Ov V (off a y)
  have ex : Jn y k G G = c ^ 2 * Ov V (off a y) + (c * (Jn y k (Er a y k Δ) (Γ a y (st 0, st y)) + Jn y k' (Er a y k' Δ) (Γ a y (st 0, st y)))
      + Jn y k (Er a y k Δ) (Er a y k' Δ)) := by
    rw [← t0, ← Jn_comm e]
    --> ⊢ Jn y k G G = c ^ 2 * Jn y k (Γ a y (st 0, st y)) (Γ a y (st 0, st y)) + (c * (… + Jn y k (Γ a y (st 0, st y)) (Er a y k' Δ)) + Jn y k (Er a y k Δ) (Er a y k' Δ))
    simp only [Jn, mul_sum, ← sum_add_distrib]
    refine sum_congr rfl fun v hv => sum_congr rfl fun w hw => ?_
    --> v : V;  hv : v ∈ lev V (40 * k);  w : V;  hw : w ∈ lev V (40 * (k + y))
    --> ⊢ D v * D w * (G v w * G (mir w) (mir v)) = c ^ 2 * (D v * D w * (Γ a y (st 0, st y) v w * Γ a y (st 0, st y) (mir w) (mir v))) + (c * (D v * D w * (Er a y k Δ v w * Γ a y (st 0, st y) (mir w) (mir v)) + D v * D w * (Γ a y (st 0, st y) v w * Er a y k' Δ (mir w) (mir v))) + D v * D w * (Er a y k Δ v w * Er a y k' Δ (mir w) (mir v)))
    rw [mem_lev] at hv hw
    --> hv : grp v = 40 * k;  hw : grp w = 40 * (k + y)
    have := grp_mir v; have := grp_mir w
    --> this✝ : grp (mir v) + grp v = 4840;  this : grp (mir w) + grp w = 4840
    rw [hG k v, hG k']; /-> ⊢ D v * D w * ((c * Γ a y (st 0, st y) v w + Er a y k Δ v w) * (c * Γ a y (st 0, st y) (mir w) (mir v) + Er a y k' Δ (mir w) (mir v))) = … -/ ring
    --> ⊢ (mir w, mir v) ∈ dom V y k'
    all_goals simp only [mem_dom]; omega
  grw [ex, add_sub_cancel_left, abs_add_le, abs_mul, abs_add_le, t1 le_rfl, t1 (by omega), t3, Real.sq_sqrt this, abs_of_nonneg hc]
  --> ⊢ c * (↑(amp a y) * … + ↑(amp a y) * ∑ s ∈ dom V y k, ε s * (rn B s.1 * rn B s.2)) + ↑(amp a y) ^ 2 * S2 y k ε ν * (lam B' k * lam B' (k + y)) ≤ 2 * c * ↑(amp a y) * ∑ s ∈ dom V y k, ε s * (rn B s.1 * rn B s.2) + …
  linarith

-- Left out here: 22 repetitive declarations (ext_iff, equiv, instFintypeNode, …, eq_st_iff).
end Tr
end
end
section
open Finset Numerics
noncomputable section
namespace Tr
open Dag
variable [H : Fact Facts] {d : ℕ}

theorem Av_eq (v : Node) (p q) (h : p < q → v.g / 20 = 120) : ∃ g r, Nd g r ∧ (p < q ∧ g = 2420 ∧ r = oo v.g v.r ∨ q ≤ p ∧ g = v.g ∧ r = v.r) ∧
    (∀ j < 2, EH j g r ≤ EH j v.g v.r) ∧ ∀ f, AV g r f = Av p q v fun w => Lf g f w.g w.r := by
  unfold Av AV
  --> ⊢ ∃ g r, Nd g r ∧ … ∧ (∀ j < 2, EH j g r ≤ EH j v.g v.r) ∧ ∀ (f : ℕ → ℕ → ℝ), (∑ d ∈ range 40, SX g r d (f (src g d))) / ↑(Dn g r) = if p < q then (fun w => Lf g f w.g w.r) v else (D v)⁻¹ • ∑ w, Q v w • (fun w => Lf g f w.g w.r) w
  split_ifs with c; swap
  --> c : ¬p < q  ⊢ ∃ g r, Nd g r ∧ … ∧ (∀ j < 2, EH j g r ≤ EH j v.g v.r) ∧ ∀ (f : ℕ → ℕ → ℝ), … = …
  · exact ⟨_, _, v.nd, by omega, by simp, fun f => by rw [@Node.SL_eq _ v f Dag.fin]; /-> f : ℕ → ℕ → ℝ  ⊢ (∑ w, qn v.g v.r w.g w.r * Lf v.g f w.g w.r) / ↑(Dn v.g v.r) = (D v)⁻¹ • ∑ w, Q v w • (fun w => Lf v.g f w.g w.r) w -/ exact div_eq_inv_mul ..⟩
  --> c : p < q
  --> ⊢ ∃ g r, Nd g r ∧ … ∧ (∀ j < 2, EH j g r ≤ EH j v.g v.r) ∧ ∀ (f : ℕ → ℕ → ℝ), … = (fun w => Lf g f w.g w.r) v
  specialize h c
  --> h : v.g / 20 = 120
  obtain ⟨t1, t2, t3, t4, t5⟩ := ite_one ((H.out.2.2.1 _ v.hg _ v.hr).2.1.resolve_left (not_not.2 h))
  --> t1 : oo v.g v.r < NZ 2420;  t2 : ∀ j < 2, EH j 2420 (oo v.g v.r) ≤ EH j v.g v.r
  --> t3 : ∀ d < 40, fs (key 2420 (oo v.g v.r) + rev d) = if d = v.g % 40 then 1 else 0
  --> t4 : ∀ u < 7, ix (FC (key 2420 (oo v.g v.r) + rev (v.g % 40))) u = v.r
  --> t5 : QS (FC (key 2420 (oo v.g v.r) + rev (v.g % 40))) = 2818801664 + Dn 2420 (oo v.g v.r)
  have n : Nd 2420 _ := ⟨by omega, t1⟩
  --> n : Nd 2420 (oo v.g v.r)
  refine ⟨_, _, n, by omega, t2, fun f => ?_⟩
  --> f : ℕ → ℕ → ℝ
  --> ⊢ (∑ d ∈ range 40, SX 2420 (oo v.g v.r) d (f (src 2420 d))) / ↑(Dn 2420 (oo v.g v.r)) = (fun w => Lf 2420 f w.g w.r) v
  rw [sum_eq_single_of_mem (v.g % 40) (mem_range.2 (by omega)) fun d hd e => by simp [SX, SL, t3 d (mem_range.1 hd), e], SX, SL, t3 _ (by omega),
    if_pos rfl, sum_range_one, add_zero, CS, sum_congr rfl fun u hu => by rw [t4 u (mem_range.1 hu)], ← sum_mul, div_eq_iff n.pos.ne',
    show src 2420 (v.g % 40) = v.g by unfold src; omega, mul_comm]
  --> ⊢ f v.g v.r * ∑ i ∈ range 7, wq (FC (key 2420 (oo v.g v.r) + rev (v.g % 40))) i = (fun w => Lf 2420 f w.g w.r) v * ↑(Dn 2420 (oo v.g v.r))
  rw [QS] at t5; rify at t5; /-> t5 : ∑ x ∈ range 7, ↑(qq (FC (key 2420 (oo v.g v.r) + rev (v.g % 40))) x) = 2818801664 + ↑(Dn 2420 (oo v.g v.r)) -/ norm_num [Lf, wq, t5]

theorem sum_lev {g} (hg : g < 4841) (f : ℕ → ℕ → ℝ) : ∑ r ∈ range (SZ g), f g r = ∑ v ∈ lev Node g, f v.g v.r := …  -- left out, as it's much like another proof

theorem mean_eq (v : Node) : MEAN v.g v.r = K Xc v (st 0) := by
  induction v using ind with | h v ih =>
  --> ih : ∀ (w : Node), grp w < grp v → MEAN w.g w.r = K Xc w (st 0)
  let f (h i : ℕ) : ℝ := Xc h * if v.g ≤ 40 then 1 else MEAN h i / Dn h i
  rw [K_eq, Q_congr (g := fun w => f w.g w.r)]
  --> ⊢ MEAN v.g v.r = ∑ w, Q v w • f w.g w.r
  · have e := @Node.SL_eq _ v f Dag.fin
    --> e : ∑ d ∈ range 40, SX v.g v.r d (f (src v.g d)) = ∑ w, qn v.g v.r w.g w.r * Lf v.g f w.g w.r
    rw [show Lf v.g f = f by ext; simp [Lf, f, Xc]] at e
    --> e : ∑ d ∈ range 40, SX v.g v.r d (f (src v.g d)) = ∑ w, qn v.g v.r w.g w.r * f w.g w.r
    refine .trans ?_ e
    --> ⊢ MEAN v.g v.r = ∑ d ∈ range 40, SX v.g v.r d (f (src v.g d))
    have l : fs (key v.g v.r) ≤ 2401 ∧ FC (key v.g v.r) + fs (key v.g v.r) ≤ cC := by
      have := And.intro (Fact.out : Facts).1.1 (show FC (key v.g v.r) ≤ FC (key v.g v.r + 1) from (ite_one v.nd.node).2.2.1 0 (by omega))
      --> this : base 1 + NS < 8388608 ∧ FC (key v.g v.r) ≤ FC (key v.g v.r + 1)
      obtain ⟨_, a, -⟩ := v.nd.pieces three_pos (show 1 ≤ 41 by omega) le_rfl
      --> w✝ : ℕ;  a : FC (key v.g v.r + 41) = FC (key v.g v.r + 1) + w✝
      have := (ite_one v.nd.node).2.2.2.1; unfold fs; /-> this : FC (key v.g v.r + 41) < NS ∧ FC (key v.g v.r + 41) ≤ FC (key v.g v.r) + 2401  ⊢ FC (key v.g v.r + 1) - FC (key v.g v.r) ≤ 2401 ∧ FC (key v.g v.r) + (FC (key v.g v.r + 1) - FC (key v.g v.r)) ≤ 8388608 -/ omega
    rw [sum_eq_single_of_mem 0 (by simp) fun d hd h => by simp [f, SX, SL, CS, Xc, src, Nat.mod_eq_of_lt (mem_range.1 hd), h], MEAN, if_pos v.hr]
    have := loop_eq (g := fun c p => CS (fun s u => if v.g ≤ 40 then 1 else MEAN ((v.g - 1) / 40 * 40) (ix s u) / Dn ((v.g - 1) / 40 * 40) (ix s u)) (c + p))
      (c := FC (key v.g v.r)) _ l fun _ _ _ => rfl
    --> this : loop (fun c p => CS (fun s u => if v.g ≤ 40 then 1 else MEAN ((v.g - 1) / 40 * 40) (ix s u) / ↑(Dn ((v.g - 1) / 40 * 40) (ix s u))) (c + p)) (FC (key v.g v.r)) (fs (key v.g v.r)) = ∑ p ∈ range (fs (key v.g v.r)), CS (fun s u => if v.g ≤ 40 then 1 else MEAN ((v.g - 1) / 40 * 40) (ix s u) / ↑(Dn ((v.g - 1) / 40 * 40) (ix s u))) (FC (key v.g v.r) + p)
    --> ⊢ (long)
    exact this.trans (by simp [SX, SL, f, Xc, src, rev])
  --> ⊢ ∀ (w : Node), grp w < grp v ∧ grp v ≤ grp w / 40 * 40 + 40 → M Xc w (st 0) = f w.g w.r
  · intro w hw
    --> w : Node;  hw : grp w < grp v ∧ grp v ≤ grp w / 40 * 40 + 40
    have := grp_ok w
    --> this : grp w ≤ 4840 ∧ grp w ≠ 2420 ∧ (grp w % 40 = 0 ∨ 1600 < grp w ∧ grp w < 3240)
    have z (h : w.g = 0) := K_zero (X := Xc) (v := w) (u := st 0) (h.trans_le (Nat.zero_le _))
    --> z : w.g = 0 → K Xc w (st 0) = 0
    simp only [f, M, ih w hw.1, eq_st_iff w (Nat.zero_le _), grp_node, D_node, Xc.eq_1] at hw this ⊢
    --> hw : w.g < v.g ∧ v.g ≤ w.g / 40 * 40 + 40
    --> this : w.g ≤ 4840 ∧ w.g ≠ 2420 ∧ (w.g % 40 = 0 ∨ 1600 < w.g ∧ w.g < 3240)
    --> ⊢ (if w.g = 40 * 0 then 1 else 0) + (↑(Dn w.g w.r))⁻¹ • ((if w.g % 40 = 0 then 1 else 0) * K Xc w (st 0)) = (if w.g % 40 = 0 then 1 else 0) * if v.g ≤ 40 then 1 else K Xc w (st 0) / ↑(Dn w.g w.r)
    split_ifs with a <;> first | omega | ring1 | simp [z a]

end Tr
end
end

section -- A.Job

/-! What a successful `job` says about an overlap. -/
open Finset Numerics
noncomputable section
namespace Tr
open Dag

instance side : Side where
  sg := 2 - PIN
  pin := PIN
  sg_sq := by norm_num [PIN]
  pin_ok := by decide

notation "cO" => 13835058057429647360

theorem mulh_spec {u v : ℕ} (hu : u ≤ cM) (hv : v ≤ cM) : |(mulh u v - cO) * 2 ^ 64 - (u - cB : ℝ) * (v - cB)| ≤ 8 * 2 ^ 64 := …  -- left out, as it's much like another proof

def Mem.get (m : Mem) (h r c : ℕ) : ℕ := m.X (spot (m.GA h) (nr m.a m.y h) r c)

theorem Mem.run {m : Mem} {Z IL inj} (hT : job.T m.a m.y Z m.DD m.CA IL inj cL = m.X) (hZ : ∀ x, Z x x = 0)
    (hi : ∀ x t i, (if i < IL then inj x t i else x) = x + m.ad t i) (hD : ∀ c, ¬c < m.NC → m.DD c = 2) (h : m.X (32 * m.NC - 1) ≤ cM) (i) {d}
    (e : m.DD (i / 32) = d) (c : d ≠ 2 ∧ cL ≤ i) : i < 32 * m.NC ∧ m.X i ≤ cM ∧ ∃ tab, Ok tab m.X i ∧ m.X i = body tab i m.CA d + m.ad (d % 65536) i := …  -- left out, as it's much like another proof

theorem job_spec {a y z k x} (hk : top y z = k + y) (e : job a y z = x) (hx : 0 ≤ x) : ∃ m : Mem, m.a = a ∧ m.y = y ∧ m.z = z ∧ m.NG = 40 * k + 1 ∧ m.Run ∧
    (z = 0 ∨ ∀ g < 4841, ∀ r < SZ g, m.get g r r - cB ≤ NB z g r) ∧ x = ∑ r ∈ range (SZ (40 * (k + y))), ∑ c ∈ range (SZ (40 * k)),
      (Dn (40 * k) c * Dn (40 * (k + y)) r * mulh (m.get (40 * k) r c) (m.get (4840 - 40 * (k + y)) c r) : ℝ) := by
  delta job at e
  extract_lets -merge +onlyGivenNames Z NG _ _ NC RY GA _ DD CA IL inj placed o1 at e
  --> Z : ℕ → ℕ → ℕ;  NG : ℕ;  NR✝ RW✝ : ℕ → ℕ;  NC : ℕ;  RY GA RD✝ DD CA : ℕ → ℕ;  IL : ℕ
  --> inj : ℕ → ℕ → ℕ → ℕ;  placed : ℕ → ℕ → ℕ → ℕ → ℕ;  o1 : ℕ
  clear_value NC RY GA
  have i (p : Prop) {_ : Decidable p} : (if p then 1 else 0) = 1 ↔ p := by simp
  have hZ (x) : Z x x = 0 := by simp [Z]
  have d {p v} {_ : Decidable p} (e : ite p v (-1) = x) := (ite_eq_iff.1 e).resolve_right fun h => by linarith only [h.2, hx]
  --> d : ∀ {p : Prop} {v : ℝ} {x_1 : Decidable p}, (if p then v else -1) = x → p ∧ v = x
  have d' {w u v} {_ : Decidable (0 < Z w w)} (e : ite (0 < Z w w) u v = x) := (if_neg (by simp [hZ])).symm.trans e
  --> d' : ∀ {w : ℕ} {u v : ℝ} {x_1 : Decidable (0 < Z w w)}, (if 0 < Z w w then u else v) = x → v = x
  obtain ⟨h2, e⟩ := d e
  --> h2 : ∀ h < NG, on a h = 0 ∨ NZ h = 0 ∨ 12288 ≤ GA h ∧ GA h + NZ h / 32 * nr a y h < 67108864 ∧ 32 * CP h + SP h 40 < 1073741824 ∧ ∀ r < nr a y h, placed (mate a y h) h r (RY (job.RB NR✝ h + r)) = 1
  obtain ⟨⟨h1, h3⟩, e⟩ := d (d' (d' e))
  --> h1 : job.T a y Z DD CA IL inj o1 (32 * NC - 1) ≤ 18446744073709551615
  --> h3 : z = 0 ∨ ∀ e < 4841, ∀ r < SZ e, job.T a y Z DD CA IL inj o1 (spot (GA e) (nr a y e) r r) - 9223372039002259456 ≤ NB z e r
  simp only [placed, i] at h2
  refine ⟨⟨a, y, z, NG, NC, DD, GA, job.T a y Z DD CA IL inj o1, fun h r => RY (job.RB _ h + r)⟩, rfl, rfl, rfl, by simp [NG, hk],
    ⟨Mem.run (IL := IL) (inj := inj) ?_ hZ (fun x t i => ?_) (fun _ h => if_neg h) h1, h2⟩, h3, e.symm.trans ?_⟩ <;> clear * - hk hZ
  · simp only [o1, low_eq]; /-> ⊢ job.T a y Z DD { a := a, y := y, z := z, NG := NG, NC := NC, DD := DD, GA := GA, X := job.T a y Z DD CA IL inj 393216, W := fun h r => RY (job.RB NR✝ h + r) }.CA IL inj 393216 = job.T a y Z DD CA IL inj 393216 -/ rfl
  --> x t i : ℕ
  --> ⊢ (if i < IL then inj x t i else x) = x + { a := a, y := y, z := z, NG := NG, NC := NC, DD := DD, GA := GA, X := job.T a y Z DD CA IL inj o1, W := fun h r => RY (job.RB NR✝ h + r) }.ad t i
  · simp only [inj, IL, hZ, lt_irrefl, ↓reduceIte, Mem.ad, ite_and, ite_not]; split_ifs <;> rfl
  · simp only [hk, Nat.add_sub_cancel]
    refine sum_congr rfl fun r _ => ?_
    --> r : ℕ;  x✝ : r ∈ range (SZ (40 * (k + y)))  ⊢ (long)
    rw [Nat.cast_sum, Nat.cast_sum, sum_mul, ← sum_add_distrib, mul_sum]
    have (a b x : ℕ) : (a * ((b * (x / cW) : ℕ) * cW + (b * (x % cW) : ℕ)) : ℝ) = b * a * x := by
      conv_rhs => rw [← Nat.div_add_mod x cW]
      --> ⊢ … = ↑b * ↑a * ↑(4294967296 * (x / 4294967296) + x % 4294967296)
      push_cast; /-> ⊢ ↑a * (↑b * ↑(x / 4294967296) * 4294967296 + ↑b * ↑(x % 4294967296)) = ↑b * ↑a * (4294967296 * ↑(x / 4294967296) + ↑(x % 4294967296)) -/ ring
    exact sum_congr rfl fun c _ => this ..

def Mem.LL (m : Mem) (n n' g r h c : ℕ) : ℝ := Lf n' (fun e i => Lf n (m.GG · · e i) g r) h c

theorem Mem.LL_eq (m : Mem) (n n' g r h c) : m.LL n n' g r h c = (if Mt m.a m.y g h then m.GG g r h c else 0)
    + (if (g / 20 = 120 ∧ 2420 < n) ∧ Mt m.a m.y 2420 h then m.GG 2420 (oo g r) h c else 0)
    + if (h / 20 = 120 ∧ 2420 < n') ∧ Mt m.a m.y g 2420 then m.GG g r 2420 (oo h c) else 0 := by
  have e (g r h c) : (if Mt m.a m.y g h then m.GG g r h c else 0) = m.GG g r h c := by unfold GG; /-> ⊢ (if Mt m.a m.y g h then if Mt m.a m.y g h then ↑(m.X (spot (m.GA h) (NZ g) r c)) - 9223372039002259456 else 0 else 0) = if Mt m.a m.y g h then ↑(m.X (spot (m.GA h) (NZ g) r c)) - 9223372039002259456 else 0 -/ split <;> rfl
  have z (r c) : m.GG 2420 r 2420 c = 0 := if_neg (by unfold Mt; /-> ⊢ ¬(2420 / 40 = 2420 / 40 + m.y ∧ (2420 % 40 = 0 ∧ 2420 % 40 = 0 ∨ 0 < 2420 % 40 ∧ 0 < 2420 % 40 ∧ 2420 % 40 + 38 = 2420 % 40 + m.a ∧ (2420 ≠ 2420 ∨ m.a ≠ 38))) -/ omega)
  simp only [LL, Lf, ite_and _ (Mt ..), e, z, ite_self, add_zero]

variable [H : Fact Facts] {a y k : ℕ} {m : Mem}

def eps (a y : ℕ) (s : Node × Node) : ℝ := live a y s.1.g s.2.g / 2 * EH 1 s.1.g s.1.r * EH 0 s.2.g s.2.r

theorem live_iff {g h} (ha : a ≤ 76) (hk : k ≤ 60 ∨ y = 0) (d : Dm y k h g) (hg : g ≠ 2420) (hh : h ≠ 2420) :
    Mt a y g h ∧ pos a y h = pos 38 0 g ∧ live a y h g = mult 1 h ∨
    (g / 20 = 120 ∧ Mt a y 2420 h ∧ pos 38 0 g < pos a y h ∨ h / 20 = 120 ∧ Mt a y g 2420 ∧ pos a y h < pos 38 0 g) ∧ live a y h g = PIN ∨
    ¬Mt a y g h ∧ ¬(g / 20 = 120 ∧ Mt a y 2420 h) ∧ ¬(h / 20 = 120 ∧ Mt a y g 2420) ∧ live a y h g = 0 := by
  rw [show live a y h g = mm a y (pos a y h) (pos 38 0 g) from rfl, mm]
  unfold Dm at d
  --> d : h / 40 + y = g / 40 ∧ h ≤ 40 * k ∧ g ≤ 40 * (k + y)  ⊢ (long)
  have e1 : pos a y h = pos 38 0 g ↔ Mt a y g h := by unfold Mt pos; /-> ⊢ ((128 * (h / 40 + y) + if h % 40 = 0 then 0 else h % 40 + a) = 128 * (g / 40 + 0) + if g % 40 = 0 then 0 else g % 40 + 38) ↔ g / 40 = h / 40 + y ∧ (h % 40 = 0 ∧ g % 40 = 0 ∨ 0 < h % 40 ∧ 0 < g % 40 ∧ g % 40 + 38 = h % 40 + a ∧ (h ≠ 2420 ∨ a ≠ 38)) -/ grind
  have e2 : g / 20 = 120 ∧ Mt a y 2420 h ↔ pos 38 0 g < pos a y h ∧ pos a y h = 7738 := by clear e1; unfold Mt pos; /-> ⊢ g / 20 = 120 ∧ 2420 / 40 = h / 40 + y ∧ (h % 40 = 0 ∧ 2420 % 40 = 0 ∨ 0 < h % 40 ∧ 0 < 2420 % 40 ∧ 2420 % 40 + 38 = h % 40 + a ∧ (h ≠ 2420 ∨ a ≠ 38)) ↔ ((128 * (g / 40 + 0) + if g % 40 = 0 then 0 else g % 40 + 38) < 128 * (h / 40 + y) + if h % 40 = 0 then 0 else h % 40 + a) ∧ (128 * (h / 40 + y) + if h % 40 = 0 then 0 else h % 40 + a) = 7738 -/ grind
  have e3 : h / 20 = 120 ∧ Mt a y g 2420 ↔ pos a y h < pos 38 0 g ∧ pos 38 0 g = 7700 + 128 * y + a := by clear e1 e2; unfold Mt pos; /-> ⊢ h / 20 = 120 ∧ g / 40 = 2420 / 40 + y ∧ (2420 % 40 = 0 ∧ g % 40 = 0 ∨ 0 < 2420 % 40 ∧ 0 < g % 40 ∧ g % 40 + 38 = 2420 % 40 + a ∧ (2420 ≠ 2420 ∨ a ≠ 38)) ↔ ((128 * (h / 40 + y) + if h % 40 = 0 then 0 else h % 40 + a) < 128 * (g / 40 + 0) + if g % 40 = 0 then 0 else g % 40 + 38) ∧ (128 * (g / 40 + 0) + if g % 40 = 0 then 0 else g % 40 + 38) = 7700 + 128 * y + a -/ grind
  simp only [← e1, ← and_assoc, e2, e3]; clear e1 e2 e3
  have e : pos a y h / 128 = pos 38 0 g / 128 ∧ pos a y h ≠ 7700 + 128 * y + a ∧ pos 38 0 g ≠ 7738 := by geo
  simp only [mult, hh, Nat.reduceEqDiff, false_or, if_false, show h % 40 = 0 ↔ pos a y h % 128 = 0 by clear e; geo]
  clear * - e
  generalize pos a y h = p, pos 38 0 g = q at *
  --> p q : ℕ;  e : p / 128 = q / 128 ∧ p ≠ 7700 + 128 * y + a ∧ q ≠ 7738  ⊢ (long)
  rcases lt_trichotomy p q with c | rfl | c
  --> c : p < q  ⊢ (long)
  · simp only [c.ne, if_false, max_eq_right c.le, m1]; split_ifs <;> simp [Side.pin] <;> omega
  --> e : p / 128 = p / 128 ∧ p ≠ 7700 + 128 * y + a ∧ p ≠ 7738  ⊢ (long)
  · by_cases c : p % 128 = 0 <;> simp [m1, c, e]
  --> c : q < p  ⊢ (long)
  · simp only [c.ne', if_false, max_eq_left c.le, m1]; split_ifs <;> simp [Side.pin] <;> omega

theorem Mem.Run.near (hm : m.Run) (hn : m.NG = 40 * k + 1) (ha : m.a ≤ 76) (hk : k ≤ 60 ∨ m.y = 0) (hz : m.z = 0 ∨ m.a = 38 ∧ m.y = 0) {ι : Node × Node → ℝ}
    (hι : ∀ v w : Node, v.g / 40 + m.y = w.g / 40 → ι (v, w) = if live m.a m.y v.g w.g ≠ 0 ∧ v.r = w.r then NU m.z v.g v.r else 0) :
    Near m.a m.y k ι (eps m.a m.y) fun v w => m.LL 2421 2421 w.g w.r v.g v.r := by
  rintro ⟨v, w⟩ hs
  --> v w : Node;  hs : (v, w) ∈ dom Node m.y k
  --> ⊢ |(fun v w => m.LL 2421 2421 w.g w.r v.g v.r) (v, w).1 (v, w).2 - Op m.a m.y (fun v w => m.LL 2421 2421 w.g w.r v.g v.r) (v, w).1 (v, w).2 - ι (v, w)| ≤ eps m.a m.y (v, w)
  simp only [mem_dom, grp_node] at hs
  --> hs : v.g / 40 + m.y = w.g / 40 ∧ v.g ≤ 40 * k ∧ w.g ≤ 40 * (k + m.y)
  rw [hι v w hs.1, Op, eps, show ∀ a y (v w : Node), mm a y (pos a y (grp v)) (pos 38 0 (grp w)) = live a y v.g w.g from fun _ _ _ _ => rfl]
  --> ⊢ |(… - ↑(live m.a m.y (v, w).1.g (v, w).2.g) * Av (pos 38 0 (grp (v, w).2)) (pos m.a m.y (grp (v, w).1)) (v, w).2 fun w' => Av (pos m.a m.y (grp (v, w).1)) (pos 38 0 (grp (v, w).2)) (v, w).1 fun x => m.LL 2421 2421 w'.g w'.r x.g x.r) - ↑(if live m.a m.y v.g w.g ≠ 0 ∧ v.r = w.r then NU m.z v.g v.r else 0)| ≤ ↑(live m.a m.y (v, w).1.g (v, w).2.g) / 2 * ↑(EH 1 (v, w).1.g (v, w).1.r) * ↑(EH 0 (v, w).2.g (v, w).2.r)
  dsimp only [grp_node]; rw [LL_eq]
  have L := or_assoc.2 (live_iff ha hk hs w.ne v.ne)
  --> L : (Mt m.a m.y w.g v.g ∧ pos m.a m.y v.g = pos 38 0 w.g ∧ live m.a m.y v.g w.g = mult 1 v.g ∨ (w.g / 20 = 120 ∧ Mt m.a m.y 2420 v.g ∧ pos 38 0 w.g < pos m.a m.y v.g ∨ v.g / 20 = 120 ∧ Mt m.a m.y w.g 2420 ∧ pos m.a m.y v.g < pos 38 0 w.g) ∧ live m.a m.y v.g w.g = PIN) ∨ ¬Mt m.a m.y w.g v.g ∧ ¬(w.g / 20 = 120 ∧ Mt m.a m.y 2420 v.g) ∧ ¬(v.g / 20 = 120 ∧ Mt m.a m.y w.g 2420) ∧ live m.a m.y v.g w.g = 0
  --> ⊢ (long)
  generalize pos m.a m.y v.g = p, pos 38 0 w.g = q, live m.a m.y v.g w.g = l at L ⊢
  --> p q l : ℕ
  --> L : (Mt m.a m.y w.g v.g ∧ p = q ∧ l = mult 1 v.g ∨ (w.g / 20 = 120 ∧ Mt m.a m.y 2420 v.g ∧ q < p ∨ v.g / 20 = 120 ∧ Mt m.a m.y w.g 2420 ∧ p < q) ∧ l = PIN) ∨ ¬Mt m.a m.y w.g v.g ∧ … ∧ … ∧ l = 0
  --> ⊢ |((((if Mt m.a m.y w.g v.g then m.GG w.g w.r v.g v.r else 0) + if (w.g / 20 = 120 ∧ 2420 < 2421) ∧ Mt m.a m.y 2420 v.g then m.GG 2420 (oo w.g w.r) v.g v.r else 0) + if (v.g / 20 = 120 ∧ 2420 < 2421) ∧ Mt m.a m.y w.g 2420 then m.GG w.g w.r 2420 (oo v.g v.r) else 0) - ↑l * Av q p w fun w' => Av p q v …) - ↑(if l ≠ 0 ∧ v.r = w.r then NU m.z v.g v.r else 0)| ≤ ↑l / 2 * ↑(EH 1 v.g v.r) * ↑(EH 0 w.g w.r)
  simp only [Nat.reduceLT, and_true]
  --> ⊢ |(((… + if w.g / 20 = 120 ∧ Mt m.a m.y 2420 v.g then m.GG 2420 (oo w.g w.r) v.g v.r else 0) + if v.g / 20 = 120 ∧ Mt m.a m.y w.g 2420 then m.GG w.g w.r 2420 (oo v.g v.r) else 0) - …) - …| ≤ …
  rcases L with L | L; swap; /-> L : ¬Mt m.a m.y w.g v.g ∧ ¬(w.g / 20 = 120 ∧ Mt m.a m.y 2420 v.g) ∧ ¬(v.g / 20 = 120 ∧ Mt m.a m.y w.g 2420) ∧ l = 0 -/ simp [L]
  --> L : Mt m.a m.y w.g v.g ∧ p = q ∧ l = mult 1 v.g ∨ (w.g / 20 = 120 ∧ Mt m.a m.y 2420 v.g ∧ q < p ∨ v.g / 20 = 120 ∧ Mt m.a m.y w.g 2420 ∧ p < q) ∧ l = PIN
  clear hι hk
  obtain ⟨h, c, n', e', b', f'⟩ := Av_eq v p q (by clear * - L; /-> ⊢ p < q → v.g / 20 = 120 -/ grind)
  --> h c : ℕ;  n' : Nd h c;  e' : p < q ∧ h = 2420 ∧ c = oo v.g v.r ∨ q ≤ p ∧ h = v.g ∧ c = v.r
  --> b' : ∀ j < 2, EH j h c ≤ EH j v.g v.r
  --> f' : ∀ (f : ℕ → ℕ → ℝ), AV h c f = Av p q v fun w => Lf h f w.g w.r
  obtain ⟨g, r, n, e, b, f⟩ := Av_eq w q p (by clear * - L; /-> ⊢ q < p → w.g / 20 = 120 -/ grind)
  --> g r : ℕ;  n : Nd g r;  e : q < p ∧ g = 2420 ∧ r = oo w.g w.r ∨ p ≤ q ∧ g = w.g ∧ r = w.r
  --> b : ∀ j < 2, EH j g r ≤ EH j w.g w.r
  --> f : ∀ (f : ℕ → ℕ → ℝ), AV g r f = Av q p w fun w => Lf g f w.g w.r
  generalize hG : (_ + _ : ℝ) = G, hI : ite (l ≠ 0 ∧ v.r = w.r) (NU _ _ _) 0 = I
  --> G : ℝ;  I : ℕ
  --> hG : (((if Mt m.a m.y w.g v.g then m.GG w.g w.r v.g v.r else 0) + if w.g / 20 = 120 ∧ Mt m.a m.y 2420 v.g then m.GG 2420 (oo w.g w.r) v.g v.r else 0) + if v.g / 20 = 120 ∧ Mt m.a m.y w.g 2420 then m.GG w.g w.r 2420 (oo v.g v.r) else 0) = G
  --> hI : (if l ≠ 0 ∧ v.r = w.r then NU m.z v.g v.r else 0) = I  ⊢ |(G - …) - ↑I| ≤ …
  obtain ⟨mt, hh, rfl, rfl, rfl⟩ : Mt m.a m.y g h ∧ h < m.NG ∧ l = mult (ver g) h ∧ G = m.GG g r h c ∧ I = if c = r then NU m.z h c else 0 := by
    subst hG hI
    --> ⊢ Mt m.a m.y g h ∧ h < m.NG ∧ l = mult (ver g) h ∧ (((if Mt m.a m.y w.g v.g then m.GG w.g w.r v.g v.r else 0) + if w.g / 20 = 120 ∧ Mt m.a m.y 2420 v.g then m.GG 2420 (oo w.g w.r) v.g v.r else 0) + if v.g / 20 = 120 ∧ Mt m.a m.y w.g 2420 then m.GG w.g w.r 2420 (oo v.g v.r) else 0) = m.GG g r h c ∧ (if l ≠ 0 ∧ v.r = w.r then NU m.z v.g v.r else 0) = if c = r then NU m.z h c else 0
    have nv := v.ne; have nw := w.ne
    --> nv : v.g ≠ 2420;  nw : w.g ≠ 2420
    rcases L with ⟨mt, _, rfl⟩ | ⟨⟨x, mt, _⟩ | ⟨x, mt, _⟩, rfl⟩ <;> rcases e with ⟨_, rfl, rfl⟩ | ⟨_, rfl, rfl⟩ <;>
      rcases e' with ⟨_, rfl, rfl⟩ | ⟨_, rfl, rfl⟩ <;> (try omega) <;> refine ⟨mt, by unfold Mt at mt; omega, ?_⟩
    --> mt : Mt m.a m.y w.g v.g;  left✝² : p = q;  left✝¹ : p ≤ q;  n : Nd w.g w.r
    --> b : ∀ j < 2, EH j w.g w.r ≤ EH j w.g w.r
    --> f : ∀ (f : ℕ → ℕ → ℝ), AV w.g w.r f = Av q p w fun w_1 => Lf w.g f w_1.g w_1.r;  left✝ : q ≤ p
    --> n' : Nd v.g v.r;  b' : ∀ j < 2, EH j v.g v.r ≤ EH j v.g v.r
    --> f' : ∀ (f : ℕ → ℕ → ℝ), AV v.g v.r f = Av p q v fun w => Lf v.g f w.g w.r
    --> ⊢ mult 1 v.g = mult (ver w.g) v.g ∧ … = m.GG w.g w.r v.g v.r ∧ (if mult 1 v.g ≠ 0 ∧ v.r = w.r then NU m.z v.g v.r else 0) = if v.r = w.r then NU m.z v.g v.r else 0
    · have : ¬Mt m.a m.y 2420 v.g ∧ ¬Mt m.a m.y w.g 2420 := by unfold Mt at *; omega
      simp [this, mt, ver, nw, (mult_pos ..).ne']
    --> x : w.g / 20 = 120;  mt : Mt m.a m.y 2420 v.g;  right✝ left✝¹ : q < p;  n : Nd 2420 (oo w.g w.r)
    --> b : ∀ j < 2, EH j 2420 (oo w.g w.r) ≤ EH j w.g w.r
    --> f : ∀ (f : ℕ → ℕ → ℝ), AV 2420 (oo w.g w.r) f = Av q p w fun w => Lf 2420 f w.g w.r;  left✝ : q ≤ p
    --> n' : Nd v.g v.r;  b' : ∀ j < 2, EH j v.g v.r ≤ EH j v.g v.r
    --> f' : ∀ (f : ℕ → ℕ → ℝ), AV v.g v.r f = Av p q v fun w => Lf v.g f w.g w.r
    --> ⊢ PIN = mult (ver 2420) v.g ∧ … = m.GG 2420 (oo w.g w.r) v.g v.r ∧ (if PIN ≠ 0 ∧ v.r = w.r then NU m.z v.g v.r else 0) = if v.r = oo w.g w.r then NU m.z v.g v.r else 0
    all_goals
      have : ¬Mt m.a m.y w.g v.g ∧ m.z = 0 ∧ v.g ≠ 0 := by unfold Mt at *; grind
      have t : ¬((w.g / 20 = 120 ∧ Mt m.a m.y 2420 v.g) ∧ v.g / 20 = 120 ∧ Mt m.a m.y w.g 2420) := by clear * -; unfold Mt; grind
      simp only [x, mt, true_and, and_true] at t; simp only [t]; simp [this, mt, x, ver, mult, NU, nw]
    --> this : ¬Mt m.a m.y w.g v.g ∧ m.z = 0 ∧ v.g ≠ 0;  t : ¬(v.g / 20 = 120 ∧ Mt m.a m.y w.g 2420)
    --> ⊢ v.g % 40 = 0 → PIN = 1
    clear * - mt; unfold Mt at mt; /-> mt : 2420 / 40 = v.g / 40 + m.y ∧ (v.g % 40 = 0 ∧ 2420 % 40 = 0 ∨ 0 < v.g % 40 ∧ 0 < 2420 % 40 ∧ 2420 % 40 + 38 = v.g % 40 + m.a ∧ (v.g ≠ 2420 ∨ m.a ≠ 38)) -/ grind
  --> ⊢ |(m.GG g r h c - ↑(mult (ver g) h) * …) - ↑(if c = r then NU m.z h c else 0)| ≤ ↑(mult (ver g) h) / 2 * ↑(EH 1 v.g v.r) * ↑(EH 0 w.g w.r)
  replace L : (p < q → v.g / 20 = 120) ∧ (q < p → w.g / 20 = 120) := by clear * - L; grind
  clear hG hI hz hs
  grw [← b 0 two_pos, ← b' 1 one_lt_two, ← (hm.full mt hh n n').2]
  --> ⊢ … ≤ |(m.GG g r h c - ↑(mult (ver g) h) * AV h c fun e i => AV g r fun x1 x2 => m.GG x1 x2 e i) - ↑(if c = r then NU m.z h c else 0)|
  have cg {a b c x y : ℝ} (h : x = y) : |a - b * x - c| ≤ |a - b * y - c| := by rw [h]
  refine (cg (.trans (b := Av q p w fun w' => AV h c fun e i => Lf g (m.GG · · e i) w'.g w'.r) ?_ ?_))
  --> ⊢ (Av q p w …) = Av q p w fun w' => AV h c fun e i => Lf g (fun x1 x2 => m.GG x1 x2 e i) w'.g w'.r
  · simp only [f']
    --> ⊢ … = Av q p w fun w' => Av p q v fun w => Lf h (fun e i => …) w.g w.r
    refine Av_congr fun w' hw => Av_congr fun v' hv => (LL_eq ..).trans (.trans ?_ (LL_eq ..).symm)
    --> w' : Node;  hw : q < p ∧ grp w' = grp w ∨ p ≤ q ∧ grp w' < grp w ∧ grp w ≤ grp w' / 40 * 40 + 40
    --> v' : Node;  hv : p < q ∧ grp v' = grp v ∨ q ≤ p ∧ grp v' < grp v ∧ grp v ≤ grp v' / 40 * 40 + 40
    --> ⊢ (long)
    have a : v'.g < h := by clear * - hv e' L; simp only [grp_node] at hv; /-> hv : p < q ∧ v'.g = v.g ∨ q ≤ p ∧ v'.g < v.g ∧ v.g ≤ v'.g / 40 * 40 + 40 -/ omega
    have b : w'.g < g := by clear * - hw e L; simp only [grp_node] at hw; /-> hw : q < p ∧ w'.g = w.g ∨ p ≤ q ∧ w'.g < w.g ∧ w.g ≤ w'.g / 40 * 40 + 40 -/ omega
    clear * - a b mt
    have e {g' h'} (_ : Mt m.a m.y g' h') : g' < g ↔ h' < h := by unfold Mt at *; /-> mt : g / 40 = h / 40 + m.y ∧ (h % 40 = 0 ∧ g % 40 = 0 ∨ 0 < h % 40 ∧ 0 < g % 40 ∧ g % 40 + 38 = h % 40 + m.a ∧ (h ≠ 2420 ∨ m.a ≠ 38));  x✝ : g' / 40 = h' / 40 + m.y ∧ (h' % 40 = 0 ∧ g' % 40 = 0 ∨ 0 < h' % 40 ∧ 0 < g' % 40 ∧ g' % 40 + 38 = h' % 40 + m.a ∧ (h' ≠ 2420 ∨ m.a ≠ 38)) -/ omega
    congr! 2 <;> first | apply if_congr _ rfl rfl | skip
    --> ⊢ (w'.g / 20 = 120 ∧ 2420 < 2421) ∧ Mt m.a m.y 2420 v'.g ↔ (w'.g / 20 = 120 ∧ 2420 < g) ∧ Mt m.a m.y 2420 v'.g
    all_goals refine and_congr_left fun x => ?_; have := e x; omega
  --> ⊢ (Av q p w fun w' => AV h c fun e i => Lf g (fun x1 x2 => m.GG x1 x2 e i) w'.g w'.r) = …
  · simp only [f, Av]; split; /-> h✝ : q < p  ⊢ (AV h c fun e i => Lf g (fun x1 x2 => m.GG x1 x2 e i) w.g w.r) = AV h c fun e i => Lf g (fun x1 x2 => m.GG x1 x2 e i) w.g w.r -/ rfl
    --> h✝ : ¬q < p
    --> ⊢ ((D w)⁻¹ • ∑ x, Q w x • AV h c fun e i => Lf g (fun x1 x2 => m.GG x1 x2 e i) x.g x.r) = AV h c fun e i => (D w)⁻¹ • ∑ x, Q w x • Lf g (fun x1 x2 => m.GG x1 x2 e i) x.g x.r
    simp only [AV, SX, SL, CS, smul_eq_mul, mul_sum, sum_div, sum_comm (s := univ)]
    congr! 4; ring

theorem Mem.Run.get (hm : m.Run) (v w : Node) (mt : Mt m.a m.y w.g v.g) (hh : v.g < m.NG) :
    m.get v.g w.r v.r ≤ cM ∧ m.LL 2421 2421 w.g w.r v.g v.r = m.get v.g w.r v.r - cB := by
  have : ¬Mt m.a m.y 2420 v.g ∧ ¬Mt m.a m.y w.g 2420 := by have := v.ne; have := w.ne; unfold Mt at *; omega
  rw [Mem.get, nr, (Mt_iff.1 mt).2]
  --> ⊢ m.X (spot (m.GA v.g) (NZ w.g) w.r v.r) ≤ 18446744073709551615 ∧ m.LL 2421 2421 w.g w.r v.g v.r = ↑(m.X (spot (m.GA v.g) (NZ w.g) w.r v.r)) - 9223372039002259456
  exact ⟨(hm.full mt hh w.nd v.nd).1, by simp [LL_eq, this, GG, mt]⟩

theorem live_ne {g h} (e : pos a y g = pos 38 0 h) : live a y g h ≠ 0 := by
  change mm a y (pos a y g) (pos 38 0 h) ≠ 0
  rw [mm, if_pos e]; /-> ⊢ (if m1 a y (pos a y g) = 0 then 3 else m1 a y (pos a y g) * m1 a y (pos a y g)) ≠ 0 -/ split <;> simp_all

theorem live_eq {g h} (e : g / 40 + y = h / 40) (l : live a y g h ≠ 0) (c : g = 0 ∧ a ≤ 76 ∧ y ≤ 40 ∨ a = 38 ∧ y = 0 ∧ g ≠ 2420 ∧ h ≠ 2420) :
    h = g + 40 * y := by
  contrapose! l
  --> l : h ≠ g + 40 * y  ⊢ live a y g h = 0
  change mm a y (pos a y g) (pos 38 0 h) = 0
  rw [mm, if_neg (by geo), m1, if_neg (by geo), if_neg (by geo)]

theorem esum_eq (hk : k + y ≤ 121) (z) (f : ℕ → ℕ → ℕ → ℝ) (hf : ∀ g j, ZZ g j z = ∑ r ∈ range (SZ g), f j g r) :
    esum a y (k + y) z = ∑ s ∈ dom Node y k,
      (live a y s.1.g s.2.g / 2) ^ (if z = 0 then 1 else 2) * f 1 s.1.g s.1.r * f 0 s.2.g s.2.r := …  -- left out, as it's much like another proof

theorem S2_eq (hk : k + y ≤ 121) {z} (hz : z ≠ 0) : esum a y (k + y) z = S2 y k (eps a y) fun v => NU z v.g v.r := by
  rw [esum_eq hk z _ fun g j => by simp only [ZZ, hz, if_false]; rfl, if_neg hz]
  --> ⊢ ∑ s ∈ dom Node y k, (↑(live a y s.1.g s.2.g) / 2) ^ 2 * (↑(EH 1 s.1.g s.1.r) ^ 2 / ↑(NU z s.1.g s.1.r)) * (↑(EH 0 s.2.g s.2.r) ^ 2 / ↑(NU z s.2.g s.2.r)) = …
  exact sum_congr rfl fun s _ => by rw [eps]; /-> s : Node × Node;  x✝ : s ∈ dom Node y k  ⊢ … = (↑(live a y s.1.g s.2.g) / 2 * ↑(EH 1 s.1.g s.1.r) * ↑(EH 0 s.2.g s.2.r)) ^ 2 / ((fun v => ↑(NU z v.g v.r)) s.1 * (fun v => ↑(NU z v.g v.r)) s.2) -/ ring

theorem NU_pos {z} (hz : z ≠ 0) (v : Node) : (0 : ℝ) < NU z v.g v.r := by rw [NU, if_neg hz]; positivity

theorem noise_spec {z} (hz : z ≠ 0) (h : 0 ≤ job 38 0 z) (hS : esum 38 0 (121 + 0) z ≤ 0.0005) (v : Node) :
    noise (fun v : Node => NU z v.g v.r) v ≤ 1.1 * NB z v.g v.r := by
  obtain ⟨m, a, y, rfl, n, d, hB, -⟩ := job_spec (y := 0) (z := z) (k := 121) (if_neg hz) rfl h
  --> m : Mem;  a : m.a = 38;  y : m.y = 0;  hz : m.z ≠ 0;  h : 0 ≤ job 38 0 m.z
  --> hS : esum 38 0 (121 + 0) m.z ≤ 5e-4;  n : m.NG = 40 * 121 + 1;  d : m.Run
  --> hB : m.z = 0 ∨ ∀ g < 4841, ∀ r < SZ g, m.get g r r - 9223372039002259456 ≤ NB m.z g r
  --> ⊢ noise (fun v => ↑(NU m.z v.g v.r)) v ≤ 1.1 * ↑(NB m.z v.g v.r)
  rw [S2_eq le_rfl hz] at hS
  --> hS : (S2 0 121 (eps 38 0) fun v => ↑(NU m.z v.g v.r)) ≤ 5e-4
  have N {ι} := d.near n (by omega) (.inr y) (.inr ⟨a, y⟩) (ι := ι)
  --> N : ∀ {ι : Node × Node → ℝ}, (∀ (v w : Node), v.g / 40 + m.y = w.g / 40 → ι (v, w) = ↑(if live m.a m.y v.g w.g ≠ 0 ∧ v.r = w.r then NU m.z v.g v.r else 0)) → Near m.a m.y 121 ι (eps m.a m.y) fun v w => m.LL 2421 2421 w.g w.r v.g v.r
  rw [a, y] at N
  --> N : ∀ {ι : Node × Node → ℝ}, (∀ (v w : Node), v.g / 40 + 0 = w.g / 40 → ι (v, w) = ↑(if live 38 0 v.g w.g ≠ 0 ∧ v.r = w.r then NU m.z v.g v.r else 0)) → Near 38 0 121 ι (eps 38 0) …
  refine (noise_le (NU_pos hz) (N fun v w e' => ?_) hS v).trans ?_
  --> w : Node;  e' : v.g / 40 + 0 = w.g / 40
  --> ⊢ (if (v, w).1 = (v, w).2 then ↑(NU m.z (v, w).1.g (v, w).1.r) else 0) = ↑(if live 38 0 v.g w.g ≠ 0 ∧ v.r = w.r then NU m.z v.g v.r else 0)
  · by_cases e : v = w
    --> e : v = w
    · simp [e, live_ne]
    --> e : ¬v = w
    rw [if_neg e, if_neg, Nat.cast_zero]
    --> ⊢ ¬(live 38 0 v.g w.g ≠ 0 ∧ v.r = w.r)
    exact fun h => e (Node.ext (live_eq e' h.1 (.inr ⟨rfl, rfl, grp_ne v, grp_ne w⟩)).symm h.2)
  --> ⊢ 1.1 * m.LL 2421 2421 v.g v.r v.g v.r ≤ 1.1 * ↑(NB m.z v.g v.r)
  · grw [(d.get v v (by have := v.ne; unfold Mt; omega) (n ▸ v.hg)).2, Nat.le_add_of_sub_le (hB.resolve_left hz _ v.hg _ v.hr)]
    --> ⊢ 1.1 * (↑(NB m.z v.g v.r + 9223372039002259456) - 9223372039002259456) ≤ 1.1 * ↑(NB m.z v.g v.r)
    rw [Nat.cast_add, Nat.cast_ofNat, add_sub_cancel_right]

theorem ov_spec (h1 : 0 ≤ job 38 0 1) (h2 : 0 ≤ job 38 0 2) (ha : a ≤ 76) (hy : y ≤ 40) (h : 0 ≤ job a y 0) :
    |mid y (job a y 0) - Ov Node (off a y)| ≤ rad a y := by
  obtain ⟨k, hk, k1, k2, k3⟩ : ∃ k, top y 0 = k + y ∧ k + y < 121 ∧ 121 ≤ 2 * k + y ∧ (k ≤ 60 ∨ y = 0) := ⟨61 + y / 2 - y, by rw [top, if_pos rfl]; /-> ⊢ 61 + y / 2 = 61 + y / 2 - y + y ∧ 61 + y / 2 - y + y < 121 ∧ 121 ≤ 2 * (61 + y / 2 - y) + y ∧ (61 + y / 2 - y ≤ 60 ∨ y = 0) -/ omega⟩
  obtain ⟨m, ea, ey, hz, hn, d, -, e⟩ := job_spec hk rfl h
  --> m : Mem;  ea : m.a = a;  ey : m.y = y;  hz : m.z = 0;  hn : m.NG = 40 * k + 1;  d : m.Run
  --> e : job a y 0 = ∑ r ∈ range (SZ (40 * (k + y))), ∑ c ∈ range (SZ (40 * k)), ↑(Dn (40 * k) c) * ↑(Dn (40 * (k + y)) r) * ↑(mulh (m.get (40 * k) r c) (m.get (4840 - 40 * (k + y)) c r))
  obtain ⟨s0, s1, s2⟩ := H.out.2.2.2.2.2.1
  --> s0 : 0 < S0;  s1 : esum 38 0 121 1 ≤ 5e-4;  s2 : esum 38 0 121 2 ≤ 5e-4
  have N {ι} := d.near hn (ea ▸ ha) (ey ▸ k3) (.inl hz) (ι := ι)
  --> N : ∀ {ι : Node × Node → ℝ}, (∀ (v w : Node), v.g / 40 + m.y = w.g / 40 → ι (v, w) = ↑(if live m.a m.y v.g w.g ≠ 0 ∧ v.r = w.r then NU m.z v.g v.r else 0)) → Near m.a m.y k ι (eps m.a m.y) fun v w => m.LL 2421 2421 w.g w.r v.g v.r
  rw [ea, ey] at N
  --> N : ∀ {ι : Node × Node → ℝ}, (∀ (v w : Node), v.g / 40 + y = w.g / 40 → ι (v, w) = ↑(if live a y v.g w.g ≠ 0 ∧ v.r = w.r then NU m.z v.g v.r else 0)) → Near a y k ι (eps a y) …
  have g0 : (st 0 : Node).g = 0 := rfl
  have r0 (k) : (st k : Node).r = 0 := rfl
  have o := overlap ha hy k1 k2 (c := S0) (by simp) (N fun v w e => ?_) (NU_pos two_ne_zero)
    (B := fun v => 1.1 * NB 1 v.g v.r / NU 1 0 0) (fun v => ?_) (noise_spec two_ne_zero h2 s2)
  rotate_left
  --> v w : Node;  e : v.g / 40 + y = w.g / 40
  --> ⊢ (if (v, w) = (st 0, st y) then ↑S0 else 0) = ↑(if live a y v.g w.g ≠ 0 ∧ v.r = w.r then NU m.z v.g v.r else 0)
  · by_cases l : v.g = 0
    --> l : v.g = 0
    · obtain rfl := (eq_st_iff v (Nat.zero_le _)).2 l
      --> e : (st 0).g / 40 + y = w.g / 40;  l : (st 0).g = 0
      --> ⊢ (if (st 0, w) = (st 0, st y) then ↑S0 else 0) = ↑(if live a y (st 0).g w.g ≠ 0 ∧ (st 0).r = w.r then NU m.z (st 0).g (st 0).r else 0)
      by_cases c : w = st y
      --> c : w = st y
      · simp [c, NU, hz, g0, r0, (eq_st_iff _ hy).1, live_ne, pos]
      --> c : ¬w = st y
      · rw [if_neg (by simpa), if_neg fun h => c ((eq_st_iff w hy).2 (by have := live_eq e h.1; omega)), Nat.cast_zero]
    --> l : ¬v.g = 0
    · simp [NU, hz, l, eq_st_iff v]
  --> v : Node  ⊢ nrm (M (XP 0 0) v (st 0)) ≤ 1.1 * ↑(NB 1 v.g v.r) / ↑(NU 1 0 0)
  · exact (le_div_iff₀' (NU_pos one_ne_zero (st 0))).2 (le_trans
      (single_le_sum (fun u _ => mul_nonneg (NU_pos one_ne_zero u).le (Ex_sq (M _ v u))) (mem_univ (st 0))) (noise_spec one_ne_zero h1 s1 v))
  have sd {k} (h : k < 121) : (SD k : ℝ) = ∑ v ∈ lev Node (40 * k), D v := by rw [SD, Nat.cast_sum]; /-> ⊢ ∑ x ∈ range (SZ (40 * k)), ↑(Dn (40 * k) x) = ∑ v ∈ lev Node (40 * k), D v -/ exact sum_lev (by omega) (Dn · ·)
  have la {k} (h : k < 121) : LAM k = lam (fun v : Node => 1.1 * NB 2 v.g v.r) k :=
    sum_lev (g := 40 * k) (by omega) fun g r => Dn g r * (√(1.1 * NB 2 g r) * √(1.1 * NB 2 (4840 - g) r))
  generalize hJ : Jn (V := Node) _ _ _ _ = J at o
  --> J : ℝ
  --> hJ : (Jn y k (fun v w => m.LL 2421 2421 w.g w.r v.g v.r) fun v w => m.LL 2421 2421 w.g w.r v.g v.r) = J
  --> o : |J - ↑S0 ^ 2 * Ov Node (off a y)| ≤ 2 * ↑S0 * ↑(amp a y) * ∑ s ∈ dom Node y k, eps a y s * (rn (fun v => 1.1 * ↑(NB 1 v.g v.r) / ↑(NU 1 0 0)) s.1 * rn (fun v => 1.1 * ↑(NB 1 v.g v.r) / ↑(NU 1 0 0)) s.2) + (↑(amp a y) ^ 2 * S2 y k (eps a y) fun v => ↑(NU 2 v.g v.r)) * lam (fun v => 1.1 * ↑(NB 2 v.g v.r)) k * lam (fun v => 1.1 * ↑(NB 2 v.g v.r)) (k + y)
  have j : |(job a y 0 - cO * (SD k * SD (k + y))) * 2 ^ 64 - J| ≤ (SD k * SD (k + y) : ℝ) * (8 * 2 ^ 64) := by
    let f (g r h c) : ℝ := Dn g r * Dn h c * mulh (m.get g c r) (m.get (4840 - h) r c)
    replace e := ((e.trans sum_comm).trans (sum_congr rfl fun r _ => sum_lev (by omega) (f _ r))).trans
      (sum_lev (by omega) fun g r => ∑ w ∈ lev Node (40 * (k + y)), f g r w.g w.r)
    --> e : job a y 0 = ∑ v ∈ lev Node (40 * k), ∑ w ∈ lev Node (40 * (k + y)), f v.g v.r w.g w.r
    rw [e, ← hJ, Jn, sd k1, sd (by omega), sum_mul_sum]
    simp only [← sum_product']
    grw [mul_sum, ← sum_sub_distrib, sum_mul, ← sum_sub_distrib, sum_mul, abs_sum_le_sum_abs]
    --> ⊢ ∑ i ∈ lev Node (40 * k) ×ˢ lev Node (40 * (k + y)), |(f i.1.g i.1.r i.2.g i.2.r - 13835058057429647360 * (D i.1 * D i.2)) * 2 ^ 64 - D i.1 * D i.2 * (m.LL 2421 2421 i.2.g i.2.r i.1.g i.1.r * m.LL 2421 2421 (mir i.1).g (mir i.1).r (mir i.2).g (mir i.2).r)| ≤ ∑ i ∈ lev Node (40 * k) ×ˢ lev Node (40 * (k + y)), D i.1 * D i.2 * (8 * 2 ^ 64)
    refine sum_le_sum fun ⟨v, w⟩ hs => ?_
    --> x✝ : Node × Node;  v w : Node;  hs : (v, w) ∈ lev Node (40 * k) ×ˢ lev Node (40 * (k + y))
    --> ⊢ |(f (v, w).1.g (v, w).1.r (v, w).2.g (v, w).2.r - 13835058057429647360 * (D (v, w).1 * D (v, w).2)) * 2 ^ 64 - D (v, w).1 * D (v, w).2 * (m.LL 2421 2421 (v, w).2.g (v, w).2.r (v, w).1.g (v, w).1.r * m.LL 2421 2421 (mir (v, w).1).g (mir (v, w).1).r (mir (v, w).2).g (mir (v, w).2).r)| ≤ D (v, w).1 * D (v, w).2 * (8 * 2 ^ 64)
    simp only [mem_product, mem_lev, grp_node] at hs
    --> hs : v.g = 40 * k ∧ w.g = 40 * (k + y)
    clear * - hs k1 k2 d hn ey
    have a1 := mir_g v; have a2 := mir_g w
    --> a1 : (mir v).g = 4840 - v.g;  a2 : (mir w).g = 4840 - w.g
    obtain ⟨l1, e1⟩ := d.get v w (by unfold Mt; omega) (by omega)
    --> l1 : m.get v.g w.r v.r ≤ 18446744073709551615
    --> e1 : m.LL 2421 2421 w.g w.r v.g v.r = ↑(m.get v.g w.r v.r) - 9223372039002259456
    obtain ⟨l2, e2⟩ := d.get (mir w) (mir v) (by unfold Mt; omega) (by omega)
    --> l2 : m.get (mir w).g (mir v).r (mir w).r ≤ 18446744073709551615
    --> e2 : m.LL 2421 2421 (mir v).g (mir v).r (mir w).g (mir w).r = ↑(m.get (mir w).g (mir v).r (mir w).r) - 9223372039002259456
    simp only [f, e1, e2, D_node]
    --> ⊢ |(↑(Dn v.g v.r) * ↑(Dn w.g w.r) * ↑(mulh (m.get v.g w.r v.r) (m.get (4840 - w.g) v.r w.r)) - 13835058057429647360 * (↑(Dn v.g v.r) * ↑(Dn w.g w.r))) * 2 ^ 64 - ↑(Dn v.g v.r) * ↑(Dn w.g w.r) * ((↑(m.get v.g w.r v.r) - 9223372039002259456) * (↑(m.get (mir w).g (mir v).r (mir w).r) - 9223372039002259456))| ≤ ↑(Dn v.g v.r) * ↑(Dn w.g w.r) * (8 * 2 ^ 64)
    have (c : ℝ) (hc : 0 ≤ c) (x z t) (h : |(x - cO) * 2 ^ 64 - z| ≤ t) : |(c * x - cO * c) * 2 ^ 64 - c * z| ≤ c * t := by
      rw [abs_le] at h ⊢; /-> h : -t ≤ (x - 13835058057429647360) * 2 ^ 64 - z ∧ (x - 13835058057429647360) * 2 ^ 64 - z ≤ t  ⊢ -(c * t) ≤ … ∧ (c * x - 13835058057429647360 * c) * 2 ^ 64 - c * z ≤ c * t -/ constructor <;> nlinarith only [hc, h.1, h.2]
    exact this _ (by positivity) _ _ _ (mulh_spec l1 l2)
  have es := esum_eq (a := a) k1.le 0 (fun j g r => EH j g r * RN g r) fun g j => by simp only [ZZ, if_true]
  --> es : esum a y (k + y) 0 = ∑ s ∈ dom Node y k, ((↑(live a y s.1.g s.2.g) / 2) ^ if 0 = 0 then 1 else 2) * (↑(EH 1 s.1.g s.1.r) * RN s.1.g s.1.r) * (↑(EH 0 s.2.g s.2.r) * RN s.2.g s.2.r)
  rw [← S2_eq k1.le two_ne_zero, ← la k1, ← la (by omega), show ∑ s ∈ dom Node y k, _ = esum a y (k + y) 0 from
    .trans (sum_congr rfl fun s _ => ?_) es.symm] at o
  swap
  --> o : |J - ↑S0 ^ 2 * Ov Node (off a y)| ≤ … + ↑(amp a y) ^ 2 * esum a y (k + y) 2 * LAM k * LAM (k + y)
  --> s : Node × Node;  x✝ : s ∈ dom Node y k
  --> ⊢ eps a y s * (rn (fun v => 1.1 * ↑(NB 1 v.g v.r) / ↑(NU 1 0 0)) s.1 * rn (fun v => 1.1 * ↑(NB 1 v.g v.r) / ↑(NU 1 0 0)) s.2) = ((↑(live a y s.1.g s.2.g) / 2) ^ if 0 = 0 then 1 else 2) * (↑(EH 1 s.1.g s.1.r) * RN s.1.g s.1.r) * (↑(EH 0 s.2.g s.2.r) * RN s.2.g s.2.r)
  · rw [show rn (fun v : Node => 1.1 * NB 1 v.g v.r / NU 1 0 0) = fun v : Node => RN v.g v.r from
      funext fun _ => by simp only [RN, Nat.cast_ite, Nat.cast_one, Nat.cast_ofNat]; rfl, eps, if_pos rfl]; /-> ⊢ ↑(live a y s.1.g s.2.g) / 2 * ↑(EH 1 s.1.g s.1.r) * ↑(EH 0 s.2.g s.2.r) * ((fun v => RN v.g v.r) s.1 * (fun v => RN v.g v.r) s.2) = (↑(live a y s.1.g s.2.g) / 2) ^ 1 * … * … -/ ring
  --> o : |J - ↑S0 ^ 2 * Ov Node (off a y)| ≤ 2 * ↑S0 * ↑(amp a y) * esum a y (k + y) 0 + ↑(amp a y) ^ 2 * esum a y (k + y) 2 * LAM k * LAM (k + y)
  simp only [mid, rad, hk, Nat.add_sub_cancel, show Numerics.amp = amp from rfl]
  --> ⊢ |(job a y 0 - 13835058057429647360 * ↑(SD k) * ↑(SD (k + y))) * 18446744073709551616 / ↑S0 ^ 2 - Ov Node (off a y)| ≤ (147573952589676412928 * ↑(SD k) * ↑(SD (k + y)) + 2 * ↑S0 * ↑(amp a y) * esum a y (k + y) 0 + ↑(amp a y) ^ 2 * esum a y (k + y) 2 * LAM k * LAM (k + y)) / ↑S0 ^ 2
  rw [div_sub' (by positivity), abs_div, abs_sq]
  --> ⊢ |… - ↑S0 ^ 2 * Ov Node (off a y)| / ↑S0 ^ 2 ≤ …
  gcongr
  --> ⊢ |(job a y 0 - 13835058057429647360 * ↑(SD k) * ↑(SD (k + y))) * 18446744073709551616 - ↑S0 ^ 2 * Ov Node (off a y)| ≤ 147573952589676412928 * ↑(SD k) * ↑(SD (k + y)) + 2 * ↑S0 * ↑(amp a y) * esum a y (k + y) 0 + ↑(amp a y) ^ 2 * esum a y (k + y) 2 * LAM k * LAM (k + y)
  rw [abs_le] at o j ⊢; constructor <;> linarith only [o.1, o.2, j.1, j.2]

-- Left out here: 28 repetitive declarations (P, P_def, Ex_shP, …, lower_var).
end Tr
end
end
section
open Problem Finset Function
noncomputable section
namespace Tr
open Dag Side
variable [Side] {V : Type} [Dag V] {i j c u : ℝ} {o : Site}

theorem Ex_K (v u : V) : Ex (K (XP o 0) v u) = K (fun g => if g % 40 = 0 then 1 else if loc g = o then (pin : ℝ) else 0) v u := by
  induction v using ind with | h v ih =>
  --> ih : ∀ (w : V), grp w < grp v → Ex (K (XP o 0) w u) = K (fun g => if g % 40 = 0 then 1 else if loc g = o then ↑pin else 0) w u
  simp only [K_eq _ v, map_sum, map_smul]
  --> ⊢ ∑ x, Q v x • Ex (M (XP o 0) x u) = ∑ w, Q v w • M … w u
  refine Q_congr fun w hw => ?_
  --> w : V;  hw : grp w < grp v ∧ grp v ≤ grp w / 40 * 40 + 40
  --> ⊢ Ex (M (XP o 0) w u) = M (fun g => if g % 40 = 0 then 1 else if loc g = o then ↑pin else 0) w u
  rw [M, M, map_add, map_smul, ← ih w hw.1, apply_ite Ex, Ex_one, map_zero]
  --> ⊢ (if w = u then 1 else 0) + (D w)⁻¹ • Ex (XP o 0 (grp w) * K (XP o 0) w u) = (if w = u then 1 else 0) + (D w)⁻¹ • ((if grp w % 40 = 0 then 1 else if loc (grp w) = o then ↑pin else 0) * Ex (K (XP o 0) w u))
  clear ih
  rw [Ex_mul (S := (· = loc (grp w))) (XP_mem (by simp)) (K_mem fun _ _ _ => XP_mem fun _ _ => by geo) fun _ => not_not_intro]
  --> ⊢ (if w = u then 1 else 0) + (D w)⁻¹ • (Ex (XP o 0 (grp w)) * Ex (K (XP o 0) w u)) = …
  have := grp_ne w
  --> this : grp w ≠ 2420
  simp [XP, val, apply_ite Ex, Ex_xi, show loc (grp w) ≠ 0 by geo]

theorem mean_far (h : ∀ g, g % 40 ≠ 0 → g ≠ 2420 → loc g ≠ o) : Ex (F V (XP o 0)) = F V Xc :=
  (Ex_K ..).trans (K_congr fun w _ _ => ite_congr rfl (fun _ => rfl) fun e => if_neg (h _ e (grp_ne w)))

theorem mean_zero : Ex (F V (XP 0 0)) = F V Xc := mean_far fun _ _ _ => by geo

theorem mean_near {g} (h : g % 40 ≠ 0) :
    Ex (F V (XP (loc g) 0)) = F V Xc + pin * ∑ w ∈ lev V g, K Xc (mir w) (st 0) * K Xc w (st 0) / D w := by
  rw [F, Ex_K, K_congr (X' := update Xc g pin), K_upd, Xc, if_neg h, sub_zero]
  --> ⊢ K Xc (mir (st 0)) (st 0) + ↑pin * ∑ w ∈ lev V g, (D w)⁻¹ • (K Xc (mir (st 0)) w * K Xc w (st 0)) = …
  · congr! 3 with w
    --> w : V;  a✝ : w ∈ lev V g
    --> ⊢ (D w)⁻¹ • (K Xc (mir (st 0)) w * K Xc w (st 0)) = K Xc (mir w) (st 0) * K Xc w (st 0) / D w
    rw [← K_mir (X := Xc) (X' := Xc) fun _ _ _ => if_congr (by omega) rfl rfl, mir_mir]; /-> ⊢ (D w)⁻¹ • (K Xc (mir w) (st 0) * K Xc w (st 0)) = K Xc (mir w) (st 0) * K Xc w (st 0) / D w -/ exact inv_mul_eq_div ..
  --> ⊢ ∀ (w : V), grp (st 0) < grp w → grp w < grp (mir (st 0)) → (if grp w % 40 = 0 then 1 else if loc (grp w) = loc g then ↑pin else 0) = update Xc g (↑pin) (grp w)
  · intro w _ _
    --> w : V;  a✝¹ : grp (st 0) < grp w;  a✝ : grp w < grp (mir (st 0))
    simp only [update_apply, Xc, show loc (grp w) = loc g ↔ grp w = g by geo]; /-> ⊢ (if grp w % 40 = 0 then 1 else if grp w = g then ↑pin else 0) = if grp w = g then ↑pin else if grp w % 40 = 0 then 1 else 0 -/ grind

def rho (V) [Dag V] (i j c u : ℝ) : R := site i j 0 * (c • 1 + u • F V (XP 0 0))

theorem F_mem {S x} (h : ∀ g, g % 40 ≠ 0 → 1600 < g ∧ g < 3240 → ¬(x + loc g = 0 ∨ x + loc g = o) → S (x + loc g)) :
    c • 1 + u • F V (XP o x) ∈ Dep S :=
  add_mem (Subalgebra.smul_mem _ (one_mem _) _) (Subalgebra.smul_mem _
    (K_mem fun w _ _ => XP_mem fun e => h _ e ((grp_ok w).2.2.resolve_left e)) _)

theorem Ex_rho : Ex (rho V i j c u) = (i + 3 * j) / 4 * (c + u * F V Xc) := by
  rw [rho, Ex_site_mul (F_mem (by simp))]; /-> ⊢ (i + 3 * j) / 4 * Ex (c • 1 + u • F V (XP 0 0)) = (i + 3 * j) / 4 * (c + u * F V Xc) -/ simp [mean_zero]

theorem Ex_rho2 : Ex (rho V i j c u * rho V i j c u) = (i * i + 3 * (j * j)) / 4 * (c ^ 2 + 2 * c * (u * F V Xc) + u ^ 2 * Ov V 0) := by
  rw [rho, mul_mul_mul_comm, site_mul, Ex_site_mul (mul_mem (F_mem (by simp)) (F_mem (by simp)))]
  --> ⊢ (i * i + 3 * (j * j)) / 4 * Ex ((c • 1 + u • F V (XP 0 0)) * (c • 1 + u • F V (XP 0 0))) = …
  simp [mul_add, add_mul, mean_zero, Ov]; /-> ⊢ (i * i + 3 * (j * j)) / 4 * (c * c) + (i * i + 3 * (j * j)) / 4 * (c * (u * F V Xc)) + ((i * i + 3 * (j * j)) / 4 * (u * (c * F V Xc)) + (i * i + 3 * (j * j)) / 4 * (u * (u * Ex (F V (XP 0 0) * F V (XP 0 0))))) = (i * i + 3 * (j * j)) / 4 * c ^ 2 + (i * i + 3 * (j * j)) / 4 * (2 * c * (u * F V Xc)) + (i * i + 3 * (j * j)) / 4 * (u ^ 2 * Ex (F V (XP 0 0) * F V (XP 0 0))) -/ ring

theorem Ex_rho_sh (hi : i = 0 ∨ -3 * sg = pin) (hj : j = 0 ∨ sg = pin) (ho : o ≠ 0) :
    Ex (rho V i j c u * sh o (rho V i j c u)) = ((i + 3 * j) / 4) ^ 2 * (c ^ 2 + 2 * c * (u * Ex (F V (XP o 0))) + u ^ 2 * Ov V o) := by
  have e : rho V i j c u * sh o (rho V i j c u) = site i j 0 * (site i j o * ((c • 1 + u • F V (XP o o)) * (c • 1 + u • F V (XP o 0)))) := by
    ext ω
    --> ω : Ω  ⊢ (rho V i j c u * (sh o) (rho V i j c u)) ω = (site i j 0 * …) ω
    simp only [rho, map_mul, map_add, map_smul, map_one, ren_site, add_zero, ContinuousMap.mul_apply, ContinuousMap.add_apply, ContinuousMap.smul_apply]
    --> ⊢ (site i j 0) ω * (c • 1 ω + u • (F V (XP 0 0)) ω) * ((site i j o) ω * (c • 1 ω + u • ((sh o) (F V (XP 0 0))) ω)) = (site i j 0) ω * ((site i j o) ω * ((c • 1 ω + u • (F V (XP o o)) ω) * (c • 1 ω + u • (F V (XP o 0)) ω)))
    have p (s : Site) : site i j s ω = 0 ∨ xi s ω = pin := by simp only [xi, site_apply]; /-> ⊢ (if ω s = true then i else j) = 0 ∨ (if ω s = true then -3 * sg else sg) = ↑pin -/ split <;> assumption
    rcases p 0 with a | a; /-> a : (site i j 0) ω = 0 -/ simp [a]
    --> a : (xi 0) ω = ↑pin
    rcases p o with b | b; /-> b : (site i j o) ω = 0 -/ simp [b]
    --> b : (xi o) ω = ↑pin
    have e (x) (h : xi x ω = pin) : F V (XP o x) ω = sh x (F V (XP 0 0)) ω := by
      simp only [F, ← ContinuousMap.evalAlgHom_apply ℝ, K_map]
      --> ⊢ K (fun g => (ContinuousMap.evalAlgHom ℝ ℝ ω) (XP o x g)) (mir (st 0)) (st 0) = K (fun g => (ContinuousMap.evalAlgHom ℝ ℝ ω) ((sh x) (XP 0 0 g))) (mir (st 0)) (st 0)
      congr! 2 with g
      --> g : ℕ
      --> ⊢ (ContinuousMap.evalAlgHom ℝ ℝ ω) (XP o x g) = (ContinuousMap.evalAlgHom ℝ ℝ ω) ((sh x) (XP 0 0 g))
      simp only [XP, val, zero_add, or_self]
      --> ⊢ (ContinuousMap.evalAlgHom ℝ ℝ ω) (if g % 40 = 0 then 1 else if x + loc g = 0 ∨ x + loc g = o then ↑pin • 1 else xi (x + loc g)) = (ContinuousMap.evalAlgHom ℝ ℝ ω) ((sh x) (if g % 40 = 0 then 1 else if loc g = 0 then ↑pin • 1 else xi (loc g)))
      split_ifs with _ c d d <;> simp only [xi] at a b h <;> simp [xi, -neg_mul] <;> grind
    rw [e 0 a, e o b, sh_zero]; /-> ⊢ … = (site i j 0) ω * ((site i j o) ω * ((c • 1 ω + u • ((sh o) (F V (XP 0 0))) ω) * (c • 1 ω + u • (F V (XP 0 0)) ω))) -/ ring
  have m : Ex (F V (XP o o)) = Ex (F V (XP o 0)) := by
    rw [← Ex_ren (sub_right_injective (b := o)), F, F, K_map, ← sub_self o, ← K_mir (fun _ _ => XP_mir o o) (mir (st 0)), mir_mir]
  rw [e, Ex_site_mul (mul_mem (Dep.site ho) (mul_mem (F_mem (by tauto)) (F_mem (by tauto)))),
    Ex_site_mul (mul_mem (F_mem (by tauto)) (F_mem (by tauto)))]
  --> ⊢ (i + 3 * j) / 4 * ((i + 3 * j) / 4 * Ex ((c • 1 + u • F V (XP o o)) * (c • 1 + u • F V (XP o 0)))) = …
  simp [mul_add, add_mul, m, Ov]; ring

theorem Ex_rho_far (h : 38 < o.1.natAbs ∨ 40 < o.2) : Ex (rho V i j c u * sh o (rho V i j c u)) = Ex (rho V i j c u) ^ 2 := by
  have m : rho V i j c u ∈ Dep fun s => s.1.natAbs ≤ 19 ∧ s.2.natAbs ≤ 20 := mul_mem (Dep.site (by simp)) (F_mem fun _ _ _ _ => by geo)
  rw [Ex_mul m (Dep.sh m o) fun _ _ => by geo, Ex_sh, sq]

end Tr
end
end

section -- U.Decay


/-! Correlations of the lifetime decay exponentially, because the walk has to cross the gap. -/
open Problem Finset Numerics
noncomputable section
namespace Tr
variable {ψ ψ' : Finset Site → ℝ} {S T : Finset Site} {x : Site} {φ : Site → Site} {a D : ℕ}

/-- The sum over the walks from `x` of fewer than `n` steps, with `S` already visited. -/
def Wk (ψ : Finset Site → ℝ) : ℕ → Finset Site → Site → ℝ
  | 0, _, _ => 0
  | n + 1, S, x => ψ (insert x S) + (∑ e, Wk ψ n (insert x S) (x + step e)) / 4

theorem Wk_nonneg (h : ∀ S, 0 ≤ ψ S) (n S x) : 0 ≤ Wk ψ n S x := by
  fun_induction Wk; rfl; rename_i ih; /-> ih : ∀ (e : Fin 4), 0 ≤ Wk ψ n✝ (insert x✝ S✝) (x✝ + step e)  ⊢ 0 ≤ ψ (insert x✝ S✝) + (∑ e, Wk ψ n✝ (insert x✝ S✝) (x✝ + step e)) / 4 -/ exact add_nonneg (h _) (div_nonneg (sum_nonneg fun _ _ => ih _) (by simp))

theorem Wk_le {c} (h : ∀ U, ψ (U ∪ S) ≤ c * ψ' (U ∪ T)) (n x) : Wk ψ n S x ≤ c * Wk ψ' n T x := by
  induction n generalizing S T x with
  --> ⊢ Wk ψ 0 S x ≤ c * Wk ψ' 0 T x
  | zero => simp [Wk]
  | succ n ih =>
    --> ih : ∀ {S T : Finset Site}, (∀ (U : Finset Site), ψ (U ∪ S) ≤ c * ψ' (U ∪ T)) → ∀ (x : Site), Wk ψ n S x ≤ c * Wk ψ' n T x
    --> ⊢ Wk ψ (n + 1) S x ≤ c * Wk ψ' (n + 1) T x
    have h (U) : ψ (U ∪ insert x S) ≤ c * ψ' (U ∪ insert x T) := by simpa using h (insert x U)
    have := h ∅
    --> this : ψ (∅ ∪ insert x S) ≤ c * ψ' (∅ ∪ insert x T)
    simp only [empty_union] at this
    --> this : ψ (insert x S) ≤ c * ψ' (insert x T)
    grw [Wk, Wk, sum_le_sum fun _ _ => ih h _, ← mul_sum]; /-> ⊢ ψ (insert x S) + (c * ∑ i, Wk ψ' n (insert x T) (x + step i)) / 4 ≤ c * (ψ' (insert x T) + (∑ e, Wk ψ' n (insert x T) (x + step e)) / 4) -/ linarith

theorem Wk_abs {I : Finset ℕ} {c : ℕ → ℝ} {ψ : ℕ → Finset Site → ℝ} {f : R} (h : ∀ S, |Ex (f * frs S)| ≤ ∑ i ∈ I, c i * ψ i S) (n x) :
    |Ex (f * sh x (life n))| ≤ ∑ i ∈ I, c i * Wk (ψ i) n ∅ x := by
  suffices ∀ S, |Ex (f * frs S * sh x (life n))| ≤ ∑ i ∈ I, c i * Wk (ψ i) n S x by simpa [frs] using this ∅
  induction n generalizing x with
  --> ⊢ ∀ (S : Finset Site), |Ex (f * frs S * (sh x) (life 0))| ≤ ∑ i ∈ I, c i * Wk (ψ i) 0 S x
  | zero => simp [life, Wk]
  | succ n ih =>
    --> ih : ∀ (x : Site) (S : Finset Site), |Ex (f * frs S * (sh x) (life n))| ≤ ∑ i ∈ I, c i * Wk (ψ i) n S x
    --> ⊢ ∀ (S : Finset Site), |Ex (f * frs S * (sh x) (life (n + 1)))| ≤ ∑ i ∈ I, c i * Wk (ψ i) (n + 1) S x
    intro S
    --> S : Finset Site
    have : life (n + 1) = free 0 * (1 + P (life n)) := by simp [life, sum_range_succ', sv, mul_add, mul_sum, add_comm (free 0)]
    grw [this, map_mul (sh x), ren_site, add_zero, ← mul_assoc, mul_assoc f, frs_mul, map_add, map_one, mul_add, mul_one, map_add, Ex_shP, abs_add_le, h, abs_div,
      abs_sum_le_sum_abs, sum_le_sum fun _ _ => ih _ _, sum_comm, sum_div, ← sum_add_distrib]
    --> ⊢ ∑ x_1 ∈ I, (c x_1 * ψ x_1 (insert x S) + (∑ x_2, c x_1 * Wk (ψ x_1) n (insert x S) (x + step x_2)) / |4|) ≤ ∑ i ∈ I, c i * Wk (ψ i) (n + 1) S x
    simp [Wk, ← mul_sum, mul_add, mul_div_assoc]

def wt (r : ℝ) (p : Site → Prop) [DecidablePred p] (S : Finset Site) : ℝ := r ^ #(S.filter p)

theorem wt_anti {r p} [DecidablePred p] (h : S ⊆ T) (hr : 0 ≤ r ∧ r ≤ 1 := by norm_num) : wt r p T ≤ wt r p S :=
  pow_le_pow_of_le_one hr.1 hr.2 (by gcongr)

theorem wt_insert {r p} [DecidablePred p] (h : p x) (hx : x ∉ S) : wt r p (insert x S) = wt r p S * r := by
  simp [wt, filter_insert, h, hx, pow_succ]

/-- A choice of origin and axes. -/
def Fr (φ : Site → Site) : Prop := ∃ π : Fin 4 → Fin 4, π.Bijective ∧ ∀ x e, φ (x + step (π e)) = φ x + step e

def Qw (φ : Site → Site) (a : ℕ) := wt (3 / 4) fun s => 0 ≤ (φ s).1 ∧ (φ s).1 < a
def Cut (φ : Site → Site) (D : ℕ) := wt (7 / 8) fun s => (φ s).1 < 0 ∨ D < (φ s).1
def Hit (φ : Site → Site) (D a : ℕ) (S : Finset Site) : ℝ := if a = 0 ∨ ∃ s ∈ S, a ≤ (φ s).1 then Qw φ a S * Cut φ D S else 0

theorem Qw_pos (φ a S) : 0 < Qw φ a S := by unfold Qw wt; /-> ⊢ 0 < (3 / 4) ^ #({s ∈ S | 0 ≤ (φ s).1 ∧ (φ s).1 < ↑a}) -/ positivity
theorem Cut_pos (φ D S) : 0 < Cut φ D S := by unfold Cut wt; /-> ⊢ 0 < (7 / 8) ^ #({s ∈ S | (φ s).1 < 0 ∨ ↑D < (φ s).1}) -/ positivity
theorem Hit_nonneg (S) : 0 ≤ Hit φ D a S := by unfold Hit Qw Cut wt; /-> ⊢ 0 ≤ if a = 0 ∨ ∃ s ∈ S, ↑a ≤ (φ s).1 then (3 / 4) ^ #({s ∈ S | 0 ≤ (φ s).1 ∧ (φ s).1 < ↑a}) * (7 / 8) ^ #({s ∈ S | (φ s).1 < 0 ∨ ↑D < (φ s).1}) else 0 -/ positivity

theorem Fr.time (F : Fr φ) (n) (lo hi : ℤ) (hS : ∀ s ∈ S, lo < (φ s).1 ∧ (φ s).1 < hi) (h : lo < 0 ∧ D < hi ∧ lo ≤ (φ x).1 ∧ (φ x).1 ≤ hi) :
    Wk (Cut φ D) n S x ≤ Cut φ D S * (2 * ((φ x).1 - lo) * (hi - (φ x).1) + 14 * (hi - lo) + 98) := by
  obtain ⟨π, b, F⟩ := F
  --> π : Fin 4 → Fin 4;  b : Function.Bijective π
  --> F : ∀ (x : Site) (e : Fin 4), φ (x + step (π e)) = φ x + step e
  induction n generalizing S x lo hi with
  --> ⊢ Wk (Cut φ D) 0 S x ≤ Cut φ D S * (2 * (↑(φ x).1 - ↑lo) * (↑hi - ↑(φ x).1) + 14 * (↑hi - ↑lo) + 98)
  | zero => exact mul_nonneg (Cut_pos ..).le (by norm_cast; obtain ⟨_, _, _, _⟩ := h; /-> left✝² : lo < 0;  left✝¹ : ↑D < hi;  left✝ : lo ≤ (φ x).1;  right✝ : (φ x).1 ≤ hi  ⊢ 0 ≤ 2 * ((φ x).1 - lo) * (hi - (φ x).1) + 14 * (hi - lo) + 98 -/ nlinarith)
  | succ n ih =>
    --> ih : ∀ {S : Finset Site} {x : Site} (lo hi : ℤ), (∀ s ∈ S, lo < (φ s).1 ∧ (φ s).1 < hi) → lo < 0 ∧ ↑D < hi ∧ lo ≤ (φ x).1 ∧ (φ x).1 ≤ hi → Wk (Cut φ D) n S x ≤ Cut φ D S * (2 * (↑(φ x).1 - ↑lo) * (↑hi - ↑(φ x).1) + 14 * (↑hi - ↑lo) + 98)
    --> ⊢ Wk (Cut φ D) (n + 1) S x ≤ Cut φ D S * (2 * (↑(φ x).1 - ↑lo) * (↑hi - ↑(φ x).1) + 14 * (↑hi - ↑lo) + 98)
    have k (l u) (e : l ≤ lo ∧ hi ≤ u ∧ l < (φ x).1 ∧ (φ x).1 < u) :
        Wk (Cut φ D) (n + 1) S x ≤ Cut φ D (insert x S) * (2 * ((φ x).1 - l) * (u - (φ x).1) + 14 * (u - l) + 98) := by
      grw [Wk, ← b.sum_comp, sum_le_sum fun e _ => ih l u (by clear ih F; grind) (by rw [F]; /-> e : Fin 4;  x✝ : e ∈ univ  ⊢ l < 0 ∧ ↑D < u ∧ l ≤ (φ x + step e).1 ∧ (φ x + step e).1 ≤ u -/ fin_cases e <;> simp [step] <;> omega)]
      --> ⊢ Cut φ D (insert x S) + (∑ i, Cut φ D (insert x S) * (2 * (↑(φ (x + step (π i))).1 - ↑l) * (↑u - ↑(φ (x + step (π i))).1) + 14 * (↑u - ↑l) + 98)) / 4 ≤ …
      simp only [F]; simp [Fin.sum_univ_four, step]; /-> ⊢ Cut φ D (insert x S) + (Cut φ D (insert x S) * (2 * (↑(φ x).1 + 1 - ↑l) * (↑u - (↑(φ x).1 + 1)) + 14 * (↑u - ↑l) + 98) + Cut φ D (insert x S) * (2 * (↑(φ x).1 + -1 - ↑l) * (↑u - (↑(φ x).1 + -1)) + 14 * (↑u - ↑l) + 98) + … + Cut φ D (insert x S) * (2 * (↑(φ x).1 - ↑l) * (↑u - ↑(φ x).1) + 14 * (↑u - ↑l) + 98)) / 4 ≤ Cut φ D (insert x S) * (2 * (↑(φ x).1 - ↑l) * (↑u - ↑(φ x).1) + 14 * (↑u - ↑l) + 98) -/ linarith
    clear ih F
    obtain e | e | e : (φ x).1 = lo ∨ (φ x).1 = hi ∨ lo < (φ x).1 ∧ (φ x).1 < hi := by omega
    · grw [k (lo - 1) hi (by omega), Cut, wt_insert (by omega) (by grind), e]; push_cast; /-> ⊢ wt (7 / 8) (fun s => (φ s).1 < 0 ∨ ↑D < (φ s).1) S * (7 / 8) * (2 * (↑lo - (↑lo - 1)) * (↑hi - ↑lo) + 14 * (↑hi - (↑lo - 1)) + 98) ≤ wt (7 / 8) (fun s => (φ s).1 < 0 ∨ ↑D < (φ s).1) S * (2 * (↑lo - ↑lo) * (↑hi - ↑lo) + 14 * (↑hi - ↑lo) + 98) -/ linarith
    · grw [k lo (hi + 1) (by omega), Cut, wt_insert (by omega) (by grind), e]; push_cast; /-> ⊢ wt (7 / 8) (fun s => (φ s).1 < 0 ∨ ↑D < (φ s).1) S * (7 / 8) * (2 * (↑hi - ↑lo) * (↑hi + 1 - ↑hi) + 14 * (↑hi + 1 - ↑lo) + 98) ≤ wt (7 / 8) (fun s => (φ s).1 < 0 ∨ ↑D < (φ s).1) S * (2 * (↑hi - ↑lo) * (↑hi - ↑hi) + 14 * (↑hi - ↑lo) + 98) -/ linarith
    · exact (k lo hi (by omega)).trans (mul_le_mul_of_nonneg_right (wt_anti (subset_insert ..)) (by norm_cast; /-> ⊢ 0 ≤ 2 * ((φ x).1 - lo) * (hi - (φ x).1) + 14 * (hi - lo) + 98 -/ nlinarith only [e.1, e.2]))

theorem Fr.stop (F : Fr φ) (n) (h : 0 ≤ (φ x).1 ∧ (φ x).1 ≤ D) : Wk (Hit φ D a) n S x ≤ Qw φ a S * ((D + 16) ^ 2 / 2) := by
  have := Qw_pos φ a S
  --> this : 0 < Qw φ a S
  grw [Wk_le (c := Qw φ a S) (ψ' := Cut φ D) (T := ∅), F.time n (-1) (D + 1) (by simp) (by omega)]
  --> ⊢ Qw φ a S * (Cut φ D ∅ * (2 * (↑(φ x).1 - ↑(-1)) * (↑(↑D + 1) - ↑(φ x).1) + 14 * (↑(↑D + 1) - ↑(-1)) + 98)) ≤ Qw φ a S * ((↑D + 16) ^ 2 / 2)
  · gcongr; simp [Cut, wt]; /-> ⊢ 2 * (↑(φ x).1 + 1) * (↑D + 1 - ↑(φ x).1) + 14 * (↑D + 1 + 1) + 98 ≤ (↑D + 16) ^ 2 / 2 -/ linarith [sq_nonneg (2 * (φ x).1 - D : ℝ)]
  --> ⊢ ∀ (U : Finset Site), Hit φ D a (U ∪ S) ≤ Qw φ a S * Cut φ D (U ∪ ∅)
  · intro U; unfold Hit; split
    --> U : Finset Site;  h✝ : a = 0 ∨ ∃ s ∈ U ∪ S, ↑a ≤ (φ s).1
    --> ⊢ Qw φ a (U ∪ S) * Cut φ D (U ∪ S) ≤ Qw φ a S * Cut φ D (U ∪ ∅)
    · exact mul_le_mul (wt_anti (by simp)) (wt_anti (by simp)) (Cut_pos ..).le this.le
    --> U : Finset Site;  h✝ : ¬(a = 0 ∨ ∃ s ∈ U ∪ S, ↑a ≤ (φ s).1)  ⊢ 0 ≤ Qw φ a S * Cut φ D (U ∪ ∅)
    · exact (mul_pos this (Cut_pos ..)).le

theorem seen_cons (s x y p) : seen (32 * s + tag x y) p = 0 ↔ tag x y ≠ p ∧ seen s p = 0 := by
  rw [seen, if_neg (by unfold tag; omega), show (32 * s + tag x y) % 32 = tag x y by unfold tag; omega, show (32 * s + tag x y) / 32 = s by unfold tag; omega]; /-> ⊢ (if tag x y = p then 1 else seen s p) = 0 ↔ tag x y ≠ p ∧ seen s p = 0 -/ split <;> simp [*]

theorem Fr.hit (F : Fr φ) (hr : reach 12 20 20 20 0 < 1048576) (n) (ha : a ≤ D) (hx : (φ x).1 = 0) :
    Wk (Hit φ D a) n ∅ x ≤ 2 / 3 * (D + 16) ^ 2 * 0.534 ^ a := by
  by_cases a0 : a = 0
  --> a0 : a = 0
  · grw [F.stop n (by omega)]; simp [Qw, wt, a0]; /-> ⊢ (↑D + 16) ^ 2 / 2 ≤ 2 / 3 * (↑D + 16) ^ 2 -/ linarith [sq_nonneg (D + 16 : ℝ)]
  --> a0 : ¬a = 0
  let Q (n S x) (j v : ℕ) := Wk (Hit φ D a) n S x ≤ Qw φ a S * (2 / 3 * (D + 16) ^ 2 * 0.534 ^ j) * (v / 1048576)
  suffices ∀ S x (j k X Y M s : ℕ) (o : Site), j ≤ a → (φ x).1 + j ≤ a → (∀ z ∈ S, (φ z).1 + j < a) →
      (k = 0 ∨ ((φ x).1 = X + o.1 ∧ (φ x).2 = Y + o.2 ∧ M + o.1 + j = a ∧ 0 ≤ o.1 + 20 ∧ k ≤ X ∧ k ≤ Y) ∧
        ∀ z ∈ S, ∀ X Y : ℕ, 20 ≤ X → (φ z).1 = X + o.1 → (φ z).2 = Y + o.2 → seen s (tag X Y) ≠ 0) → Q n S x j (reach k X Y M s) by
    --> this : ∀ (S : Finset Site) (x : Site) (j k X Y M s : ℕ) (o : Site), j ≤ a → (φ x).1 + ↑j ≤ ↑a → (∀ z ∈ S, (φ z).1 + ↑j < ↑a) → (k = 0 ∨ ((φ x).1 = ↑X + o.1 ∧ (φ x).2 = ↑Y + o.2 ∧ ↑M + o.1 + ↑j = ↑a ∧ 0 ≤ o.1 + 20 ∧ k ≤ X ∧ k ≤ Y) ∧ ∀ z ∈ S, ∀ (X Y : ℕ), 20 ≤ X → (φ z).1 = ↑X + o.1 → (φ z).2 = ↑Y + o.2 → seen s (tag X Y) ≠ 0) → Q n S x j (reach k X Y M s)
    simpa [Q, reach, Qw, wt] using this ∅ x a 0 0 0 0 0 0 le_rfl (by omega) (by simp) (.inl rfl)
  clear hx
  have r0 (X Y M s) : reach 0 X Y M s = 1048576 := by simp [reach]
  induction n with
  --> ⊢ ∀ (S : Finset Site) (x : Site) (j k X Y M s : ℕ) (o : Site), j ≤ a → (φ x).1 + ↑j ≤ ↑a → (∀ z ∈ S, (φ z).1 + ↑j < ↑a) → … → Q 0 S x j (reach k X Y M s)
  | zero => intros; simp only [Q, Wk, Qw, wt]; positivity
  | succ n ih =>
  --> ih : ∀ (S : Finset Site) (x : Site) (j k X Y M s : ℕ) (o : Site), j ≤ a → (φ x).1 + ↑j ≤ ↑a → (∀ z ∈ S, (φ z).1 + ↑j < ↑a) → (k = 0 ∨ ((φ x).1 = ↑X + o.1 ∧ (φ x).2 = ↑Y + o.2 ∧ ↑M + o.1 + ↑j = ↑a ∧ 0 ≤ o.1 + 20 ∧ k ≤ X ∧ k ≤ Y) ∧ ∀ z ∈ S, ∀ (X Y : ℕ), 20 ≤ X → (φ z).1 = ↑X + o.1 → (φ z).2 = ↑Y + o.2 → seen s (tag X Y) ≠ 0) → Q n S x j (reach k X Y M s)
  --> ⊢ ∀ (S : Finset Site) (x : Site) (j k X Y M s : ℕ) (o : Site), j ≤ a → (φ x).1 + ↑j ≤ ↑a → (∀ z ∈ S, (φ z).1 + ↑j < ↑a) → … → Q (n + 1) S x j (reach k X Y M s)
  intro S x j k X Y M s o h1 h2 h3 h4
  --> S : Finset Site;  j k X Y M s : ℕ;  o : Site;  h1 : j ≤ a;  h2 : (φ x).1 + ↑j ≤ ↑a
  --> h3 : ∀ z ∈ S, (φ z).1 + ↑j < ↑a
  --> h4 : k = 0 ∨ ((φ x).1 = ↑X + o.1 ∧ (φ x).2 = ↑Y + o.2 ∧ ↑M + o.1 + ↑j = ↑a ∧ 0 ≤ o.1 + 20 ∧ k ≤ X ∧ k ≤ Y) ∧ ∀ z ∈ S, ∀ (X Y : ℕ), 20 ≤ X → (φ z).1 = ↑X + o.1 → (φ z).2 = ↑Y + o.2 → seen s (tag X Y) ≠ 0
  have p := Qw_pos φ a S
  --> p : 0 < Qw φ a S
  have mono {u v} (h : u ≤ v) (q : Q (n + 1) S x j u) : Q (n + 1) S x j v := le_trans q (by gcongr)
  have ⟨π, b, G⟩ := F
  --> π : Fin 4 → Fin 4;  b : Function.Bijective π
  --> G : ∀ (x : Site) (e : Fin 4), φ (x + step (π e)) = φ x + step e
  have st (h : (φ x).1 < a) : Wk (Hit φ D a) (n + 1) S x = (∑ e, Wk (Hit φ D a) n (insert x S) (x + step (π e))) / 4 := by
    rw [Wk, ← b.sum_comp, Hit, if_neg (by clear * - h h3 a0; grind), zero_add]
  have s1 : ∀ e, (step e).1 ≤ 1 ∧ -1 ≤ (step e).1 ∧ -1 ≤ (step e).2 := by decide
  wlog l : reach k X Y M s < 1048576 generalizing k X Y M s o with H
  --> H : ∀ (k X Y M s : ℕ) (o : Site), (k = 0 ∨ ((φ x).1 = ↑X + o.1 ∧ (φ x).2 = ↑Y + o.2 ∧ ↑M + o.1 + ↑j = ↑a ∧ 0 ≤ o.1 + 20 ∧ k ≤ X ∧ k ≤ Y) ∧ ∀ z ∈ S, ∀ (X Y : ℕ), 20 ≤ X → (φ z).1 = ↑X + o.1 → (φ z).2 = ↑Y + o.2 → seen s (tag X Y) ≠ 0) → reach k X Y M s < 1048576 → Q (n + 1) S x j (reach k X Y M s)
  --> l : ¬reach k X Y M s < 1048576
  · refine mono (not_lt.1 l) ?_
    --> ⊢ Q (n + 1) S x j 1048576
    clear h4 l
    rcases h2.eq_or_lt with e | e
    --> e : (φ x).1 + ↑j = ↑a
    · exact mono hr.le (H _ _ _ _ _ ((φ x).1 - 20, (φ x).2 - 20) (.inr ⟨by dsimp; omega, fun z hz _ _ _ => by have := h3 z hz; dsimp; omega⟩) hr)
    --> e : (φ x).1 + ↑j < ↑a
    unfold Q at ih ⊢
    --> ih : ∀ (S : Finset Site) (x : Site) (j k X Y M s : ℕ) (o : Site), j ≤ a → (φ x).1 + ↑j ≤ ↑a → (∀ z ∈ S, (φ z).1 + ↑j < ↑a) → … → Wk (Hit φ D a) n S x ≤ Qw φ a S * (2 / 3 * (↑D + 16) ^ 2 * 0.534 ^ j) * (↑(reach k X Y M s) / 1048576)
    --> ⊢ Wk (Hit φ D a) (n + 1) S x ≤ Qw φ a S * (2 / 3 * (↑D + 16) ^ 2 * 0.534 ^ j) * (↑1048576 / 1048576)
    grw [st (by omega), sum_le_sum fun e _ => ih _ _ j 0 0 0 0 0 0 h1 (by have := s1 e; rw [G]; dsimp; omega) (by simpa [*] using h3) (.inl rfl),
      sum_const, r0, Qw, wt_anti (subset_insert x S)]
    --> ⊢ #univ • (wt (3 / 4) (fun s => 0 ≤ (φ s).1 ∧ (φ s).1 < ↑a) S * (2 / 3 * (↑D + 16) ^ 2 * 0.534 ^ j) * (↑1048576 / 1048576)) / 4 ≤ wt (3 / 4) (fun s => 0 ≤ (φ s).1 ∧ (φ s).1 < ↑a) S * (2 / 3 * (↑D + 16) ^ 2 * 0.534 ^ j) * (↑1048576 / 1048576)
    simp
  --> l : reach k X Y M s < 1048576
  have k0 : k ≠ 0 := by rintro rfl; /-> h4 : 0 = 0 ∨ ((φ x).1 = ↑X + o.1 ∧ (φ x).2 = ↑Y + o.2 ∧ ↑M + o.1 + ↑j = ↑a ∧ 0 ≤ o.1 + 20 ∧ 0 ≤ X ∧ 0 ≤ Y) ∧ …;  l : reach 0 X Y M s < 1048576  ⊢ False -/ simp [r0] at l
  obtain ⟨h4, h5⟩ := h4.resolve_left k0
  --> h4 : (φ x).1 = ↑X + o.1 ∧ (φ x).2 = ↑Y + o.2 ∧ ↑M + o.1 + ↑j = ↑a ∧ 0 ≤ o.1 + 20 ∧ k ≤ X ∧ k ≤ Y
  --> h5 : ∀ z ∈ S, ∀ (X Y : ℕ), 20 ≤ X → (φ z).1 = ↑X + o.1 → (φ z).2 = ↑Y + o.2 → seen s (tag X Y) ≠ 0
  rw [reach, if_neg k0] at l ⊢
  rw [min_eq_right ((min_lt_iff.1 l).resolve_left (lt_irrefl _)).le]
  clear l ‹k = 0 ∨ _› hr r0
  by_cases c : (φ x).1 < a; swap
  --> c : ¬(φ x).1 < ↑a  ⊢ (long)
  · refine mono (le_max_left ..) ((F.stop _ (by omega)).trans_eq ?_)
    --> ⊢ Qw φ a S * ((↑D + 16) ^ 2 / 2) = Qw φ a S * (2 / 3 * (↑D + 16) ^ 2 * 0.534 ^ j) * (↑(if X = M then 786432 else 0) / 1048576)
    rw [if_pos (by omega), show j = 0 by omega]; push_cast; /-> ⊢ Qw φ a S * ((↑D + 16) ^ 2 / 2) = Qw φ a S * (2 / 3 * (↑D + 16) ^ 2 * 0.534 ^ 0) * (786432 / 1048576) -/ ring
  --> c : (φ x).1 < ↑a  ⊢ (long)
  refine mono (le_max_right ..) ?_
  --> ⊢ Q (n + 1) S x j ((((reach (k - 1) (X + 1) Y (if X = M then M + 1 else M) (32 * s + tag X Y) + reach (k - 1) (X - 1) Y (if X = M then M + 1 else M) (32 * s + tag X Y) + reach (k - 1) X (Y + 1) (if X = M then M + 1 else M) (32 * s + tag X Y) + reach (k - 1) X (Y - 1) (if X = M then M + 1 else M) (32 * s + tag X Y)) * if 20 ≤ X ∧ seen s (tag X Y) = 0 then 3 else 4) * if X = M then 1000 else 534) / 8544 + 1)
  obtain ⟨i, N, e1, e2, e3⟩ : ∃ i N : ℕ, (N + i = M + j ∧ M ≤ N ∧ X < N) ∧ (if X = M then M + 1 else M) = N ∧
      (0.534 : ℝ) ^ i = 0.534 ^ j * (if X = M then 1000 else 534 : ℕ) / 534 := by
    split; swap; /-> h✝ : ¬X = M  ⊢ ∃ i N, (N + i = M + j ∧ M ≤ N ∧ X < N) ∧ M = N ∧ 0.534 ^ i = 0.534 ^ j * ↑534 / 534 -/ exact ⟨j, M, by omega, by simp⟩
    --> h✝ : X = M
    --> ⊢ ∃ i N, (N + i = M + j ∧ M ≤ N ∧ X < N) ∧ M + 1 = N ∧ 0.534 ^ i = 0.534 ^ j * ↑1000 / 534
    obtain ⟨i, rfl⟩ : ∃ i, j = i + 1 := ⟨j - 1, by omega⟩
    --> ⊢ ∃ i_1 N, (N + i_1 = M + (i + 1) ∧ M ≤ N ∧ X < N) ∧ M + 1 = N ∧ 0.534 ^ i_1 = 0.534 ^ (i + 1) * ↑1000 / 534
    exact ⟨i, M + 1, by omega, rfl, by push_cast; /-> ⊢ 0.534 ^ i = 0.534 ^ (i + 1) * 1000 / 534 -/ ring⟩
  have q : Qw φ a (insert x S) ≤ Qw φ a S * (if 20 ≤ X ∧ seen s (tag X Y) = 0 then 3 else 4 : ℕ) / 4 := by
    split_ifs with c
    --> c : 20 ≤ X ∧ seen s (tag X Y) = 0  ⊢ Qw φ a (insert x S) ≤ Qw φ a S * ↑3 / 4
    · rw [Qw, wt_insert (by omega) fun h => h5 x h X Y c.1 h4.1 h4.2.1 c.2]; /-> ⊢ wt (3 / 4) (fun s => 0 ≤ (φ s).1 ∧ (φ s).1 < ↑a) S * (3 / 4) ≤ wt (3 / 4) (fun s => 0 ≤ (φ s).1 ∧ (φ s).1 < ↑a) S * ↑3 / 4 -/ simp [mul_div_assoc]
    --> c : ¬(20 ≤ X ∧ seen s (tag X Y) = 0)  ⊢ Qw φ a (insert x S) ≤ Qw φ a S * ↑4 / 4
    · grw [Qw, wt_anti (subset_insert x S)]; /-> ⊢ wt (3 / 4) (fun s => 0 ≤ (φ s).1 ∧ (φ s).1 < ↑a) S ≤ wt (3 / 4) (fun s => 0 ≤ (φ s).1 ∧ (φ s).1 < ↑a) S * ↑4 / 4 -/ simp
  have up (v : ℕ) : (v / 8544 : ℝ) ≤ (v / 8544 + 1 : ℕ) := by rw [div_le_iff₀ (by simp)]; norm_cast; clear * -; /-> ⊢ v ≤ (v / 8544 + 1) * 8544 -/ omega
  rw [e2]; clear e2
  --> ⊢ Q (n + 1) S x j ((((reach (k - 1) (X + 1) Y N (32 * s + tag X Y) + reach (k - 1) (X - 1) Y N (32 * s + tag X Y) + reach (k - 1) X (Y + 1) N (32 * s + tag X Y) + reach (k - 1) X (Y - 1) N (32 * s + tag X Y)) * …) * if X = M then 1000 else 534) / 8544 + 1)
  have I (e) := ih (insert x S) (x + step (π e)) i (k - 1) (X + (step e).1).toNat (Y + (step e).2).toNat N (32 * s + tag X Y) o (by omega)
    (by have := s1 e; rw [G]; dsimp; omega) (forall_mem_insert .. |>.2 ⟨by omega, fun z hz => by have := h3 z hz; /-> e : Fin 4;  z : Site;  hz : z ∈ S;  this : (φ z).1 + ↑j < ↑a  ⊢ (φ z).1 + ↑i < ↑a -/ omega⟩)
    (.inr ⟨by have := s1 e; rw [G]; dsimp; omega, forall_mem_insert .. |>.2
      ⟨fun _ _ _ _ _ h => ((seen_cons ..).1 h).1 (by congr 1 <;> omega), fun z hz _ _ a b c h => h5 z hz _ _ a b c ((seen_cons ..).1 h).2⟩⟩)
  --> I : ∀ (e : Fin 4), Q n (insert x S) (x + step (π e)) i (reach (k - 1) (↑X + (step e).1).toNat (↑Y + (step e).2).toNat N (32 * s + tag X Y))
  unfold Q at I ⊢
  --> I : ∀ (e : Fin 4), Wk (Hit φ D a) n (insert x S) (x + step (π e)) ≤ Qw φ a (insert x S) * (2 / 3 * (↑D + 16) ^ 2 * 0.534 ^ i) * (↑… / 1048576)
  --> ⊢ Wk (Hit φ D a) (n + 1) S x ≤ Qw φ a S * (2 / 3 * (↑D + 16) ^ 2 * 0.534 ^ j) * (↑… / 1048576)
  grw [st c, sum_le_sum fun e _ => I e, ← mul_sum, q, e3, ← up, Fin.sum_univ_four]
  generalize ite (X = M) 1000 534 = u, ite (20 ≤ X ∧ seen s (tag X Y) = 0) 3 4 = v
  --> u v : ℕ  ⊢ (long)
  simp [step, ← sub_eq_add_neg]; linarith only

theorem frs_union (S T) : frs S * frs T = frs (S ∪ T) := by
  induction T using Finset.induction with
  --> ⊢ frs S * frs ∅ = frs (S ∪ ∅)
  | empty => simp [frs]
  --> x : Site;  a✝ : x ∉ T;  ih : frs S * frs T = frs (S ∪ T)
  --> ⊢ frs S * frs (insert x T) = frs (S ∪ insert x T)
  | insert x T _ ih => rw [union_insert, ← frs_mul, ← frs_mul, ← ih, mul_assoc]

theorem wt_prod {r p} [DecidablePred p] (h : S ⊆ T) : wt r p S = ∏ s ∈ T, if s ∈ S ∧ p s then r else 1 := by
  rw [← prod_filter, prod_const, wt]; congr 2; /-> ⊢ filter p S = {a ∈ T | a ∈ S ∧ p a} -/ grind

theorem cov_frs {φ' : Site → Site} (h : ∀ s, (φ' s).1 = D - (φ s).1) (S T) :
    |Ex (frs S * frs T) - Ex (frs S) * Ex (frs T)| ≤ ∑ a ∈ range (D + 1), Hit φ D a S * Hit φ' D (D - a) T := by
  have p (a) (_ : a ∈ range (D + 1)) : 0 ≤ Hit φ D a S * Hit φ' D (D - a) T := mul_nonneg (Hit_nonneg _) (Hit_nonneg _)
  simp only [frs_union, Ex_frs, ← pow_add]
  --> ⊢ |(3 / 4) ^ #(S ∪ T) - (3 / 4) ^ (#S + #T)| ≤ ∑ a ∈ range (D + 1), Hit φ D a S * Hit φ' D (D - a) T
  by_cases d : Disjoint S T
  --> d : Disjoint S T
  · simpa [d] using sum_nonneg p
  --> d : ¬Disjoint S T
  have ⟨z, s, t⟩ := not_disjoint_iff.1 d
  --> z : Site;  s : z ∈ S;  t : z ∈ T
  obtain ⟨a, ha, a1, a2⟩ : ∃ a ≤ D, (a = 0 ∨ a ≤ (φ z).1) ∧ (D - a = 0 ∨ (D - a : ℕ) ≤ (φ' z).1) := ⟨min D (φ z).1.toNat, by rw [h]; /-> ⊢ min D (φ z).1.toNat ≤ D ∧ (min D (φ z).1.toNat = 0 ∨ ↑(min D (φ z).1.toNat) ≤ (φ z).1) ∧ (D - min D (φ z).1.toNat = 0 ∨ ↑(D - min D (φ z).1.toNat) ≤ ↑D - (φ z).1) -/ omega⟩
  grw [abs_of_nonneg (sub_nonneg.2 (pow_le_pow_of_le_one (by norm_num) (by norm_num) (card_union_le ..))), sub_le_self _ (by positivity),
    ← single_le_sum p (mem_range_succ_iff.2 ha), Hit, Hit, if_pos (a1.imp_right (⟨z, s, ·⟩)), if_pos (a2.imp_right (⟨z, t, ·⟩)), ← prod_const]
  --> ⊢ ∏ _x ∈ S ∪ T, 3 / 4 ≤ Qw φ a S * Cut φ D S * (Qw φ' (D - a) T * Cut φ' D T)
  simp only [Qw, Cut, wt_prod (@subset_union_left _ _ S T), wt_prod (@subset_union_right _ _ S T), ← prod_mul_distrib, h]
  --> ⊢ ∏ _x ∈ S ∪ T, 3 / 4 ≤ ∏ x ∈ S ∪ T, ((if x ∈ S ∧ 0 ≤ (φ x).1 ∧ (φ x).1 < ↑a then 3 / 4 else 1) * if x ∈ S ∧ ((φ x).1 < 0 ∨ ↑D < (φ x).1) then 7 / 8 else 1) * ((if x ∈ T ∧ 0 ≤ ↑D - (φ x).1 ∧ ↑D - (φ x).1 < ↑(D - a) then 3 / 4 else 1) * if x ∈ T ∧ (↑D - (φ x).1 < 0 ∨ ↑D < ↑D - (φ x).1) then 7 / 8 else 1)
  refine prod_le_prod (by norm_num) fun s _ => ?_
  --> s : Site;  x✝ : s ∈ S ∪ T
  --> ⊢ 3 / 4 ≤ ((if s ∈ S ∧ 0 ≤ (φ s).1 ∧ (φ s).1 < ↑a then 3 / 4 else 1) * if s ∈ S ∧ ((φ s).1 < 0 ∨ ↑D < (φ s).1) then 7 / 8 else 1) * ((if s ∈ T ∧ 0 ≤ ↑D - (φ s).1 ∧ ↑D - (φ s).1 < ↑(D - a) then 3 / 4 else 1) * if s ∈ T ∧ (↑D - (φ s).1 < 0 ∨ ↑D < ↑D - (φ s).1) then 7 / 8 else 1)
  clear * - ha
  split_ifs <;> first | omega | norm_num

theorem cov_dep {σ : R} (h0 : Ex σ = 0) (h2 : Ex (σ * σ) ≤ 6.25) (hσ : σ ∈ Dep fun s => a ≤ (φ s).1) (ha : a ≤ D) (S) : |Ex (σ * frs S)| ≤ 2.5 * Hit φ D a S := by
  have m (p) [DecidablePred p] : frs (S.filter p) ∈ Dep p := prod_mem fun _ h => Dep.site (mem_filter.1 h).2
  rw [frs, ← prod_filter_mul_prod_filter_not _ fun s => a ≤ (φ s).1, ← mul_assoc, ← frs, ← frs, Ex_mul (mul_mem hσ (m _)) (m _) (by simp), Hit]
  --> ⊢ |Ex (σ * frs ({s ∈ S | ↑a ≤ (φ s).1})) * Ex (frs ({x ∈ S | ¬↑a ≤ (φ x).1}))| ≤ 2.5 * if a = 0 ∨ ∃ s ∈ S, ↑a ≤ (φ s).1 then Qw φ a S * Cut φ D S else 0
  split_ifs with c; swap
  --> c : ¬(a = 0 ∨ ∃ s ∈ S, ↑a ≤ (φ s).1)
  --> ⊢ |Ex (σ * frs ({s ∈ S | ↑a ≤ (φ s).1})) * Ex (frs ({x ∈ S | ¬↑a ≤ (φ x).1}))| ≤ 2.5 * 0
  · rw [filter_eq_empty_iff.2 (by grind)]; /-> ⊢ |Ex (σ * frs ∅) * Ex (frs ({x ∈ S | ¬↑a ≤ (φ x).1}))| ≤ 2.5 * 0 -/ simp [frs, h0]
  --> c : a = 0 ∨ ∃ s ∈ S, ↑a ≤ (φ s).1
  --> ⊢ |Ex (σ * frs ({s ∈ S | ↑a ≤ (φ s).1})) * Ex (frs ({x ∈ S | ¬↑a ≤ (φ x).1}))| ≤ 2.5 * (Qw φ a S * Cut φ D S)
  have k (T) : |Ex (σ * frs T)| ≤ 2.5 * (7 / 8) ^ #T := by
    refine abs_le_of_sq_le_sq ?_ (by positivity)
    --> ⊢ Ex (σ * frs T) ^ 2 ≤ (2.5 * (7 / 8) ^ #T) ^ 2
    grw [Ex_cs, frs_union, union_self, Ex_frs, h2, mul_pow, pow_right_comm]; /-> ⊢ 6.25 * (3 / 4) ^ #T ≤ 2.5 ^ 2 * ((7 / 8) ^ 2) ^ #T -/ gcongr <;> norm_num
  grw [abs_mul, k, Ex_frs, abs_of_pos (by positivity), mul_assoc]
  --> ⊢ 2.5 * ((7 / 8) ^ #({s ∈ S | ↑a ≤ (φ s).1}) * (3 / 4) ^ #({x ∈ S | ¬↑a ≤ (φ x).1})) ≤ 2.5 * (Qw φ a S * Cut φ D S)
  gcongr _ * ?_
  --> ⊢ (7 / 8) ^ #({s ∈ S | ↑a ≤ (φ s).1}) * (3 / 4) ^ #({x ∈ S | ¬↑a ≤ (φ x).1}) ≤ Qw φ a S * Cut φ D S
  simp only [Qw, Cut, wt, ← prod_const, prod_filter, ← prod_mul_distrib]
  --> ⊢ (∏ x ∈ S, (if ↑a ≤ (φ x).1 then 7 / 8 else 1) * if ¬↑a ≤ (φ x).1 then 3 / 4 else 1) ≤ ∏ x ∈ S, (if 0 ≤ (φ x).1 ∧ (φ x).1 < ↑a then 3 / 4 else 1) * if (φ x).1 < 0 ∨ ↑D < (φ x).1 then 7 / 8 else 1
  refine prod_le_prod (fun _ _ => by positivity) fun s _ => ?_
  --> s : Site;  x✝ : s ∈ S
  --> ⊢ ((if ↑a ≤ (φ s).1 then 7 / 8 else 1) * if ¬↑a ≤ (φ s).1 then 3 / 4 else 1) ≤ (if 0 ≤ (φ s).1 ∧ (φ s).1 < ↑a then 3 / 4 else 1) * if (φ s).1 < 0 ∨ ↑D < (φ s).1 then 7 / 8 else 1
  clear c; split_ifs <;> first | omega | norm_num

def nm (x : Site) : ℕ := max x.1.natAbs x.2.natAbs

theorem frame (x : Site) : ∃ φ φ', Fr φ ∧ Fr φ' ∧ (φ x).1 = nm x ∧ ∀ s, (φ' s).1 = nm x - (φ s).1 ∧ (φ s).1.natAbs ≤ nm s := by
  have neg {φ} (c : Site) : Fr φ → Fr (c - φ ·) := fun ⟨π, b, F⟩ => ⟨π ∘ ![1, 0, 3, 2], b.comp (by decide), fun x e => by
    --> φ : Site → Site;  c : Site;  x✝ : Fr φ;  π : Fin 4 → Fin 4;  b : Function.Bijective π
    --> F : ∀ (x : Site) (e : Fin 4), φ (x + step (π e)) = φ x + step e;  e : Fin 4
    --> ⊢ (fun x => c - φ x) (x + step ((π ∘ ![1, 0, 3, 2]) e)) = (fun x => c - φ x) x + step e
    simp only [Function.comp, F, (by decide : ∀ e, step (![1, 0, 3, 2] e) = -step e)]; /-> ⊢ c - (φ x + -step e) = c - φ x + step e -/ ring⟩
  suffices ∃ φ, Fr φ ∧ (φ x).1 = nm x ∧ ∀ s, (φ s).1.natAbs ≤ nm s from
    let ⟨φ, F, a, b⟩ := this; ⟨φ, _, F, neg (nm x, 0) F, a, fun s => ⟨rfl, b s⟩⟩
  --> ⊢ ∃ φ, Fr φ ∧ (φ x).1 = ↑(nm x) ∧ ∀ (s : Site), (φ s).1.natAbs ≤ nm s
  have a : Fr id := ⟨id, by simp⟩
  have b : Fr .swap := ⟨![2, 3, 0, 1], by decide, fun x e => congrArg (x.swap + ·) (a₁ := .swap _) (by revert e; /-> ⊢ ∀ (e : Fin 4), Prod.swap (step (![2, 3, 0, 1] e)) = step e -/ decide)⟩
  unfold nm
  --> ⊢ ∃ φ, Fr φ ∧ (φ x).1 = ↑(max x.1.natAbs x.2.natAbs) ∧ ∀ (s : Site), (φ s).1.natAbs ≤ max s.1.natAbs s.2.natAbs
  obtain h | h | h | h : x.2.natAbs ≤ x.1 ∨ x.2.natAbs ≤ -x.1 ∨ x.1.natAbs ≤ x.2 ∨ x.1.natAbs ≤ -x.2 := by omega
  on_goal 1 => refine ⟨_, a, ?_⟩
  on_goal 2 => refine ⟨_, neg 0 a, ?_⟩
  on_goal 3 => refine ⟨_, b, ?_⟩
  on_goal 4 => refine ⟨_, neg 0 b, ?_⟩
  --> ⊢ (id x).1 = ↑(max x.1.natAbs x.2.natAbs) ∧ ∀ (s : Site), (id s).1.natAbs ≤ max s.1.natAbs s.2.natAbs
  all_goals exact ⟨by dsimp; omega, by simp⟩

theorem decay (hr : reach 12 20 20 20 0 < 1048576) {σ : R} (h0 : Ex σ = 0) (h2 : Ex (σ * σ) ≤ 6.25) (hσ : σ ∈ Dep (nm · ≤ 20)) (n k) (hx : k + 93 ≤ nm x) :
    |Ex (σ * sh x (life n))| ≤ 3e-16 * 0.6 ^ k ∧ |Ex (life n * sh x (life n)) - Ex (life n) * Ex (life n)| ≤ 3e-16 * 0.6 ^ k := by
  obtain ⟨φ, φ', F, F', e, h⟩ := frame x
  --> φ φ' : Site → Site;  F : Fr φ;  F' : Fr φ';  e : (φ x).1 = ↑(nm x)
  --> h : ∀ (s : Site), (φ' s).1 = ↑(nm x) - (φ s).1 ∧ (φ s).1.natAbs ≤ nm s
  obtain ⟨j, hj, d⟩ : ∃ j, k ≤ j ∧ nm x = j + 93 := ⟨nm x - 93, by omega⟩
  have e0 : (φ 0).1 = 0 := by simpa [nm] using (h 0).2
  have e1 : (φ' x).1 = 0 := by simp [h, e]
  have q (c : ℝ) (hc : 50 ≤ c) : j + c ≤ c * (1 + 0.02) ^ j := by grw [← one_add_mul_le_pow (by norm_num)]; /-> ⊢ ↑j + c ≤ c * (1 + ↑j * 2e-2) -/ nlinarith only [hc, j.cast_nonneg (α := ℝ)]
  have q1 : (nm x + 16 : ℝ) ≤ 109 * (1 + 0.02) ^ j := by rify at d; /-> d : ↑(nm x) = ↑j + 93 -/ linarith [q 109 (by norm_num)]
  have q2 : (nm x + 1 : ℕ) ≤ 94 * (1 + 0.02 : ℝ) ^ j := by rify at d ⊢; /-> d : ↑(nm x) = ↑j + 93  ⊢ ↑(nm x) + 1 ≤ 94 * (1 + 2e-2) ^ j -/ linarith [q 94 (by norm_num)]
  have l (y : ℝ) (h : 0 ≤ y ∧ y ≤ 0.6) : y ^ j ≤ 0.6 ^ k := (pow_le_pow_left₀ h.1 h.2 _).trans (pow_le_pow_of_le_one (by norm_num) (by norm_num) hj)
  constructor
  --> ⊢ |Ex (σ * (sh x) (life n))| ≤ 3e-16 * 0.6 ^ k
  · grw [Wk_abs (I := {j + 73}) (c := fun _ => 2.5) (ψ := Hit φ' (nm x)), sum_singleton, F'.hit hr n (by omega) e1, q1,
      ← l ((1 + 0.02) ^ 2 * 0.534) (by norm_num)]
    --> ⊢ 2.5 * (2 / 3 * (109 * (1 + 2e-2) ^ j) ^ 2 * 0.534 ^ (j + 73)) ≤ 3e-16 * ((1 + 2e-2) ^ 2 * 0.534) ^ j
    · simp only [mul_pow, pow_add, pow_right_comm _ 2 j]; field_simp; /-> ⊢ 2.5 * 2 * 109 ^ 2 * 0.534 ^ 73 ≤ 3 * 3e-16 -/ norm_num
    --> ⊢ ∀ (S : Finset Site), |Ex (σ * frs S)| ≤ ∑ i ∈ {j + 73}, 2.5 * Hit φ' (nm x) i S
    · simpa using cov_dep (φ := φ') (a := j + 73) (D := nm x) h0 h2 (Dep.mono hσ fun s _ => by have := h s; omega) (by omega)
  --> ⊢ |Ex (life n * (sh x) (life n)) - Ex (life n) * Ex (life n)| ≤ 3e-16 * 0.6 ^ k
  have cv (f g : R) : Ex ((f - Ex f • 1) * g) = Ex (g * f) - Ex g * Ex f := by simp [mul_sub, mul_comm]
  have := Wk_abs (I := range (nm x + 1)) (c := fun a => Wk (Hit φ' (nm x) (nm x - a)) n ∅ x) (ψ := Hit φ (nm x))
    (f := sh x (life n) - Ex (sh x (life n)) • 1) (fun S => by
      --> S : Finset Site
      --> ⊢ |Ex (((sh x) (life n) - Ex ((sh x) (life n)) • 1) * frs S)| ≤ ∑ i ∈ range (nm x + 1), Wk (Hit φ' (nm x) (nm x - i)) n ∅ x * Hit φ (nm x) i S
      have := Wk_abs (f := frs S - Ex (frs S) • 1) (fun T => le_of_eq_of_le (by rw [cv, mul_comm, mul_comm (Ex _)]) (cov_frs (fun s => (h s).1) S T)) n x
      --> this : |Ex ((frs S - Ex (frs S) • 1) * (sh x) (life n))| ≤ ∑ i ∈ range (nm x + 1), Hit φ (nm x) i S * Wk (Hit φ' (nm x) (nm x - i)) n ∅ x
      rw [cv] at this ⊢; simpa only [mul_comm] using this) n 0
  --> this : |Ex (((sh x) (life n) - Ex ((sh x) (life n)) • 1) * (sh 0) (life n))| ≤ ∑ i ∈ range (nm x + 1), Wk (Hit φ' (nm x) (nm x - i)) n ∅ x * Wk (Hit φ (nm x) i) n ∅ 0
  rw [cv, sh_zero, Ex_sh] at this
  --> this : |Ex (life n * (sh x) (life n)) - Ex (life n) * Ex (life n)| ≤ …
  grw [this, sum_le_card_nsmul _ _ ((2 / 3 * (nm x + 16 : ℝ) ^ 2) ^ 2 * 0.534 ^ (j + 93)), card_range, nsmul_eq_mul, q1, q2, ← l ((1 + 0.02) ^ 5 * 0.534) (by norm_num)]
  --> ⊢ 94 * (1 + 2e-2) ^ j * ((2 / 3 * (109 * (1 + 2e-2) ^ j) ^ 2) ^ 2 * 0.534 ^ (j + 93)) ≤ 3e-16 * ((1 + 2e-2) ^ 5 * 0.534) ^ j
  · simp only [mul_pow, pow_add, pow_right_comm _ 5 j]; field_simp; /-> ⊢ 94 * 2 ^ 2 * 109 ^ 4 * 0.534 ^ 93 ≤ 3 ^ 2 * 3e-16 -/ norm_num
  --> ⊢ ∀ x_1 ∈ range (nm x + 1), Wk (Hit φ' (nm x) (nm x - x_1)) n ∅ x * Wk (Hit φ (nm x) x_1) n ∅ 0 ≤ (2 / 3 * (↑(nm x) + 16) ^ 2) ^ 2 * 0.534 ^ (j + 93)
  · intro a ha
    --> a : ℕ;  ha : a ∈ range (nm x + 1)
    --> ⊢ Wk (Hit φ' (nm x) (nm x - a)) n ∅ x * Wk (Hit φ (nm x) a) n ∅ 0 ≤ …
    rw [mem_range] at ha
    --> ha : a < nm x + 1
    refine (mul_le_mul (F'.hit hr n (by omega) e1) (F.hit hr n (by omega) e0) (Wk_nonneg Hit_nonneg ..) (by positivity)).trans_eq ?_
    --> ⊢ 2 / 3 * (↑(nm x) + 16) ^ 2 * 0.534 ^ (nm x - a) * (2 / 3 * (↑(nm x) + 16) ^ 2 * 0.534 ^ a) = …
    rw [show j + 93 = nm x - a + a by omega]; /-> ⊢ … = (2 / 3 * (↑(nm x) + 16) ^ 2) ^ 2 * 0.534 ^ (nm x - a + a) -/ ring

end Tr
end
end

section -- U.Torus

/-! The upper bound.  With `u` the lifetime and `K` the Green function of a torus, `σ - Δu` has nonnegative `K`-energy. -/
open Problem Finset Numerics Real
noncomputable section
namespace Tr
variable {f g h : R} {G : Site → ℝ}

def Loc (f : R) : Prop := ∃ r, f ∈ Dep (nm · ≤ r)

theorem Loc.sub : Loc f → Loc g → Loc (f - g) :=
  fun ⟨a, f⟩ ⟨b, g⟩ => ⟨a + b, sub_mem (Dep.mono f (by omega)) (Dep.mono g (by omega))⟩

theorem Loc.P : Loc f → Loc (P f) := fun ⟨a, f⟩ => ⟨a + 1, P_def _ ▸ Subalgebra.smul_mem _ (sum_mem fun e _ => Dep.mono (Dep.sh f _) fun s => by
  --> ⊢ nm (s - step e) ≤ a → nm s ≤ a + 1
  have : nm (step e) = 1 := by revert e; /-> ⊢ ∀ e ∈ univ, nm (step e) = 1 -/ decide
  dsimp [nm] at *; omega) _⟩

theorem Loc.fin : Loc f → Loc g → Ex f = 0 → ∃ T : Finset Site, ∀ x ∉ T, Ex (f * sh x g) = 0 :=
  fun ⟨a, f⟩ ⟨b, g⟩ h => ⟨(range (a + b + 1)).biUnion box, fun x hx => by
    --> ⊢ Ex (f✝ * (sh x) g✝) = 0
    simp only [mem_biUnion, Int.mem_box, exists_eq_right', mem_range] at hx
    --> hx : ¬max x.1.natAbs x.2.natAbs < a + b + 1
    rw [Ex_mul f (Dep.sh g x) fun s => by dsimp [nm]; omega, h, zero_mul]⟩

theorem Loc.sum (a : Loc f) (b : Loc g) (h : Ex f = 0) (G : Site → ℝ) : Summable fun x => G x * Ex (f * sh x g) :=
  let ⟨T, h⟩ := a.fin b h; summable_of_ne_finset_zero (s := T) fun x hx => by simp [h x hx]

theorem pd_sum {T : Finset Site} (hT : ∀ x ∉ T, G x = 0) (h : ∀ S : Finset Site, 0 ≤ ∑ x ∈ S, ∑ y ∈ S, G (y - x)) : 0 ≤ ∑' x, G x := by
  have l (k : ℕ) : Filter.Tendsto (fun n : ℕ => ((n - k : ℕ) / n : ℝ)) .atTop (nhds 1) :=
    (Filter.tendsto_add_atTop_iff_nat k).1 (by simpa using tendsto_natCast_div_add_atTop _)
  have := tendsto_finsetSum T fun z _ => ((l z.1.natAbs).mul (l z.2.natAbs)).mul_const (G z)
  --> this : Filter.Tendsto (fun b => ∑ c ∈ T, ↑(b - c.1.natAbs) / ↑b * (↑(b - c.2.natAbs) / ↑b) * G c) Filter.atTop (nhds (∑ c ∈ T, 1 * 1 * G c))
  simp only [one_mul] at this
  --> this : Filter.Tendsto … Filter.atTop (nhds (∑ x ∈ T, G x))
  rw [tsum_eq_sum hT]
  --> ⊢ 0 ≤ ∑ b ∈ T, G b
  refine ge_of_tendsto' this fun n => (div_nonneg (h (Ico (0 : ℤ) n ×ˢ Ico (0 : ℤ) n)) (sq_nonneg (n : ℝ))).trans_eq ?_
  --> n : ℕ
  --> ⊢ (∑ x ∈ Ico 0 ↑n ×ˢ Ico 0 ↑n, ∑ y ∈ Ico 0 ↑n ×ˢ Ico 0 ↑n, G (y - x)) / ↑n ^ 2 = ∑ c ∈ T, ↑(n - c.1.natAbs) / ↑n * (↑(n - c.2.natAbs) / ↑n) * G c
  have e (S : Finset Site) (x) : ∑ y ∈ S, G (y - x) = ∑ z ∈ T, if z + x ∈ S then G z else 0 := by
    rw [← sum_filter]; refine sum_bij_ne_zero (fun y _ _ => y - x) (fun y a b => by simpa [a] using not_imp_comm.1 (hT _) b) (by simp)
      (fun z a b => ⟨z + x, (mem_filter.1 a).2, by simpa, by simp⟩) (by simp)
  simp only [e]
  --> ⊢ (∑ x ∈ Ico 0 ↑n ×ˢ Ico 0 ↑n, ∑ z ∈ T, if z + x ∈ Ico 0 ↑n ×ˢ Ico 0 ↑n then G z else 0) / ↑n ^ 2 = …
  rw [sum_comm, sum_div]
  --> ⊢ ∑ i ∈ T, (∑ x ∈ Ico 0 ↑n ×ˢ Ico 0 ↑n, if i + x ∈ Ico 0 ↑n ×ˢ Ico 0 ↑n then G i else 0) / ↑n ^ 2 = …
  refine sum_congr rfl fun z _ => ?_
  --> z : Site;  x✝ : z ∈ T
  --> ⊢ (∑ x ∈ Ico 0 ↑n ×ˢ Ico 0 ↑n, if z + x ∈ Ico 0 ↑n ×ˢ Ico 0 ↑n then G z else 0) / ↑n ^ 2 = ↑(n - z.1.natAbs) / ↑n * (↑(n - z.2.natAbs) / ↑n) * G z
  have c (z : ℤ) : #(Ico (max 0 (-z)) (min n (n - z))) = n - z.natAbs := by rw [Int.card_Ico]; /-> ⊢ (min (↑n) (↑n - z) - max 0 (-z)).toNat = n - z.natAbs -/ omega
  rw [← sum_filter, show filter _ _ = Ico (max 0 (-z.1)) (min n (n - z.1)) ×ˢ Ico (max 0 (-z.2)) (min n (n - z.2)) by ext; simp; /-> a✝ : ℤ × ℤ  ⊢ ((0 ≤ a✝.1 ∧ a✝.1 < ↑n) ∧ 0 ≤ a✝.2 ∧ a✝.2 < ↑n) ∧ (0 ≤ z.1 + a✝.1 ∧ z.1 + a✝.1 < ↑n) ∧ 0 ≤ z.2 + a✝.2 ∧ z.2 + a✝.2 < ↑n ↔ ((0 ≤ a✝.1 ∧ -z.1 ≤ a✝.1) ∧ a✝.1 < ↑n ∧ a✝.1 < ↑n - z.1) ∧ (0 ≤ a✝.2 ∧ -z.2 ≤ a✝.2) ∧ a✝.2 < ↑n ∧ a✝.2 < ↑n - z.2 -/ omega,
    sum_const, card_product, c, c, nsmul_eq_mul, Nat.cast_mul]; /-> ⊢ ↑(n - z.1.natAbs) * ↑(n - z.2.natAbs) * G z / ↑n ^ 2 = ↑(n - z.1.natAbs) / ↑n * (↑(n - z.2.natAbs) / ↑n) * G z -/ ring

def BK (G : Site → ℝ) (f g : R) : ℝ := ∑' x, G x * Ex (f * sh x g)

theorem Loc.wave (l : Loc f) (h0 : Ex f = 0) (a b : ℝ) : 0 ≤ BK (fun x => cos (a * x.1) * cos (b * x.2)) f f := by
  obtain ⟨T, hT⟩ := l.fin l h0
  --> T : Finset Site;  hT : ∀ x ∉ T, Ex (f * (sh x) f) = 0
  have k (θ : Site → ℝ) (hθ : ∀ x y, θ (y - x) = θ y - θ x) : 0 ≤ BK (fun x => cos (θ x)) f f := by
    refine pd_sum (T := T) (fun x hx => by simp [hT x hx]) fun S =>
      (add_nonneg (Ex_sq (∑ x ∈ S, cos (θ x) • sh x f)) (Ex_sq (∑ x ∈ S, sin (θ x) • sh x f))).trans_eq ?_
    --> S : Finset Site
    --> ⊢ Ex ((∑ x ∈ S, cos (θ x) • (sh x) f) * ∑ x ∈ S, cos (θ x) • (sh x) f) + Ex ((∑ x ∈ S, sin (θ x) • (sh x) f) * ∑ x ∈ S, sin (θ x) • (sh x) f) = ∑ x ∈ S, ∑ y ∈ S, (fun x => cos (θ x)) (y - x) * Ex (f * (sh (y - x)) f)
    simp only [sum_mul_sum, map_sum, ← sum_add_distrib]
    --> ⊢ ∑ x ∈ S, ∑ x_1 ∈ S, (Ex (cos (θ x) • (sh x) f * cos (θ x_1) • (sh x_1) f) + Ex (sin (θ x) • (sh x) f * sin (θ x_1) • (sh x_1) f)) = ∑ x ∈ S, ∑ x_1 ∈ S, cos (θ (x_1 - x)) * Ex (f * (sh (x_1 - x)) f)
    congr! 2 with x _ y
    --> x : Site;  a✝¹ : x ∈ S;  y : Site;  a✝ : y ∈ S
    --> ⊢ Ex (cos (θ x) • (sh x) f * cos (θ y) • (sh y) f) + Ex (sin (θ x) • (sh x) f * sin (θ y) • (sh y) f) = cos (θ (y - x)) * Ex (f * (sh (y - x)) f)
    rw [← Ex_sh x (f * _), hθ, cos_sub]; simp [sh_sh]; /-> ⊢ cos (θ y) * (cos (θ x) * Ex ((sh x) f * (sh y) f)) + sin (θ y) * (sin (θ x) * Ex ((sh x) f * (sh y) f)) = (cos (θ y) * cos (θ x) + sin (θ y) * sin (θ x)) * Ex ((sh x) f * (sh y) f) -/ ring
  refine (div_nonneg (add_nonneg (k (fun x => a * x.1 - b * x.2) fun _ _ => by simp; ring) (k (fun x => a * x.1 + b * x.2) fun _ _ => by simp; ring)) two_pos.le).trans_eq ?_
  --> ⊢ (BK (fun x => cos (a * ↑x.1 - b * ↑x.2)) f f + BK (fun x => cos (a * ↑x.1 + b * ↑x.2)) f f) / 2 = …
  rw [BK, BK, ← (l.sum l h0 _).tsum_add (l.sum l h0 _), ← tsum_div_const]
  --> ⊢ ∑' (x : Site), (cos (a * ↑x.1 - b * ↑x.2) * Ex (f * (sh x) f) + cos (a * ↑x.1 + b * ↑x.2) * Ex (f * (sh x) f)) / 2 = …
  exact tsum_congr fun x => by rw [cos_add, cos_sub]; /-> x : Site  ⊢ ((cos (a * ↑x.1) * cos (b * ↑x.2) + sin (a * ↑x.1) * sin (b * ↑x.2)) * Ex (f * (sh x) f) + (cos (a * ↑x.1) * cos (b * ↑x.2) - sin (a * ↑x.1) * sin (b * ↑x.2)) * Ex (f * (sh x) f)) / 2 = … x * Ex (f * (sh x) f) -/ ring

def Lap (G : Site → ℝ) (x : Site) : ℝ := G x - (∑ e, G (x - step e)) / 4

theorem Loc.lap (a : Loc f) (b : Loc g) (h : Ex f = 0) : BK G f (g - Tr.P g) = BK (Lap G) f g := by
  have s (G) := (a.sum b h G).hasSum
  --> s : ∀ (G : Site → ℝ), HasSum (fun x => G x * Ex (f * (sh x) g)) (∑' (b : Site), G b * Ex (f * (sh b) g))
  have u := (s G).sub ((hasSum_sum (s := univ) fun e _ => s (G <| · - step e)).div_const 4)
  --> u : HasSum (fun b => G b * Ex (f * (sh b) g) - (∑ i, G (b - step i) * Ex (f * (sh b) g)) / 4) (∑' (b : Site), G b * Ex (f * (sh b) g) - (∑ i, ∑' (b : Site), G (b - step i) * Ex (f * (sh b) g)) / 4)
  have v := (s G).sub ((hasSum_sum (s := univ) fun e _ => (Equiv.addRight (step e)).hasSum_iff.2 (s (G <| · - step e))).div_const 4)
  --> v : HasSum (fun b => G b * Ex (f * (sh b) g) - (∑ i, ((fun x => G (x - step i) * Ex (f * (sh x) g)) ∘ ⇑(Equiv.addRight (step i))) b) / 4) (∑' (b : Site), G b * Ex (f * (sh b) g) - (∑ i, ∑' (b : Site), G (b - step i) * Ex (f * (sh b) g)) / 4)
  refine ((tsum_congr fun x => ?_).trans v.tsum_eq).trans (u.tsum_eq.symm.trans (tsum_congr fun x => ?_))
  --> x : Site
  --> ⊢ G x * Ex (f * (sh x) (g - Tr.P g)) = G x * Ex (f * (sh x) g) - (∑ i, ((fun x => G (x - step i) * Ex (f * (sh x) g)) ∘ ⇑(Equiv.addRight (step i))) x) / 4
  · simp [mul_sub, Ex_shP, ← mul_sum, mul_div_assoc]
  --> x : Site
  --> ⊢ G x * Ex (f * (sh x) g) - (∑ i, G (x - step i) * Ex (f * (sh x) g)) / 4 = Lap G x * Ex (f * (sh x) g)
  · rw [Lap, ← sum_mul]; /-> ⊢ G x * Ex (f * (sh x) g) - (∑ i, G (x - step i)) * Ex (f * (sh x) g) / 4 = (G x - (∑ e, G (x - step e)) / 4) * Ex (f * (sh x) g) -/ ring

def ang (i : ℕ) : ℝ := π * (2 * i + 1) / 94
def den (i j : ℕ) : ℝ := 4418 * (2 - cos (ang i) - cos (ang j))
def Kt (x : Site) : ℝ := ∑ i ∈ range 94, ∑ j ∈ range 94, cos (ang i * x.1) * cos (ang j * x.2) / den i j

theorem den_pos {i} (h : i ∈ range 94) (j) : 0 < den i j := by
  have h : (i : ℝ) ≤ 93 := mod_cast mem_range_succ_iff.1 h
  have p : 0 < ang i := by unfold ang; /-> ⊢ 0 < π * (2 * ↑i + 1) / 94 -/ positivity
  have := (cos_le_one _).lt_of_ne (mt (cos_eq_one_iff_of_lt_of_lt (by linarith [pi_pos]) (by grw [ang, h]; linarith [pi_pos])).1 p.ne')
  --> this : cos (ang i) < 1
  unfold den; /-> ⊢ 0 < 4418 * (2 - cos (ang i) - cos (ang j)) -/ linarith [cos_le_one (ang j)]

theorem Loc.pos (l : Loc f) (h0 : Ex f = 0) : 0 ≤ BK Kt f f := by
  refine le_of_le_of_eq (sum_nonneg fun i hi => sum_nonneg fun j _ => div_nonneg (l.wave h0 (ang i) (ang j)) (den_pos hi j).le)
    ((hasSum_sum fun i _ => hasSum_sum (s := range 94) fun j _ => (l.sum l h0 _).hasSum.div_const _).tsum_eq.symm.trans ?_)
  --> ⊢ ∑' (b : Site), ∑ i ∈ range 94, ∑ i_1 ∈ range 94, cos (ang i * ↑b.1) * cos (ang i_1 * ↑b.2) * Ex (f * (sh b) f) / den i i_1 = BK Kt f f
  simp only [BK, Kt, sum_mul, div_mul_eq_mul_div]

def comb (u : ℤ) : ℝ := (∑ i ∈ range 94, cos (ang i * u)) / 94

theorem Lap_Kt (x) : Lap Kt x = comb x.1 * comb x.2 := by
  simp only [Lap, Kt, comb, sum_comm (s := univ), sum_div (range _), sum_mul_sum, ← sum_sub_distrib]
  --> ⊢ ∑ x_1 ∈ range 94, ∑ x_2 ∈ range 94, (cos (ang x_1 * ↑x.1) * cos (ang x_2 * ↑x.2) / den x_1 x_2 - (∑ x_3, cos (ang x_1 * ↑(x - step x_3).1) * cos (ang x_2 * ↑(x - step x_3).2) / den x_1 x_2) / 4) = ∑ i ∈ range 94, ∑ j ∈ range 94, cos (ang i * ↑x.1) / 94 * (cos (ang j * ↑x.2) / 94)
  refine sum_congr rfl fun i hi => sum_congr rfl fun j _ => ?_
  --> i : ℕ;  hi : i ∈ range 94;  j : ℕ;  x✝ : j ∈ range 94
  --> ⊢ cos (ang i * ↑x.1) * cos (ang j * ↑x.2) / den i j - (∑ x_1, cos (ang i * ↑(x - step x_1).1) * cos (ang j * ↑(x - step x_1).2) / den i j) / 4 = …
  rw [← sum_div, div_right_comm, ← sub_div, div_eq_iff (den_pos hi j).ne']
  --> ⊢ … - (∑ i_1, cos (ang i * ↑(x - step i_1).1) * cos (ang j * ↑(x - step i_1).2)) / 4 = … * den i j
  simp [den, Fin.sum_univ_four, step, mul_add, mul_sub, cos_add, cos_sub]; ring

theorem comb_le (u) : |comb u| ≤ if 94 ∣ u then 1 else 0 := by
  split_ifs with h
  --> h : 94 ∣ u  ⊢ |comb u| ≤ 1
  · grw [comb, abs_div, abs_sum_le_sum_abs, sum_le_card_nsmul _ _ 1 fun _ _ => abs_cos_le_one _]; /-> ⊢ #(range 94) • 1 / |94| ≤ 1 -/ simp
  --> h : ¬94 ∣ u  ⊢ |comb u| ≤ 0
  simp only [comb, show ∀ i, ang i * u = π * u / 47 * i + π * u / 94 from fun _ => by rw [ang]; /-> x✝ : ℕ  ⊢ π * (2 * ↑x✝ + 1) / 94 * ↑u = π * ↑u / 47 * ↑x✝ + π * ↑u / 94 -/ ring]
  --> ⊢ |(∑ x ∈ range 94, cos (π * ↑u / 47 * ↑x + π * ↑u / 94)) / 94| ≤ 0
  rw [Real.sum_cos _ fun k e => h ⟨k, by field_simp at e; rify; linarith⟩, show (94 : ℕ) * (π * u / 47) / 2 = u * π by push_cast; ring, sin_int_mul_pi]
  --> ⊢ |0 * cos ((↑94 - 1) * (π * ↑u / 47) / 2 + π * ↑u / 94) / sin (π * ↑u / 47 / 2) / 94| ≤ 0
  simp

theorem images (s : Summable fun x => Lap Kt x * G x) (h : ∀ x k, nm x = k + 94 → |G x| ≤ 12e-16 * 0.6 ^ k) : G 0 ≤ ∑' x, Lap Kt x * G x + 1e-14 := by
  refine sub_le_iff_le_add.1 (ge_of_tendsto s.hasSum ((Filter.eventually_ge_atTop {0}).mono fun T hT => ?_))
  --> T : Finset Site;  hT : {0} ⊆ T  ⊢ G 0 - 1e-14 ≤ ∑ b ∈ T, (fun x => Lap Kt x * G x) b
  rw [← add_sum_erase _ _ (singleton_subset_iff.1 hT), show Lap Kt 0 = 1 by simp [Lap_Kt, comb]]
  --> ⊢ G 0 - 1e-14 ≤ 1 * G 0 + ∑ x ∈ T.erase 0, Lap Kt x * G x
  refine le_trans (b := G 0 + -1e-14) (by linarith) (add_le_add (by simp) (neg_le_of_abs_le ((abs_sum_le_sum_abs ..).trans ?_)))
  --> ⊢ ∑ i ∈ T.erase 0, |Lap Kt i * G i| ≤ 1e-14
  have b (x) (hx : x ∈ T.erase 0) : |Lap Kt x * G x| ≤ if 94 ∣ x.1 ∧ 94 ∣ x.2 then 12e-14 * 0.01 ^ (nm x / 94) else 0 := by
    grw [Lap_Kt, abs_mul, abs_mul, comb_le, comb_le, ite_zero_mul_ite_zero]
    --> ⊢ (if 94 ∣ x.1 ∧ 94 ∣ x.2 then 1 * 1 else 0) * |G x| ≤ …
    split_ifs with c; swap; /-> c : ¬(94 ∣ x.1 ∧ 94 ∣ x.2)  ⊢ 0 * |G x| ≤ 0 -/ simp
    --> c : 94 ∣ x.1 ∧ 94 ∣ x.2  ⊢ 1 * 1 * |G x| ≤ 12e-14 * 1e-2 ^ (nm x / 94)
    obtain ⟨j, e⟩ : ∃ j, nm x = 94 * j + 94 := ⟨nm x / 94 - 1, by have := ne_of_mem_erase hx; simp only [ne_eq, Prod.ext_iff] at this; dsimp [nm] at *; /-> h : ∀ (x : Site) (k : ℕ), max x.1.natAbs x.2.natAbs = k + 94 → |G x| ≤ 12e-16 * 0.6 ^ k;  this : ¬(x.1 = 0 ∧ x.2 = 0)  ⊢ max x.1.natAbs x.2.natAbs = 94 * (max x.1.natAbs x.2.natAbs / 94 - 1) + 94 -/ omega⟩
    grw [h x _ e, show nm x / 94 = j + 1 by omega, pow_mul, show (0.6 : ℝ) ^ 94 ≤ 0.01 by norm_num, pow_succ]; /-> ⊢ 1 * 1 * (12e-16 * 1e-2 ^ j) ≤ 12e-14 * (1e-2 ^ j * 1e-2) -/ linarith
  grw [sum_le_sum b, ← sum_filter, sum_comp (fun j : ℕ => (12e-14 * 0.01 ^ j : ℝ)) (nm · / 94)]
  --> ⊢ ∑ b ∈ image (fun x => nm x / 94) ({a ∈ T.erase 0 | 94 ∣ a.1 ∧ 94 ∣ a.2}), #({a ∈ {a ∈ T.erase 0 | 94 ∣ a.1 ∧ 94 ∣ a.2} | nm a / 94 = b}) • (12e-14 * 1e-2 ^ b) ≤ 1e-14
  refine le_trans (sum_le_sum fun j hj => ?_) ((sum_le_hasSum _ (fun _ _ => by positivity)
    ((hasSum_coe_mul_geometric_of_norm_lt_one (r := (0.01 : ℝ)) (by norm_num)).mul_left 96e-14)).trans (by norm_num))
  --> j : ℕ;  hj : j ∈ image (fun x => nm x / 94) ({a ∈ T.erase 0 | 94 ∣ a.1 ∧ 94 ∣ a.2})
  --> ⊢ #({a ∈ … | nm a / 94 = j}) • (12e-14 * 1e-2 ^ j) ≤ 96e-14 * (↑j * 1e-2 ^ j)
  have j0 : j ≠ 0 := by
    simp only [mem_image, mem_filter, mem_erase, ne_eq, Prod.ext_iff] at hj
    --> hj : ∃ a, ((¬(a.1 = 0.1 ∧ a.2 = 0.2) ∧ a ∈ T) ∧ 94 ∣ a.1 ∧ 94 ∣ a.2) ∧ nm a / 94 = j
    obtain ⟨x, h⟩ := hj; dsimp [nm] at h; /-> x : Site;  h : ((¬(x.1 = 0 ∧ x.2 = 0) ∧ x ∈ T) ∧ 94 ∣ x.1 ∧ 94 ∣ x.2) ∧ max x.1.natAbs x.2.natAbs / 94 = j -/ omega
  grw [nsmul_eq_mul, card_le_card_of_injOn (t := box j) fun x : Site => (x.1 / 94, x.2 / 94), Int.card_box j0]
  --> ⊢ ↑(8 * j) * (12e-14 * 1e-2 ^ j) ≤ 96e-14 * (↑j * 1e-2 ^ j)
  · push_cast; /-> ⊢ 8 * ↑j * (12e-14 * 1e-2 ^ j) ≤ 96e-14 * (↑j * 1e-2 ^ j) -/ linarith
  --> ⊢ Set.MapsTo (fun x => (x.1 / 94, x.2 / 94)) ↑… ↑(box j)
  · intro x; rw [mem_coe, mem_filter, mem_filter, mem_coe, Int.mem_box, nm]
    --> x : Site
    --> ⊢ (x ∈ T.erase 0 ∧ 94 ∣ x.1 ∧ 94 ∣ x.2) ∧ max x.1.natAbs x.2.natAbs / 94 = j → max ((fun x => (x.1 / 94, x.2 / 94)) x).1.natAbs ((fun x => (x.1 / 94, x.2 / 94)) x).2.natAbs = j
    rintro ⟨⟨-, ⟨u, a⟩, v, b⟩, rfl⟩; /-> u : ℤ;  a : x.1 = 94 * u;  v : ℤ;  b : x.2 = 94 * v;  hj : max x.1.natAbs x.2.natAbs / 94 ∈ image (fun x => nm x / 94) ({a ∈ T.erase 0 | 94 ∣ a.1 ∧ 94 ∣ a.2});  j0 : max x.1.natAbs x.2.natAbs / 94 ≠ 0  ⊢ … = max x.1.natAbs x.2.natAbs / 94 -/ simp [a, b, Int.natAbs_mul]
  --> ⊢ Set.InjOn (fun x => (x.1 / 94, x.2 / 94)) ↑({a ∈ {a ∈ T.erase 0 | 94 ∣ a.1 ∧ 94 ∣ a.2} | nm a / 94 = j})
  · intro x a y b; simp only [mem_coe, mem_filter, Prod.ext_iff] at a b ⊢; /-> x y : Site;  a : (x ∈ T.erase 0 ∧ 94 ∣ x.1 ∧ 94 ∣ x.2) ∧ nm x / 94 = j;  b : (y ∈ T.erase 0 ∧ 94 ∣ y.1 ∧ 94 ∣ y.2) ∧ nm y / 94 = j  ⊢ x.1 / 94 = y.1 / 94 ∧ x.2 / 94 = y.2 / 94 → x.1 = y.1 ∧ x.2 = y.2 -/ omega

theorem Kt_neg (x) : Kt (-x) = Kt x := by simp [Kt]

theorem upper_var (hr : reach 12 20 20 20 0 < 1048576) {σ : R} (h1 : free 0 * σ = free 0) (h0 : Ex σ = 0) (h2 : Ex (σ * σ) ≤ 6.25)
    (hσ : σ ∈ Dep (nm · ≤ 20)) : value ≤ BK Kt σ σ + 1e-14 := by
  refine le_of_tendsto' surv_sum.tendsto_sum_nat fun n => ?_
  --> n : ℕ  ⊢ ∑ i ∈ range n, Ex (sv i) ≤ BK Kt σ σ + 1e-14
  have d {x} := decay (x := x) hr h0 h2 hσ n
  --> d : ∀ {x : Site} (k : ℕ), k + 93 ≤ nm x → |Ex (σ * (sh x) (life n))| ≤ 3e-16 * 0.6 ^ k ∧ |Ex (life n * (sh x) (life n)) - Ex (life n) * Ex (life n)| ≤ 3e-16 * 0.6 ^ k
  have lu : Loc (life n) := by
    clear d
    induction n with
    --> ⊢ Loc (life 0)
    | zero => exact ⟨0, by simp [life]⟩
    | succ n ih =>
      --> ih : Loc (life n)  ⊢ Loc (life (n + 1))
      obtain ⟨r, h⟩ := ih.P
      --> r : ℕ;  h : P (life n) ∈ Dep fun x => nm x ≤ r
      have f : free 0 ∈ Dep (nm · ≤ r) := Dep.site r.zero_le
      exact ⟨r, by simpa [life, sum_range_succ', sv, mul_sum] using add_mem (mul_mem f h) f⟩
  have u1 := life_le n; have u2 := free_life n
  --> u1 : Ex (life n * (life n - P (life n))) ≤ Ex (life n);  u2 : free 0 * life n = life n
  rw [← map_sum, ← life]
  --> ⊢ Ex (life n) ≤ BK Kt σ σ + 1e-14
  generalize life n = u at *
  --> u : R
  --> d : ∀ {x : Site} (k : ℕ), k + 93 ≤ nm x → |Ex (σ * (sh x) u)| ≤ 3e-16 * 0.6 ^ k ∧ |Ex (u * (sh x) u) - Ex u * Ex u| ≤ 3e-16 * 0.6 ^ k
  --> lu : Loc u;  u1 : Ex (u * (u - P u)) ≤ Ex u;  u2 : free 0 * u = u  ⊢ Ex u ≤ BK Kt σ σ + 1e-14
  have ls : Loc σ := ⟨_, hσ⟩
  have ld := lu.sub lu.P
  --> ld : Loc (u - P u)
  have d0 : Ex (u - P u) = 0 := by simp [P_def, Ex_sh]
  have lt := (ls.sub (ld.sub ls))
  --> lt : Loc (σ - (u - P u - σ))
  have t0 : Ex (σ - (u - P u - σ)) = 0 := by simp only [map_sub Ex σ, map_sub Ex _ σ, d0, h0, sub_self]
  have a := images (lt.sum lu t0 _) fun x k e => by
    --> x : Site;  k : ℕ;  e : nm x = k + 94  ⊢ |Ex ((σ - (u - P u - σ)) * (sh x) u)| ≤ 12e-16 * 0.6 ^ k
    have b (e) := abs_le.1 (@d (x - step e) k (by have : nm (step e) = 1 := (by revert e; decide); dsimp [nm] at *; omega)).2
    --> b : ∀ (e : Fin 4), -(3e-16 * 0.6 ^ k) ≤ Ex (u * (sh (x - step e)) u) - Ex u * Ex u ∧ Ex (u * (sh (x - step e)) u) - Ex u * Ex u ≤ 3e-16 * 0.6 ^ k
    have c := @d x k (by omega)
    --> c : |Ex (σ * (sh x) u)| ≤ 3e-16 * 0.6 ^ k ∧ |Ex (u * (sh x) u) - Ex u * Ex u| ≤ 3e-16 * 0.6 ^ k
    have : Ex (P u * sh x u) = (∑ e, Ex (u * sh (x - step e) u)) / 4 := by
      rw [Ex_mul_sh, Ex_shP]; congr! 2; rw [Ex_mul_sh]; congr! 4; /-> x✝ : Fin 4;  a✝ : x✝ ∈ univ  ⊢ -(-x + step x✝) = x - step x✝ -/ ring
    simp only [sub_mul, map_sub, this, Fin.sum_univ_four, abs_le] at c ⊢
    --> c : (-(3e-16 * 0.6 ^ k) ≤ Ex (σ * (sh x) u) ∧ Ex (σ * (sh x) u) ≤ 3e-16 * 0.6 ^ k) ∧ -(3e-16 * 0.6 ^ k) ≤ Ex (u * (sh x) u) - Ex u * Ex u ∧ Ex (u * (sh x) u) - Ex u * Ex u ≤ 3e-16 * 0.6 ^ k
    --> ⊢ (long)
    constructor <;> linarith only [c.1.1, c.1.2, c.2.1, c.2.2, (b 0).1, (b 0).2, (b 1).1, (b 1).2, (b 2).1, (b 2).2, (b 3).1, (b 3).2]
  --> a : Ex ((σ - (u - P u - σ)) * (sh 0) u) ≤ ∑' (x : Site), Lap Kt x * Ex ((σ - (u - P u - σ)) * (sh x) u) + 1e-14
  rw [← BK, ← lt.lap lu t0, sh_zero, show (σ - (u - P u - σ)) * u = u + u - u * (u - P u) by
    linear_combination 2 * u * h1 + 2 * (1 - σ) * u2, map_sub, map_add] at a
  --> a : Ex u + Ex u - Ex (u * (u - P u)) ≤ BK Kt (σ - (u - P u - σ)) (u - P u) + 1e-14
  generalize u - P u = v at *
  --> v : R;  u1 : Ex (u * v) ≤ Ex u;  ld : Loc v;  d0 : Ex v = 0;  lt : Loc (σ - (v - σ))
  --> t0 : Ex (σ - (v - σ)) = 0;  a : Ex u + Ex u - Ex (u * v) ≤ BK Kt (σ - (v - σ)) v + 1e-14
  have b := (ls.sub ld).pos (by simp [h0, d0])
  --> b : 0 ≤ BK Kt (σ - v) (σ - v)
  have e {f g h} (a : Loc f) (b : Loc g) (c : Loc h) (z : Ex f = 0) : BK Kt f (g - h) = BK Kt f g - BK Kt f h := by
    simp only [BK, map_sub, mul_sub]; /-> ⊢ ∑' (x : Site), (Kt x * Ex (f * (sh x) g) - Kt x * Ex (f * (sh x) h)) = ∑' (x : Site), Kt x * Ex (f * (sh x) g) - ∑' (x : Site), Kt x * Ex (f * (sh x) h) -/ exact (a.sum b z _).tsum_sub (a.sum c z _)
  have s (f g) : BK Kt f g = BK Kt g f := by rw [BK, ← tsum_comp_neg]; /-> ⊢ ∑' (d : Site), Kt (-d) * Ex (f * (sh (-d)) g) = BK Kt g f -/ simp only [Kt_neg, ← Ex_mul_sh, BK]
  rw [e (ls.sub ld) ls ld (by simp [h0, d0]), s _ σ, s _ v, e ls ls ld h0, e ld ls ld d0] at b
  --> b : 0 ≤ BK Kt σ σ - BK Kt σ v - (BK Kt v σ - BK Kt v v)
  rw [s, e ld ls (ld.sub ls) d0, e ld ld ls d0] at a
  --> a : Ex u + Ex u - Ex (u * v) ≤ BK Kt v σ - (BK Kt v v - BK Kt v σ) + 1e-14
  linarith [s σ v]

end Tr
end
end

section -- U.Main



/-! The upper bound. -/
open Problem Finset Numerics
noncomputable section
namespace Tr
open Dag

theorem KK_eq (a y) : KK (Numerics.dist a 38) y = Kt (off a y) := by
  simp only [KK, Kt, KY, CX, ← ang.eq_1, mul_sum, Nat.cast_one, mul_one, ← den.eq_1, off, ← mul_div_assoc, Int.cast_natCast, Numerics.dist]
  --> ⊢ ∑ x ∈ range 94, ∑ x_1 ∈ range 94, Real.cos (ang x * ↑(a - 38 + (38 - a))) * Real.cos (ang x_1 * ↑y) / den x x_1 = ∑ x ∈ range 94, ∑ x_1 ∈ range 94, Real.cos (ang x * ↑(↑a - 38)) * Real.cos (ang x_1 * ↑y) / den x x_1
  congr! 3
  --> a✝¹ : x✝¹ ∈ range 94;  a✝ : x✝ ∈ range 94
  --> ⊢ Real.cos (ang x✝¹ * ↑(a - 38 + (38 - a))) * Real.cos (ang x✝ * ↑y) = Real.cos (ang x✝¹ * ↑(↑a - 38)) * Real.cos (ang x✝ * ↑y)
  rcases le_total a 38 with h | h
  --> h : a ≤ 38
  · rw [← Real.cos_neg, ← mul_neg]; /-> ⊢ Real.cos (ang x✝¹ * -↑(a - 38 + (38 - a))) * Real.cos (ang x✝ * ↑y) = … -/ simp [h]
  --> h : 38 ≤ a
  · simp [h]

theorem half_sum {g : Site → ℝ} (hn : ∀ z, g (-z) = g z) (h : ∀ z : Site, 38 < z.1.natAbs ∨ 40 < z.2 → g z = 0) :
    ∑' z, g z = ∑ y ∈ range 41, ∑ a ∈ range 77, (if y = 0 ∧ a < 38 then 0 else if y = 0 ∧ a = 38 then 1 else 2) * g (off a y) := by
  let f (z : Site) := (if z.2 < 0 ∨ z.2 = 0 ∧ z.1 < 0 then 0 else if z = 0 then 1 else 2) * g z
  have s : HasSum f (∑ z ∈ (range 41 ×ˢ range 77).image fun i => off i.2 i.1, f z) := hasSum_sum_of_ne_finset_zero fun z hz => by
    --> z : Site;  hz : z ∉ image (fun i => off i.2 i.1) (range 41 ×ˢ range 77)  ⊢ f z = 0
    contrapose! hz
    --> hz : f z ≠ 0  ⊢ z ∈ image (fun i => off i.2 i.1) (range 41 ×ˢ range 77)
    have a := mt (h z) (right_ne_zero_of_mul hz); have b := (ite_ne_left_iff.1 (left_ne_zero_of_mul hz)).1
    --> a : ¬(38 < z.1.natAbs ∨ 40 < z.2);  b : ¬(z.2 < 0 ∨ z.2 = 0 ∧ z.1 < 0)
    exact mem_image.2 ⟨(z.2.toNat, (z.1 + 38).toNat), by simp only [mem_product, mem_range]; omega, by clear hz hn h; /-> ⊢ off (z.2.toNat, (z.1 + 38).toNat).2 (z.2.toNat, (z.1 + 38).toNat).1 = z -/ geo⟩
  have := (s.add ((Equiv.neg _).hasSum_iff.2 s)).div_const 2
  --> this : HasSum (fun i => (f i + (f ∘ ⇑(Equiv.neg Site)) i) / 2) ((∑ z ∈ image (fun i => off i.2 i.1) (range 41 ×ˢ range 77), f z + ∑ z ∈ image (fun i => off i.2 i.1) (range 41 ×ˢ range 77), f z) / 2)
  refine ((tsum_congr fun z => ?_).trans this.tsum_eq).trans ?_ <;> clear this s h
  --> z : Site  ⊢ g z = (f z + (f ∘ ⇑(Equiv.neg Site)) z) / 2
  · simp only [f, Function.comp, Equiv.neg_apply, hn]; /-> ⊢ g z = ((if z.2 < 0 ∨ z.2 = 0 ∧ z.1 < 0 then 0 else if z = 0 then 1 else 2) * g z + (if (-z).2 < 0 ∨ (-z).2 = 0 ∧ (-z).1 < 0 then 0 else if -z = 0 then 1 else 2) * g z) / 2 -/ split_ifs <;> first | ring1 | (exfalso; geo)
  --> ⊢ (∑ z ∈ image (fun i => off i.2 i.1) (range 41 ×ˢ range 77), f z + ∑ z ∈ image (fun i => off i.2 i.1) (range 41 ×ˢ range 77), f z) / 2 = …
  rw [add_self_div_two, sum_image fun _ _ _ _ _ => by geo, sum_product]
  --> ⊢ ∑ x ∈ range 41, ∑ y ∈ range 77, f (off (x, y).2 (x, y).1) = …
  congr! 2; simp only [f]; /-> x✝¹ : ℕ;  a✝¹ : x✝¹ ∈ range 41;  x✝ : ℕ;  a✝ : x✝ ∈ range 77  ⊢ (if (off x✝ x✝¹).2 < 0 ∨ (off x✝ x✝¹).2 = 0 ∧ (off x✝ x✝¹).1 < 0 then 0 else if off x✝ x✝¹ = 0 then 1 else 2) * g (off x✝ x✝¹) = (if x✝¹ = 0 ∧ x✝ < 38 then 0 else if x✝¹ = 0 ∧ x✝ = 38 then 1 else 2) * g (off x✝ x✝¹) -/ split_ifs <;> first | with_reducible rfl | (exfalso; geo)

variable [H : Fact Facts] {a y : ℕ}

theorem ov_le (ha : a < 77) (hy : y < 41) (h : ¬(y = 0 ∧ a < 38)) :
    |mid y (RES ((77 * y + a - 36) % 781) ((77 * y + a - 36) / 781)) - Ov Node (off a y)| ≤ rad a y := by
  have e (k) : RES (k % 781) (k / 781) = if k < 2 then job 38 0 (k + 1) else if k < 3121 then job ((k + 36) % 77) ((k + 36) / 77) 0 else 0 := by
    rw [RES, Nat.div_add_mod]
  have p (k) (h : k < 3121) := (H.out.2.2.2.2.2.2.1 (k % 781) (by omega) (k / 781) (by omega)).trans_eq (e k)
  --> p : ∀ k < 3121, 0 ≤ if k < 2 then job 38 0 (k + 1) else if k < 3121 then job ((k + 36) % 77) ((k + 36) / 77) 0 else 0
  have := p (77 * y + a - 36) (by omega)
  --> this : 0 ≤ if 77 * y + a - 36 < 2 then job 38 0 (77 * y + a - 36 + 1) else if 77 * y + a - 36 < 3121 then job ((77 * y + a - 36 + 36) % 77) ((77 * y + a - 36 + 36) / 77) 0 else 0
  rw [e]
  --> ⊢ |mid y (if 77 * y + a - 36 < 2 then job 38 0 (77 * y + a - 36 + 1) else if 77 * y + a - 36 < 3121 then job ((77 * y + a - 36 + 36) % 77) ((77 * y + a - 36 + 36) / 77) 0 else 0) - Ov Node (off a y)| ≤ rad a y
  rw [if_neg (by omega), if_pos (by omega), show (77 * y + a - 36 + 36) % 77 = a by omega, show (77 * y + a - 36 + 36) / 77 = y by omega] at this ⊢
  --> this : 0 ≤ job a y 0  ⊢ |mid y (job a y 0) - Ov Node (off a y)| ≤ rad a y
  exact ov_spec ((p 0 (by omega)).trans_eq (if_pos (by omega))) ((p 1 (by omega)).trans_eq (if_pos (by omega))) (by omega) (by omega) this

def sig : R := 1 - rho Node 1 0 (4 - mu) unit

theorem mu_eq : unit * F Node Xc = mu := by rw [F, ← mean_eq]; /-> ⊢ unit * MEAN (mir (st 0)).g (mir (st 0)).r = mu -/ rfl
theorem rho_one : Ex (rho Node 1 0 (4 - mu) unit) = 1 := by rw [Ex_rho, mu_eq]; /-> ⊢ (1 + 3 * 0) / 4 * (4 - mu + mu) = 1 -/ ring

theorem cov_sig (z) : Ex (sig * sh z sig) = Ex (rho Node 1 0 (4 - mu) unit * sh z (rho Node 1 0 (4 - mu) unit)) - 1 := by
  simp [sig, sub_mul, mul_sub, Ex_sh, rho_one]

theorem cov_le (ha : a < 77) (hy : y < 41) (h : ¬(y = 0 ∧ a < 38)) :
    |COV y a - (if y = 0 ∧ a = 38 then 4 else 16) * Ex (sig * sh (off a y) sig)| ≤ ERR y a := by
  grw [ERR, ← ov_le ha hy h, ← abs_sq, ← abs_mul, COV, VAR, cov_sig]
  refine le_of_eq (congrArg _ ?_)
  by_cases c : y = 0 ∧ a = 38
  --> c : y = 0 ∧ a = 38  ⊢ (long)
  · rw [if_pos c, if_pos c, show off a y = 0 by geo, sh_zero, Ex_rho2, mu_eq]; /-> ⊢ 12 + (unit ^ 2 * mid y (RES ((77 * y + a - 36) % 781) ((77 * y + a - 36) / 781)) - mu ^ 2) - 4 * ((1 * 1 + 3 * (0 * 0)) / 4 * ((4 - mu) ^ 2 + 2 * (4 - mu) * mu + unit ^ 2 * Ov Node 0) - 1) = unit ^ 2 * (mid y (RES ((77 * y + a - 36) % 781) ((77 * y + a - 36) / 781)) - Ov Node 0) -/ ring
  --> c : ¬(y = 0 ∧ a = 38)  ⊢ (long)
  rw [if_neg c, if_neg c, Ex_rho_sh (by norm_num [Side.sg, Side.pin, PIN]) (.inl rfl) (by geo)]
  --> ⊢ (unit ^ 2 * mid y (RES ((77 * y + a - 36) % 781) ((77 * y + a - 36) / 781)) - mu ^ 2 + (24 - 6 * mu) * unit * if 18 < a ∧ a < 58 then LIN (2382 + 40 * y + a) else 0) - 16 * (((1 + 3 * 0) / 4) ^ 2 * ((4 - mu) ^ 2 + 2 * (4 - mu) * (unit * Ex (F Node (XP (off a y) 0))) + unit ^ 2 * Ov Node (off a y)) - 1) = unit ^ 2 * (mid y (RES ((77 * y + a - 36) % 781) ((77 * y + a - 36) / 781)) - Ov Node (off a y))
  split
  --> h✝ : 18 < a ∧ a < 58  ⊢ … + (24 - 6 * mu) * unit * LIN (2382 + 40 * y + a) - … = …
  · have l : LIN (2382 + 40 * y + a) = ∑ w ∈ lev Node _, MEAN (mir w).g (mir w).r * MEAN w.g w.r / D w :=
      sum_lev (g := 2382 + 40 * y + a) (by omega) fun g r => MEAN (4840 - g) r * MEAN g r / Dn g r
    --> l : LIN (2382 + 40 * y + a) = ∑ w ∈ lev Node (2382 + 40 * y + a), MEAN (mir w).g (mir w).r * MEAN w.g w.r / D w
    simp only [mean_eq] at l
    --> l : LIN (2382 + 40 * y + a) = ∑ x ∈ lev Node (2382 + 40 * y + a), K Xc (mir x) (st 0) * K Xc x (st 0) / D x
    rw [show off a y = loc (2382 + 40 * y + a) by geo]
    --> ⊢ … - 16 * (((1 + 3 * 0) / 4) ^ 2 * ((4 - mu) ^ 2 + 2 * (4 - mu) * (unit * Ex (F Node (XP (loc (2382 + 40 * y + a)) 0))) + unit ^ 2 * Ov Node (loc (2382 + 40 * y + a))) - 1) = unit ^ 2 * (… - Ov Node (loc (2382 + 40 * y + a)))
    rw [mean_near (by omega), ← l, mul_add unit, mu_eq, show Side.pin = 3 from rfl]; push_cast; /-> ⊢ … - 16 * (((1 + 3 * 0) / 4) ^ 2 * ((4 - mu) ^ 2 + 2 * (4 - mu) * (mu + unit * (3 * LIN (2382 + 40 * y + a))) + …) - 1) = … -/ ring
  --> h✝ : ¬(18 < a ∧ a < 58)  ⊢ … + (24 - 6 * mu) * unit * 0 - … = …
  · rw [mean_far fun _ _ _ => by geo, mu_eq]; /-> ⊢ … - 16 * (((1 + 3 * 0) / 4) ^ 2 * ((4 - mu) ^ 2 + 2 * (4 - mu) * mu + unit ^ 2 * Ov Node (off a y)) - 1) = … -/ ring

theorem upper_le (hr : reach 12 20 20 20 0 < 1048576) (h2 : COV 0 38 + ERR 0 38 ≤ 25) :
    value ≤ ∑ y ∈ range 41, ∑ a ∈ range 77, TERM y a + 1e-14 := by
  refine (upper_var (σ := sig) hr ?_ (by simp [sig, rho_one]) ?_ (sub_mem (one_mem _)
    (mul_mem (Dep.site (by simp [nm])) (F_mem fun _ _ _ _ => by unfold nm; geo)))).trans (add_le_add_left ?_ _)
  --> ⊢ free 0 * sig = free 0
  · ext ω; /-> ω : Ω  ⊢ (free 0 * sig) ω = (free 0) ω -/ cases h : ω 0 <;> simp [sig, rho, site_apply, h]
  --> ⊢ Ex (sig * sig) ≤ 6.25
  · have := (abs_le.1 (cov_le (a := 38) (y := 0) (by omega) (by omega) (by omega))).1
    --> this : -ERR 0 38 ≤ COV 0 38 - (if 0 = 0 ∧ 38 = 38 then 4 else 16) * Ex (sig * (sh (off 38 0)) sig)
    rw [if_pos ⟨rfl, rfl⟩, show off 38 0 = 0 from rfl, sh_zero] at this; /-> this : -ERR 0 38 ≤ COV 0 38 - 4 * Ex (sig * sig) -/ linarith
  --> ⊢ BK Kt sig sig ≤ ∑ y ∈ range 41, ∑ a ∈ range 77, TERM y a
  rw [BK, half_sum (fun z => by rw [Kt_neg, ← Ex_mul_sh]) fun z h => by simp [cov_sig, Ex_rho_far h, rho_one]]
  --> ⊢ ∑ y ∈ range 41, ∑ a ∈ range 77, (if y = 0 ∧ a < 38 then 0 else if y = 0 ∧ a = 38 then 1 else 2) * (Kt (off a y) * Ex (sig * (sh (off a y)) sig)) ≤ …
  refine sum_le_sum fun y hy => sum_le_sum fun a ha => ?_
  --> y : ℕ;  hy : y ∈ range 41;  a : ℕ;  ha : a ∈ range 77  ⊢ … ≤ TERM y a
  rw [TERM, KK_eq]
  --> ⊢ … ≤ if y = 0 ∧ a < 38 then 0 else (Kt (off a y) * COV y a + |Kt (off a y)| * ERR y a) / ↑(if y = 0 ∧ a = 38 then 4 else 8)
  by_cases h : y = 0 ∧ a < 38; /-> h : y = 0 ∧ a < 38 -/ simp [h]
  --> h : ¬(y = 0 ∧ a < 38)
  have := neg_le_of_abs_le ((abs_mul ..).trans_le (mul_le_mul_of_nonneg_left (cov_le (mem_range.1 ha) (mem_range.1 hy) h) (abs_nonneg (Kt (off a y)))))
  --> this : -(|Kt (off a y)| * ERR y a) ≤ Kt (off a y) * (COV y a - (if y = 0 ∧ a = 38 then 4 else 16) * Ex (sig * (sh (off a y)) sig))
  split_ifs at this ⊢ <;> linarith only [this]

end Tr

theorem main : Facts → Upper (4.292525691595078) :=
  fun h => have : Fact Facts := ⟨h⟩
  have h := h.2.2.2.2.2.2.2.1
  (Tr.upper_le h.1 h.2.1).trans h.2.2

end
end
```
